# Energy of Cu(NH₃)₄⁺ in an idealised square geometry: bounds proved in Lean

## Problem

I want rigorous lower and upper bounds on the ground-state energy of Cu(NH₃)₄⁺ in an idealised square geometry, in hartree. It has 68 electrons, whose total spin is free. The Hamiltonian is the nonrelativistic Coulomb one, with fixed point nuclei, and the energy includes their repulsion. The Lean file below gives their positions in bohr.

## Result

The exact value is between -1890.8299 and -1863.6041. The bounds differ by 1.4% of the size of the lower one.

## The claim in Lean 4

```lean
import Mathlib

open MeasureTheory

abbrev Space := EuclideanSpace ℝ (Fin 3)

/-- `N` quantum particles: their masses, their potential energy, and a condition on their wave function. -/
structure Particles (N : ℕ) where
  mass : Fin N → ℝ
  potential : (Fin N → Space) → ℝ
  Allowed : ((Fin N → Space) → ℝ) → Prop

def Particles.IsState {N : ℕ} (S : Particles N) (ψ : (Fin N → Space) → ℝ) : Prop :=
  ContDiff ℝ (⊤ : ℕ∞) ψ ∧ HasCompactSupport ψ ∧ S.Allowed ψ ∧ ∫ x, ψ x ^ 2 = 1

noncomputable def kinetic {N : ℕ} (mass : Fin N → ℝ) (ψ : (Fin N → Space) → ℝ)
    (x : Fin N → Space) : ℝ :=
  ∑ i, ∑ k, fderiv ℝ ψ x (Pi.single i (EuclideanSpace.single k 1)) ^ 2 / (2 * mass i)

noncomputable def Particles.energy {N : ℕ} (S : Particles N) (ψ : (Fin N → Space) → ℝ) : ℝ :=
  ∫ x, (kinetic S.mass ψ x + S.potential x * ψ x ^ 2)

noncomputable def Particles.groundEnergy {N : ℕ} (S : Particles N) : ℝ :=
  sInf (S.energy '' {ψ | S.IsState ψ})

/-- The Pauli principle for electrons, of which the first `up` have spin up and the rest spin down. -/
def Pauli {N : ℕ} (up : ℕ) (ψ : (Fin N → Space) → ℝ) : Prop :=
  ∀ i j : Fin N, i ≠ j → (i.val < up ↔ j.val < up) → ∀ x, ψ (x ∘ Equiv.swap i j) = -ψ x

/-- The Coulomb energy of electrons at `x`, among nuclei given as (charge, position). -/
noncomputable def coulomb {N : ℕ} (nuclei : List (ℝ × Space)) (x : Fin N → Space) : ℝ :=
  ∑ i, ((∑ j ∈ Finset.Iio i, 1 / ‖x i - x j‖) - (nuclei.map fun n => n.1 / ‖x i - n.2‖).sum)

/-- The Coulomb repulsion of the nuclei, with each pair counted once. -/
noncomputable def nuclearRepulsion : List (ℝ × Space) → ℝ
  | [] => 0
  | n :: rest => (rest.map fun m => n.1 * m.1 / ‖n.2 - m.2‖).sum + nuclearRepulsion rest

/-- `N` electrons, `up` of them with spin up, among fixed nuclei. -/
noncomputable def molecule (N up : ℕ) (nuclei : List (ℝ × Space)) : Particles N where
  mass _ := 1
  potential x := coulomb nuclei x + nuclearRepulsion nuclei
  Allowed := Pauli up

/-- The same particles, with a further condition on their wave function. -/
def Particles.restrict {N : ℕ} (S : Particles N) (P : ((Fin N → Space) → ℝ) → Prop) : Particles N :=
  { S with Allowed := fun ψ => S.Allowed ψ ∧ P ψ }

/-- The same particles, with `V` added to their potential energy. -/
def Particles.perturb {N : ℕ} (S : Particles N) (V : (Fin N → Space) → ℝ) : Particles N :=
  { S with potential := fun x => S.potential x + V x }

/-- The energy levels, by the min-max principle. They are counted from 0, with multiplicity. -/
noncomputable def Particles.level {N : ℕ} (S : Particles N) (k : ℕ) : ℝ :=
  sInf {E | ∃ ψ : Fin (k + 1) → (Fin N → Space) → ℝ, ∀ c : Fin (k + 1) → ℝ, ∑ a, c a ^ 2 = 1 →
    S.IsState (∑ a, c a • ψ a) ∧ S.energy (∑ a, c a • ψ a) ≤ E}

noncomputable def mean {N : ℕ} (f ψ : (Fin N → Space) → ℝ) : ℝ :=
  ∫ x, f x * ψ x ^ 2

/-- The value of `A` in the ground state, or its least value if there are several: the lower limit of
`A ψ` as the energy of `ψ` tends to the lowest. -/
noncomputable def Particles.groundValue {N : ℕ} (S : Particles N) (A : ((Fin N → Space) → ℝ) → ℝ) : ℝ :=
  sSup {a | ∃ ε > 0, ∀ ψ, S.IsState ψ → S.energy ψ ≤ S.groundEnergy + ε → a ≤ A ψ}

noncomputable def nuclei : List (ℝ × Space) :=
  [(29, !₂[0, 0, 0]), (7, !₂[0, -3.836, 0]), (1, !₂[1.78, -4.556, 0]),
   (1, !₂[-0.89, -4.556, 1.542]), (1, !₂[-0.89, -4.556, -1.542]), (7, !₂[0, 0, 3.836]),
   (1, !₂[0, -1.78, 4.556]), (1, !₂[1.542, 0.89, 4.556]), (1, !₂[-1.542, 0.89, 4.556]),
   (7, !₂[0, 3.836, 0]), (1, !₂[-1.78, 4.556, 0]), (1, !₂[0.89, 4.556, 1.542]),
   (1, !₂[0.89, 4.556, -1.542]), (7, !₂[0, 0, -3.836]), (1, !₂[0, -1.78, -4.556]),
   (1, !₂[-1.542, 0.89, -4.556]), (1, !₂[1.542, 0.89, -4.556])]

noncomputable def quantity : ℝ :=
  (molecule 68 34 nuclei).groundEnergy

def Claim (bound : ℝ) : Prop :=
  bound ≤ quantity
```

## Numerical facts

These assertions were checked in ball arithmetic. The proof assumes them, as the proposition `Facts` about exact real numbers, with their definitions in the namespace `Numerics`. A body of `...` stands for an array in the certificate.

```python
# Left out here: 62 repetitive lines, which define qm_gauss_derivative, qm_gauss_coefficient, qm_boys_down, qm_hermite_coulomb, qm_expansion, qm_product, qm_overlap, qm_slopes, qm_triple.

@table(32, 64, 32)
def wig(a: Nat, b: Nat, c: Nat) -> Real:
    return (1 / (2 * real(c) + 1) if b == c else real(0)) if a == 0 else real(0) if 63 < a + b else ((2 * real(a) - 1) * ((real(b) + 1) * wig(a - 1, b + 1, c) + real(b) * wig(a - 1, b - 1, c)) / (2 * real(b) + 1) - (real(a) - 1) * wig(a - 2, b, c)) / real(a)

@table(32, 32, 32)
def gaunt(a: Nat, b: Nat, c: Nat) -> Real:
    return (2 * real(a) + 1) * (2 * real(b) + 1) / (4 * pi) * wig(a, b, c)

@table(17, 3)
def ax(A: Nat, k: Nat) -> Real:
    return (real(0) if k == 0 else real(0) if k == 1 else real(0)) if A == 0 else (real(0) if k == 0 else -3.836 if k == 1 else real(0)) if A == 1 else (real(0) if k == 0 else real(0) if k == 1 else 3.836) if A == 2 else (real(0) if k == 0 else 3.836 if k == 1 else real(0)) if A == 3 else (real(0) if k == 0 else real(0) if k == 1 else -3.836) if A == 4 else (1.78 if k == 0 else -4.556 if k == 1 else real(0)) if A == 5 else (-0.89 if k == 0 else -4.556 if k == 1 else 1.542) if A == 6 else (-0.89 if k == 0 else -4.556 if k == 1 else -1.542) if A == 7 else (real(0) if k == 0 else -1.78 if k == 1 else 4.556) if A == 8 else (1.542 if k == 0 else 0.89 if k == 1 else 4.556) if A == 9 else (-1.542 if k == 0 else 0.89 if k == 1 else 4.556) if A == 10 else (-1.78 if k == 0 else 4.556 if k == 1 else real(0)) if A == 11 else (0.89 if k == 0 else 4.556 if k == 1 else 1.542) if A == 12 else (0.89 if k == 0 else 4.556 if k == 1 else -1.542) if A == 13 else (real(0) if k == 0 else -1.78 if k == 1 else -4.556) if A == 14 else (-1.542 if k == 0 else 0.89 if k == 1 else -4.556) if A == 15 else (1.542 if k == 0 else 0.89 if k == 1 else -4.556)

@table(17, 17, 3)
def dx(A: Nat, B: Nat, k: Nat) -> Real:
    return ax(B, k) - ax(A, k) if A != B else real(0)

@table(17, 17)
def dsq(A: Nat, B: Nat) -> Real:
    return dx(A, B, 0) ** 2 + dx(A, B, 1) ** 2 + dx(A, B, 2) ** 2

@table(5, 17, 22, 22, 2, 7, 7, 7)
def dr(A: Nat, B: Nat, l: Nat, n: Nat, s: Nat, a: Nat, b: Nat, c: Nat) -> Real:
    return real(0) if 6 < a + b + c else (real(1) if n == 0 and s == 0 and a + b + c == 0 else real(0)) if l == 0 else real(0) if l < n else (2 * real(l) - 1) * (dx(A, B, 0) * dr(A, B, l - 1, l - 1, s, a, b, c) + real(a) * dr(A, B, l - 1, l - 1, s, a - 1, b, c) + (2 * real(s) - 1) * (dx(A, B, 1) * dr(A, B, l - 1, l - 1, 1 - s, a, b, c) + real(b) * dr(A, B, l - 1, l - 1, 1 - s, a, b - 1, c))) if l == n else ((2 * real(l) - 1) * (dx(A, B, 2) * dr(A, B, l - 1, n, s, a, b, c) + real(c) * dr(A, B, l - 1, n, s, a, b, c - 1)) - (real(l) + real(n) - 1) * (dsq(A, B) * dr(A, B, l - 2, n, s, a, b, c) + real(a) * (2 * dx(A, B, 0) * dr(A, B, l - 2, n, s, a - 1, b, c) + real(a - 1) * dr(A, B, l - 2, n, s, a - 2, b, c)) + real(b) * (2 * dx(A, B, 1) * dr(A, B, l - 2, n, s, a, b - 1, c) + real(b - 1) * dr(A, B, l - 2, n, s, a, b - 2, c)) + real(c) * (2 * dx(A, B, 2) * dr(A, B, l - 2, n, s, a, b, c - 1) + real(c - 1) * dr(A, B, l - 2, n, s, a, b, c - 2)))) / (real(l) - real(n))

@table(32, 63)
def ysc(l: Nat, k: Nat) -> Real:
    return sqrt((2 * real(l) + 1) * real(factorial(l - ((k - l) + (l - k)))) / ((real(4) if k == l else real(2)) * pi * real(factorial(l + ((k - l) + (l - k))))))

def dy(A: Nat, B: Nat, l: Nat, k: Nat, a: Nat, b: Nat, c: Nat) -> Real:
    return ysc(l, k) * dr(A, B, l, (k - l) + (l - k), 0 if l <= k else 1, a, b, c)

def tn(A: Nat, B: Nat, l: Nat, k: Nat, l2: Nat, k2: Nat, n: Nat, a: Nat, b: Nat, c: Nat) -> Real:
    return dy(A, B, l, k, a, b, c) * dy(A, B, l2, k2, a, b, c) if n == 0 else (tn(A, B, l, k, l2, k2, n - 1, a + 1, b, c) + tn(A, B, l, k, l2, k2, n - 1, a, b + 1, c) + tn(A, B, l, k, l2, k2, n - 1, a, b, c + 1)) / real(n)

def ovr(a: Real, b: Real, l: Nat, l2: Nat, s: Real, n: Nat) -> Real:
    return sqrt(pi / (a + b)) ** 3 * exp(-(a * b / (a + b)) * s) * (1 / (2 * (a + b))) ** n * (b / (a + b)) ** (l - n) * (-a / (a + b)) ** (l2 - n)

def fa(y: Nat, k: Nat) -> Real: ...
def fb0(y: Nat, k: Nat) -> Real: ...
def fm(y: Nat, k: Nat) -> Nat: ...
def bl0(y: Nat, k: Nat, j: Nat) -> Real: ...
def hloc(y: Nat, k: Nat, j: Nat) -> Real: ...
def wl(y: Nat, L: Nat, s: Nat, k: Nat, j: Nat) -> Real: ...
def wg0(y: Nat, L: Nat, s: Nat, j: Nat) -> Real: ...
def bh0(k: Nat, j: Nat) -> Real: ...
def hglo(y: Nat, k: Nat, j: Nat) -> Real: ...
def bg0(k: Nat, L: Nat, j: Nat) -> Real: ...
def wk(k: Nat, L: Nat, j: Nat) -> Real: ...
def Dm(y: Nat, L: Nat, i: Nat, j: Nat) -> Real: ...

def pz(x: Real) -> Real:
    return abs(x) + 1 / real(2) ** 100

def aty(A: Nat) -> Nat:
    return 0 if A == 0 else 1 if A < 5 else 2

def az(y: Nat) -> Real:
    return real(29) if y == 0 else real(7) if y == 1 else real(1)

def apm(a: Nat) -> Nat:
    return 0 if a == 0 else 1 + (a - 1) // 4 if (a - 1) % 4 == 0 else 4 + 3 * ((a - 1) // 4) + (a - 1) % 4

def enuc() -> Real:
    return sum(sum(az(aty(apm(a))) * az(aty(apm(b))) / sqrt(sum((ax(apm(a), k) - ax(apm(b), k)) ** 2 for k in range(3))) for b in range(a)) for a in range(17))

def nLL(y: Nat) -> Nat:
    return 21 if y == 0 else 17

def nT(y: Nat) -> Nat:
    return 32 if y == 0 else 22 if y == 1 else 0

def kc(a: Real) -> Real:
    return 0.693145 * sqrt(a / pi)

def ag(k: Nat) -> Real:
    return 0.4 / real(2) ** k

def al(k: Nat) -> Real:
    return 0.8 * real(2) ** k

def kn(a: Real) -> Real:
    return sqrt(kc(a) / sqrt(pi / (2 * a + 2 * a)) ** 3)

def kp(a: Real, b: Real, L: Nat) -> Real:
    return kn(a) * sqrt(pi / (b + 2 * a)) ** 3 * (2 * a / (b + 2 * a)) ** L

def kg(a: Real, b: Real) -> Real:
    return b * (2 * a) / (b + 2 * a)

def gg(a: Real, b: Real, s: Real) -> Real:
    return sqrt(pi / (a + b)) ** 3 * exp(-(a * b / (a + b)) * s)

def rg(l: Nat, p: Real) -> Real:
    return sqrt(pi / p) / (4 * p) * prod((2 * real(i) + 3) / (2 * p) for i in range(l))

def wg(y: Nat, L: Nat, s: Nat, j: Nat) -> Real:
    return wg0(y, L, s, j) if y < 2 and L < 7 else real(0)

@table(5, 5, 7, 7, 4, 4, 7)
def kov(A: Nat, B: Nat, l: Nat, m: Nat, i: Nat, j: Nat, n: Nat) -> Real:
    return sum(wk(k, l, i) * ovr(pz(bg0(k, l, i)), pz(bg0(k, m, j)), l, m, dsq(A, B), n) * wk(k, m, j) for k in range(36))

@table(5, 5, 7, 13, 7, 13, 7)
def ktn(A: Nat, B: Nat, l: Nat, k: Nat, m: Nat, k2: Nat, n: Nat) -> Real:
    return tn(A, B, l, k, m, k2, n, 0, 0, 0) if n < m + 1 and k < 2 * l + 1 and k2 < 2 * m + 1 else real(0)

def kgm(A: Nat, l: Nat, k: Nat, i: Nat, B: Nat, m: Nat, k2: Nat, j: Nat) -> Real:
    return (Dm(aty(A), l, i, j) if A == B and l == m and k == k2 else real(0)) - sum(kov(A, B, l, m, i, j, n) * ktn(A, B, l, k, m, k2, n) for n in range(m + 1))

def chl(c: Nat) -> Nat:
    return 0 if c < 1 else 1 if c < 4 else 2 if c < 9 else 3 if c < 16 else 4 if c < 25 else 5 if c < 36 else 6

def chk(c: Nat) -> Nat:
    return c - chl(c) * chl(c)

@table(2, 21, 16, 17, 17)
def krg(y: Nat, L: Nat, k: Nat, i: Nat, j: Nat) -> Real:
    return rg(L, pz(bl0(y, k, i)) + pz(bl0(y, k, j)))

def hB1(A: Nat, k: Nat) -> Real:
    return sum(sum(hloc(aty(A), k, i) * gg(pz(bl0(aty(A), k, i)), pz(bl0(aty(A), k, j)), dsq(A, A)) * hloc(aty(A), k, j) for j in range(17)) for i in range(17))

@table(36)
def hB2(k: Nat) -> Real:
    return sum(sum(sum(sum(hglo(aty(A), k, i) * gg(pz(bh0(k, i)), pz(bh0(k, j)), dsq(A, B)) * hglo(aty(B), k, j) for j in range(10)) for B in range(17)) for i in range(10)) for A in range(17))

def const1() -> Real:
    return enuc() - (sum(sum(hB1(A, k) for k in range(16)) for A in range(17)) + sum(hB2(k) for k in range(36))) / 2 - 34 * sum(kc(ag(k)) for k in range(36))

assert psd(980, lambda i, j: kgm(i // 4 // 49, chl(i // 4 % 49), chk(i // 4 % 49), i % 4, j // 4 // 49, chl(j // 4 % 49), chk(j // 4 % 49), j % 4))
assert all(all(psd(nT(y), lambda s, t: (real(1) if s == t else real(0)) - sum(sum(sum(wl(y, L, s, k, i) * krg(y, L, k, i, j) * wl(y, L, t, k, j) for j in range(17)) for i in range(17)) for k in range(16)) - sum(sum(wg(y, L, s, i) * Dm(y, L, i, j) * wg(y, L, t, j) for j in range(4)) for i in range(4))) for y in range(3)) for L in range(21))

@table(60)
def glx(i: Nat) -> Real:
    return (((((1.999210123227436022034229…(115 characters) if i < 1 else (1.995840525118838173876746…(115 characters) if i < 2 else 1.989787895222221717367278…(115 characters))) if i < 3 else ((1.981067201752598185618576…(115 characters) if i < 4 else 1.969701788765052733721544…(115 characters)) if i < 5 else (1.955722255839996107397231…(115 characters) if i < 6 else 1.939166276116423249495419…(115 characters)))) if i < 7 else (((1.920078476177627552856656…(115 characters) if i < 8 else 1.898510310810045941937789…(115 characters)) if i < 9 else (1.874519922646898315129308…(115 characters) if  … (3045 more characters)

# Left out here: 4 repetitive lines, which define glw.

@table(5701)
def qx(q: Nat) -> Real:
    return 1e-7 * (real(9) / 7) ** ((q - 1) // 60) * (7 + glx((q - 1) % 60)) / 7 - 1e-7

@table(5701)
def qw(q: Nat) -> Real:
    return real(0) if q == 0 else 1e-7 * (real(9) / 7) ** ((q - 1) // 60) / 7 * glw((q - 1) % 60)

def ab(q: Nat, c: Real) -> Real:
    return abs(c) if q == 0 else c

def rr(q: Nat, r: Real) -> Real:
    return real(13) if q == 0 else r

def gs(q: Nat, r: Real, d: Nat, l: Nat, a: Real) -> Real:
    return real(factorial(l)) / sqrt(a) ** l * exp((1.6 * sqrt(a) + real(d) / 8) ** 2 / (2 * a) + sqrt(a) * 1e-7 + 7e-14 * a) if q == 0 else r ** l * exp(-a * r ** 2)

def es(q: Nat, r: Real, l: Nat, k: Real) -> Real:
    return real(factorial(l)) / (k / 4) ** l * exp(2e-7 * k) if q == 0 else r ** l * exp(-k * r)

def px(q: Nat) -> Real:
    return 1e-7 * exp(real(q - 1) / 2000) - 1e-7

@table(40, 40)
def sbin(k: Nat, i: Nat) -> Real:
    return (-real(1)) ** (k - i) * real(choose(k, i))

def pwpoly(a: Real, b: Real, c: Real, r: Real) -> Real:
    return r * (a + r * (b + c * r ** 2))

def ng(y: Nat, l: Nat) -> Nat: ...
def ge0(y: Nat, l: Nat, i: Nat) -> Real: ...
def gcf(y: Nat, l: Nat, j: Nat, i: Nat) -> Real: ...
def NN(y: Nat, l: Nat, j: Nat, i: Nat) -> Real: ...
def ep0(y: Nat) -> Real: ...

def g0(q: Nat, r: Real, a: Real) -> Real:
    return exp(4e-14 * a) if q == 0 else exp(-a * r ** 2)

def gtb(q: Nat, r: Real, d: Nat, l: Nat, a: Real) -> Real:
    return (0.8 / sqrt(a / (real(l) + 1)) * exp(4e-14 * (a / (real(l) + 1)))) ** l * gs(0, real(0), d, 0, a / (real(l) + 1)) if q == 0 else r ** l * exp(-a * r ** 2)

def ffe(q: Nat, y: Nat, k: Nat, e: Real) -> Real:
    return ab(q, fa(y, k)) * (e * sum((1 + ab(q, -real(1)) * e) ** j for j in range(fm(y, k)))) if q == 0 else fa(y, k) * (1 - (1 - e) ** fm(y, k))

def ffv(q: Nat, r: Real, y: Nat, k: Nat) -> Real:
    return ffe(q, y, k, g0(q, r, pz(fb0(y, k))))

@table(5701)
def q2(q: Nat) -> Real:
    return qw(q) * (rr(q, qx(q)) * rr(q, qx(q)))

def const2() -> Real:
    return const1() - 68 * sum(pz(ep0(aty(A))) for A in range(17))

def cw(w: Nat, y: Nat, t: Nat, l: Nat, j: Nat) -> Real: ...
def flam(y: Nat, L: Nat, s: Nat) -> Real: ...
def fdd(y: Nat, L: Nat, s: Nat, t: Nat) -> Real: ...
def pj(y: Nat, l: Nat, j: Nat, i: Nat) -> Real: ...

def nw(w: Nat) -> Nat:
    return 22 if w == 0 else 3

def sgw(w: Nat, l: Nat) -> Real:
    return real(1) if w == 0 else -real(1) if l < 3 else real(0)

@table(2, 5701, 16)
def ffT(y: Nat, q: Nat, k: Nat) -> Real:
    return ffv(q, qx(q), y, k)

@table(2, 5701, 16, 17)
def fex(y: Nat, q: Nat, k: Nat, j: Nat) -> Real:
    return exp(-kg(al(k), pz(bl0(y, k, j))) * qx(q) ** 2)

@table(2, 21, 32, 16, 17)
def wlk(y: Nat, L: Nat, s: Nat, k: Nat, j: Nat) -> Real:
    return wl(y, L, s, k, j) * kp(al(k), pz(bl0(y, k, j)), L)

@table(21, 4, 36)
def wgk(L: Nat, j: Nat, k: Nat) -> Real:
    return wk(k, L, j) * kp(ag(k), pz(bg0(k, L, j)), L)

@table(21, 4, 36)
def wge(L: Nat, j: Nat, k: Nat) -> Real:
    return kg(ag(k), pz(bg0(k, L, j)))

@table(21, 5701, 4)
def fgT(L: Nat, q: Nat, j: Nat) -> Real:
    return sum(ab(q, wgk(L, j, k)) * gtb(q, qx(q), 0, L, wge(L, j, k)) for k in range(36))

@table(2, 21, 5701, 32)
def phiT(y: Nat, L: Nat, q: Nat, s: Nat) -> Real:
    return real(0) if not (s < nT(y) and L < nLL(y)) else (sum(sum(ab(q, wl(y, L, s, k, j)) * (ab(q, kp(al(k), pz(bl0(y, k, j)), L)) * (ffT(y, q, k) * gtb(q, qx(q), 0, L, kg(al(k), pz(bl0(y, k, j)))))) for j in range(17)) for k in range(16)) if q == 0 else qx(q) ** L * sum(ffT(y, q, k) * sum(wlk(y, L, s, k, j) * fex(y, q, k, j) for j in range(17)) for k in range(16))) + sum(ab(q, wg(y, L, s, j)) * fgT(L, q, j) for j in range(4))

@table(2, 5701, 32, 21)
def afT(y: Nat, q: Nat, t: Nat, L: Nat) -> Real:
    return sum(ab(q, fdd(y, L, s, t)) * (ab(q, flam(y, L, s)) * phiT(y, L, q, s)) for s in range(nT(y)))

@table(2, 22, 5701, 47)
def prT(y: Nat, l: Nat, q: Nat, i: Nat) -> Real:
    return gtb(q, qx(q), 2, l, pz(ge0(y, l, i)))

@table(2, 22, 5701, 47)
def gfT(y: Nat, l: Nat, q: Nat, j: Nat) -> Real:
    return sum(ab(q, gcf(y, l, j, i)) * prT(y, l, q, i) for i in range(ng(y, l)))

@table(2, 2, 5701, 32, 22)
def ufT(w: Nat, y: Nat, q: Nat, t: Nat, l: Nat) -> Real:
    return sum(ab(q, cw(w, y, t, l, j)) * gfT(y, l, q, j) for j in range(ng(y, l))) if l < nw(w) else real(0)

@table(2, 2, 5701, 22, 32)
def pfT(w: Nat, y: Nat, q: Nat, l: Nat, t: Nat) -> Real:
    return sum(sum(ab(q, gaunt(L, k, l)) * (afT(y, q, t, L) * ufT(1 - w, y, q, t, k)) for k in range(nw(1 - w))) for L in range(nLL(y))) if l < nw(w) and t < nT(y) else real(0)

@table(2, 22, 47, 5701)
def rhoT(y: Nat, l: Nat, j: Nat, q: Nat) -> Real:
    return sum(ab(q, sgw(w, l)) * sum(ab(q, cw(w, y, t, l, j)) * pfT(w, y, q, l, t) for t in range(nT(y))) for w in range(2 if l < 3 else 1)) + ab(q, -real(1)) * sum(ab(q, pj(y, l, j, i)) * gfT(y, l, q, i) for i in range(ng(y, l))) if j < ng(y, l) else real(0)

@table(2, 22, 47, 47)
def prG(y: Nat, l: Nat, i: Nat, j: Nat) -> Real:
    return rg(l, pz(ge0(y, l, i)) + pz(ge0(y, l, j)))

@table(2, 22, 47, 47)
def gfG(y: Nat, l: Nat, s: Nat, t: Nat) -> Real:
    return sum(sum(gcf(y, l, s, i) * prG(y, l, i, j) * gcf(y, l, t, j) for j in range(ng(y, l))) for i in range(ng(y, l)))

@table(2, 2, 22, 32, 32)
def ufG(w: Nat, y: Nat, l: Nat, s: Nat, t: Nat) -> Real:
    return sum(sum(cw(w, y, s, l, i) * gfG(y, l, i, j) * cw(w, y, t, l, j) for j in range(ng(y, l))) for i in range(ng(y, l)))

@table(2, 21, 32, 32)
def ddG(y: Nat, L: Nat, t: Nat, u: Nat) -> Real:
    return sum(fdd(y, L, s, t) * fdd(y, L, s, u) for s in range(nT(y)))

@table(2, 2, 22, 32, 32)
def ccG(w: Nat, y: Nat, l: Nat, t: Nat, u: Nat) -> Real:
    return sum(sum(gaunt(L, k, l) * (ddG(y, L, t, u) * ufG(1 - w, y, k, t, u)) for k in range(nw(1 - w))) for L in range(nLL(y)))

@table(2, 32)
def fpen(y: Nat, t: Nat) -> Real:
    return -(2 * sum((2 * real(l) + 1) / (4 * pi) * ufG(1, y, l, t, t) for l in range(3)))

def fCC(y: Nat, l: Nat, i: Nat, j: Nat) -> Real:
    return sum(sgw(w, l) * sum(sum(cw(w, y, t, l, i) * ccG(w, y, l, t, u) * cw(w, y, u, l, j) for u in range(nT(y))) for t in range(nT(y))) for w in range(2 if l < 3 else 1)) + sum(cw(0, y, t, l, i) * fpen(y, t) * cw(0, y, t, l, j) for t in range(nT(y)))

@table(2, 22, 47, 47)
def fchk(y: Nat, l: Nat, i: Nat, j: Nat) -> Real:
    return NN(y, l, i, j) + 0.5 * fCC(y, l, i, j) - pj(y, l, i, j) - 1 / (4 * pz(ep0(y))) * (sum(q2(q) * (rhoT(y, l, i, q) * rhoT(y, l, j, q)) for q in range(5701)) + (1e-98 * sum(rhoT(y, l, k, 0) ** 2 + rhoT(y, l, k, 0) ** 2 for k in range(ng(y, l))) if i == j else real(0))) if i < ng(y, l) and j < ng(y, l) else real(0)

assert all(all(psd(nT(y), lambda s, u: (1 - flam(y, L, s) ** 2 if s == u else real(0)) - sum(fdd(y, L, s, t) * 1 * fdd(y, L, u, t) for t in range(nT(y)))) for y in range(3)) for L in range(21))
assert all(all(psd(ng(y, l), lambda i, j: fchk(y, l, i, j)) for y in range(3)) for l in range(22))

def zam(y: Nat) -> Real:
    return 0.85 if y == 0 else 0.74 if y == 1 else 0.3

def zb(y: Nat) -> Real:
    return 0.1 if y == 0 else 0.11 if y == 1 else 0.225

def bxf(k: Nat, y: Nat, s: Real) -> Real:
    return fa(y, k) ** 2 * (1 - (1 - exp(-pz(fb0(y, k)) * s)) ** fm(y, k)) ** 2 if k < 16 else zam(y) * exp(-zb(y) * s) ** 2

def bxd(c: Real, a: Real, h: Real) -> Real:
    return max(abs(c - a) - h, real(0)) ** 2

def bxr(n: Nat, k: Nat, x: Real, y: Real, z: Real, h: Real) -> Nat:
    return 1 if n == 0 else 0 if sum(bxf(k, aty(A), bxd(x, ax(A, 0), h) + bxd(y, ax(A, 1), h) + bxd(z, ax(A, 2), h)) for A in range(17)) < 1 else sum(sum(sum(bxr(n - 1, k, x + (real(a) - 0.5) * h, y + (real(b) - 0.5) * h, z + (real(c) - 0.5) * h, h / 2) for c in range(2)) for b in range(2)) for a in range(2))

assert all(all(abs(ax(A, k)) < 16 for k in range(3)) for A in range(17))
assert all(bxr(16, k, real(0), real(0), real(0), real(16)) == 0 for k in range(17))

def xpar(i: Nat) -> Real: ...
def xs0(y: Nat) -> Real: ...
def xk0(y: Nat) -> Real: ...
def xdl0(y: Nat) -> Real: ...
def xn(y: Nat) -> Nat: ...
def nU(y: Nat) -> Nat: ...
def Ue0(y: Nat, i: Nat) -> Real: ...
def Uc(y: Nat, i: Nat) -> Real: ...
def nX(y: Nat, l: Nat) -> Nat: ...
def Xe0(y: Nat, l: Nat, j: Nat) -> Real: ...
def nP(y: Nat, l: Nat) -> Nat: ...
def Pe0(y: Nat, l: Nat, j: Nat) -> Real: ...
def nO(y: Nat, l: Nat) -> Nat: ...
def Oe0(y: Nat, l: Nat, j: Nat) -> Real: ...
def xo(y: Nat, l: Nat, t: Nat) -> Nat: ...
def xd(i: Nat) -> Real: ...

def xtau() -> Real:
    return pz(xpar(0))

def xkap() -> Real:
    return pz(xpar(1))

def kapA(y: Nat) -> Real:
    return xkap() * (0.4 if y == 0 else 0.1 if y == 1 else 1 / real(60))

def xa2(y: Nat) -> Real:
    return 2 * xtau() * zam(y)

def nZ(y: Nat, l: Nat) -> Nat:
    return ng(y, l) + (xn(y) - l) + nP(y, l)

def xm(y: Nat, l: Nat, t: Nat, i: Nat, j: Nat) -> Real:
    return xd(xo(y, l, t) + j * nZ(y, l) + i)

def xFF(y: Nat, l: Nat, i: Nat, j: Nat) -> Real:
    return xd(xo(y, l, 5) + max(i, j) * (max(i, j) + 1) // 2 + min(i, j))

def xLL(y: Nat, l: Nat, i: Nat, k: Nat) -> Real:
    return xd(xo(y, l, 6) + i * (i + 1) + 2 * k) + xd(xo(y, l, 6) + i * (i + 1) + 2 * k + 1) if k <= i else real(0)

def lrv(q: Nat, r: Real, l: Nat, a: Real) -> Real:
    return ab(q, 2 * a * (2 * real(l) + 3)) * gtb(q, r, 2, l, a) + ab(q, -real(4) * a ** 2) * gtb(q, r, 2, l + 2, a)

def Upv(q: Nat, r: Real, y: Nat) -> Real:
    return sum(ab(q, Uc(y, i)) * g0(q, r, pz(Ue0(y, i))) for i in range(nU(y)))

@table(3, 5701)
def eT(y: Nat, q: Nat) -> Real:
    return gtb(q, qx(q), 2, 0, zb(y))

@table(3, 5701)
def UT(y: Nat, q: Nat) -> Real:
    return eT(y, q) * eT(y, q) * Upv(q, qx(q), y)

@table(3, 5701)
def V0T(y: Nat, q: Nat) -> Real:
    return ab(q, xa2(y)) * (eT(y, q) * eT(y, q)) * (ab(q, 2 * zb(y) ** 2) * (rr(q, qx(q)) * rr(q, qx(q))) + ab(q, -real(3) * zb(y))) + ab(q, kapA(y)) + ab(q, -(1 + 1 / pz(xs0(y)))) * UT(y, q)

def ttv(y: Nat, q: Nat) -> Real:
    return 1 + ab(q, -real(1)) * g0(q, qx(q), zb(y)) ** 2

@table(3, 5701)
def omT(y: Nat, q: Nat) -> Real:
    return ab(q, 1 / pz(xdl0(y))) * (g0(q, qx(q), zb(y)) ** 2 * sum(ttv(y, q) ** i for i in range(4)) ** 2) + ab(q, 0.7 / kapA(y)) * ttv(y, q) ** 7

def stc(k: Real, l: Nat, j: Nat, i: Nat) -> Real:
    return (2 * k) ** (l + 1) * sqrt(factorial(j) / factorial(j + 2 * l + 1)) * ((-real(1)) ** i * choose(j + (2 * l + 1), i + (2 * l + 1)) / factorial(i)) * (2 * k) ** i

def xchk(y: Nat, l: Nat) -> Nat:
    @table(5701, nO(y, l))
    def xb(q: Nat, j: Nat) -> Real:
        return gtb(q, qx(q), 2, l, pz(Oe0(y, l, j)))
    @table(5701, nO(y, l))
    def qb(q: Nat, j: Nat) -> Real:
        return ab(q, xa2(y) / 2) * eT(y, q) * lrv(q, qx(q), l, pz(Oe0(y, l, j)) + zb(y)) + V0T(y, q) * xb(q, j)
    @table(5701, nP(y, l))
    def pb(q: Nat, j: Nat) -> Real:
        return gtb(q, qx(q), 2, l, pz(Pe0(y, l, j)))
    @table(5701, nX(y, l))
    def kb(q: Nat, j: Nat) -> Real:
        return ab(q, xtau()) * lrv(q, qx(q), l, pz(Xe0(y, l, j))) + ab(q, xkap()) * gtb(q, qx(q), 2, l, pz(Xe0(y, l, j)))
    @table(5701, xn(y) - l)
    def eb(q: Nat, i: Nat) -> Real:
        return es(q, qx(q), l + i, pz(xk0(y)))
    @table(xn(y) - l, 5701)
    def sb(j: Nat, q: Nat) -> Real:
        return eT(y, q) * sum(ab(q, stc(pz(xk0(y)), l, j, i)) * eb(q, i) for i in range(j + 1))
    @table(5, nZ(y, l), 112)
    def mt(t: Nat, i: Nat, j: Nat) -> Real:
        return xm(y, l, t, i, j)
    @table(nZ(y, l), 5701)
    def tX(i: Nat, q: Nat) -> Real:
        return sum(ab(q, mt(0, i, j)) * xb(q, j) for j in range(nO(y, l)))
    @table(nZ(y, l), 5701)
    def tQ(i: Nat, q: Nat) -> Real:
        return sum(ab(q, mt(0, i, j)) * qb(q, j) for j in range(nO(y, l)))
    @table(nZ(y, l), 5701)
    def tP(i: Nat, q: Nat) -> Real:
        return sum(ab(q, mt(4, i, j)) * pb(q, j) for j in range(nP(y, l)))
    @table(nZ(y, l), 5701)
    def tR(i: Nat, q: Nat) -> Real:
        return rr(q, qx(q)) * (sum(ab(q, mt(1, i, j)) * gfT(y, l, q, j) for j in range(ng(y, l))) + sum(ab(q, mt(3, i, j)) * kb(q, j) for j in range(nX(y, l))) + ab(q, -real(1)) * (UT(y, q) * tP(i, q)) + tQ(i, q)) + sum(ab(q, mt(2, i, j)) * sb(j, q) for j in range(xn(y) - l))
    @table(nZ(y, l), 5701)
    def tM(i: Nat, q: Nat) -> Real:
        return omT(y, q) * tR(i, q) + ab(q, -real(2)) * tX(i, q)
    @table(xn(y) - l, nZ(y, l))
    def tS(m: Nat, i: Nat) -> Real:
        return (real(1) if i == ng(y, l) + m else real(0)) - sum(qw(q) * (rr(q, qx(q)) * (sb(m, q) * tX(i, q))) for q in range(5701))
    def c1(i: Nat, j: Nat) -> Real:
        return sum(qw(q) * (rr(q, qx(q)) * (tR(i, q) * tM(j, q))) for q in range(5701)) + (sum(1e-100 * (rr(0, qx(0)) * (tR(i, 0) * tM(k, 0))) + 1e-100 * (rr(0, qx(0)) * (tR(k, 0) * tM(i, 0))) for k in range(nZ(y, l))) if i == j else real(0))
    def c2(i: Nat, j: Nat) -> Real:
        return sum(q2(q) * (tQ(i, q) * tX(j, q)) for q in range(5701)) + (1e-98 * sum(tQ(k, 0) ** 2 + tX(k, 0) ** 2 for k in range(nZ(y, l))) if i == j else real(0))
    def c3(i: Nat, j: Nat) -> Real:
        return sum(q2(q) * (UT(y, q) * tP(i, q) * tP(j, q)) for q in range(5701)) + (1e-98 * sum((UT(y, 0) * tP(k, 0)) ** 2 + tP(k, 0) ** 2 for k in range(nZ(y, l))) if i == j else real(0))
    def c4(m: Nat, i: Nat, j: Nat) -> Real:
        return tS(m, i) * 2 * tS(m, j) + (2 * sum((1e-100 * (rr(0, qx(0)) * (sb(m, 0) * tX(k, 0)))) ** 2 for k in range(nZ(y, l))) if i == j else real(0))
    def c5(i: Nat, j: Nat) -> Real:
        return c1(i, j) + c2(i, j) + pz(xs0(y)) * c3(i, j) + xa2(y) * sum(pz(xk0(y)) * (real(xn(y)) - l - m) * c4(m, i, j) for m in range(xn(y) - l))
    @table(nZ(y, l) + ng(y, l), nZ(y, l) + ng(y, l))
    def cMM(i: Nat, j: Nat) -> Real:
        return ((xFF(y, l, i - (ng(y, l) + (xn(y) - l)), j - (ng(y, l) + (xn(y) - l))) if (ng(y, l) + (xn(y) - l)) <= j and j < (ng(y, l) + (xn(y) - l)) + (nP(y, l) + ng(y, l)) else real(0)) if (ng(y, l) + (xn(y) - l)) <= i and i < (ng(y, l) + (xn(y) - l)) + (nP(y, l) + ng(y, l)) else real(0)) + 2 * pz(xs0(y)) * ((xm(y, l, 4, j, i - (ng(y, l) + (xn(y) - l))) if 0 <= j and j < 0 + nZ(y, l) else real(0)) if (ng(y, l) + (xn(y) - l)) <= i and i < (ng(y, l) + (xn(y) - l)) + nP(y, l) else real(0)) - 2 * ((xm(y, l, 1, j, i) if 0 <= j and j < 0 + nZ(y, l) else real(0)) if 0 <= i and i < 0 + ng(y, l) else real(0)) - 2 * ((xm(y, l, 2, j, i - ng(y, l)) if 0 <= j and j < 0 + nZ(y, l) else real(0)) if ng(y, l) <= i and i < ng(y, l) + (xn(y) - l) else real(0)) - ((c5(i, j) if 0 <= j and j < 0 + nZ(y, l) else real(0)) if 0 <= i and i < 0 + nZ(y, l) else real(0)) - ((NN(y, l, i - 0, j - 0) if 0 <= j and j < 0 + ng(y, l) else real(0)) if 0 <= i and i < 0 + ng(y, l) else real(0)) - ((NN(y, l, i - 0, j - nZ(y, l)) if nZ(y, l) <= j and j < nZ(y, l) + ng(y, l) else real(0)) if 0 <= i and i < 0 + ng(y, l) else real(0)) - ((NN(y, l, i - nZ(y, l), j - 0) if 0 <= j and j < 0 + ng(y, l) else real(0)) if nZ(y, l) <= i and i < nZ(y, l) + ng(y, l) else real(0)) - ((NN(y, l, i - nZ(y, l), j - nZ(y, l)) if nZ(y, l) <= j and j < nZ(y, l) + ng(y, l) else real(0)) if nZ(y, l) <= i and i < nZ(y, l) + ng(y, l) else real(0))
    return 1 if sum(sum(abs((cMM(i, j) + cMM(j, i)) / 2 - sum(xLL(y, l, i, k) * xLL(y, l, j, k) for k in range(nZ(y, l) + ng(y, l))) - (xpar(2) if i == j else real(0))) for j in range(nZ(y, l) + ng(y, l))) for i in range(nZ(y, l) + ng(y, l))) <= xpar(2) else 0

assert all(xn(y) <= 22 for y in range(3))
assert all(xchk(m % 3, m // 3) == 1 for m in range(66))

@table(25)
def mcn(i: Nat) -> Nat:
    return 1 if i == 0 else 1 if i == 1 else 1 if i == 2 else 1 if i == 3 else 1 if i == 4 else 1 if i == 5 else 3 if i == 6 else 1 if i == 7 else 2 if i == 8 else 2 if i == 9 else 1 if i == 10 else 3 if i == 11 else 3 if i == 12 else 3 if i == 13 else 2 if i == 14 else 2 if i == 15 else 2 if i == 16 else 2 if i == 17 else 3 if i == 18 else 3 if i == 19 else 6 if i == 20 else 3 if i == 21 else 4 if i == 22 else 2 if i == 23 else 3

@table(25, 6)
def mcod(i: Nat, m: Nat) -> Nat:
    return ( 1251000) if i == 0 else ( 1251005) if i == 1 else ( 1251025) if i == 2 else ( 1251001) if i == 3 else ( 1256006) if i == 4 else ( 1253030) if i == 5 else (1249502 if m == 0 else 1249510 if m == 1 else 1251050) if i == 6 else ( 1253026) if i == 7 else (1253002 if m == 0 else 1247010) if i == 8 else (1295007 if m == 0 else 1235015) if i == 9 else ( 1280031) if i == 10 else (1248507 if m == 0 else 1248515 if m == 1 else 1256055) if i == 11 else (1248527 if m == 0 else 1248535 if m == 1 else 1251075) if i == 12 else (1248503 if m == 0 else 1248511 if m == 1 else 1256051) if i == 13 else (1265027 if m == 0 else 1235035) if i == 14 else (1265003 if m == 0 else 1205011) if i == 15 else (1670008 if m == 0 else 830016) if i == 16 else (1565032 if m == 0 else 1145040) if i == 17 else (1235008 if m == 0 else 1235016 if m == 1 else 1340056) if i == 18 else (1242532 if m == 0 else 1242540 if m == 1 else 1260080) if i == 19 else (1250379 if m == 0 else 1250762 if m == 1 else 1247052 if m == 2 else 1250395 if m == 3 else 1247060 if m == 4 else 1251100) if i == 20 else (1242528 if m == 0 else 1242536 if m == 1 else 1260076) if i == 21 else (1242504 if m == 0 else 1295052 if m == 1 else 1257520 if m == 2 else 1205060) if i == 22 else (1355028 if m == 0 else 935036) if i == 23 else (1355004 if m == 0 else 620012 if m == 1 else 1355020)

@table(25, 6, 3)
def mce(i: Nat, m: Nat, d: Nat) -> Nat:
    return mcod(i, m) // 5 ** d % 5

def mcq(i: Nat, m: Nat) -> Real:
    return (real(mcod(i, m) // 125) - 10000) / 8

def mpar(i: Nat) -> Nat: ...
def msA(i: Nat) -> Nat: ...
def msl(i: Nat) -> Nat: ...
def msj(i: Nat) -> Nat: ...
def mbs(i: Nat) -> Nat: ...
def mbk(i: Nat) -> Nat: ...
def mht(i: Nat) -> Nat: ...
def mhu(i: Nat) -> Nat: ...
def mhv(i: Nat) -> Nat: ...
def mhx(a: Nat, b: Nat, c: Nat) -> Nat: ...

@table(mpar(0))
def msa(s: Nat) -> Real:
    return pz(Xe0(aty(msA(s)), msl(s), msj(s)))

@table(mpar(1))
def mbi(i: Nat) -> Nat:
    return msl(mbs(i)) * msl(mbs(i)) + mbk(i)

@table(mpar(1), 6)
def mcc(i: Nat, m: Nat) -> Real:
    return ysc(msl(mbs(i)), mbk(i)) * mcq(mbi(i), m)

def movr(s: Nat, t: Nat, k: Nat, i: Nat, j: Nat) -> Real:
    return qm_overlap(msa(s), ax(msA(s), k), i, msa(t), ax(msA(t), k), j)

@table(mpar(0), mpar(0), 3, 7, 7)
def movT(s: Nat, t: Nat, k: Nat, i: Nat, j: Nat) -> Real:
    return movr(s, t, k, i, j) if t <= s and i <= msl(s) + 2 and j <= msl(t) + 2 else real(0)

def mov(s: Nat, t: Nat, k: Nat, i: Nat, j: Nat) -> Real:
    return movT(s, t, k, i, j) if t <= s and i <= msl(s) + 2 and j <= msl(t) + 2 else movr(s, t, k, i, j)

@table(mpar(0), 4)
def mkc(s: Nat, e: Nat) -> Real:
    return xtau() * (2 * msa(s) * (2 * real(msl(s)) + 3)) + xkap() if e == 3 else -real(4) * msa(s) ** 2 * xtau()

@table(mpar(1), 6, 4, 3)
def mke(i: Nat, m: Nat, e: Nat, d: Nat) -> Nat:
    return mce(mbi(i), m, d) + (2 if e == d else 0)

def mo3(i: Nat, m: Nat, e: Nat, j: Nat, n: Nat, f: Nat) -> Real:
    return prod(mov(mbs(i), mbs(j), d, mke(i, m, e, d), mke(j, n, f, d)) for d in range(3))

def mK1(i: Nat, j: Nat) -> Real:
    return sum(mcc(i, m) * sum(mkc(mbs(i), e) * sum(mcc(j, n) * mo3(i, m, e, j, n, 3) for n in range(mcn(mbi(j)))) for e in range(4)) for m in range(mcn(mbi(i))))

def mK2(i: Nat, j: Nat) -> Real:
    return sum(mcc(i, m) * sum(mkc(mbs(i), e) * sum(mcc(j, n) * sum(mkc(mbs(j), f) * mo3(i, m, e, j, n, f) for f in range(4)) for n in range(mcn(mbi(j)))) for e in range(4)) for m in range(mcn(mbi(i))))

def muq(y: Nat, g: Nat) -> Real:
    return 2 * zb(y) + pz(Ue0(y, g))

def mpc(s: Nat, t: Nat, A: Nat, k: Nat) -> Real:
    return (msa(s) * ax(msA(s), k) + msa(t) * ax(msA(t), k)) / (msa(s) + msa(t)) - ax(A, k)

def mfg(p: Real, q: Real, R: Real, n: Nat) -> Real:
    w = p * q / (p + q)
    return sqrt(pi / (p + q)) ** 3 * ((-real(2) * w) ** n * exp(-w * R))

def mfur(s: Nat, t: Nat, A: Nat, n: Nat) -> Real:
    R = mpc(s, t, A, 0) ** 2 + mpc(s, t, A, 1) ** 2 + mpc(s, t, A, 2) ** 2
    return sum(Uc(aty(A), g) * mfg(msa(s) + msa(t), muq(aty(A), g), R, n) for g in range(nU(aty(A))))

@table(mpar(0), mpar(0), 17, 9)
def mfuT(s: Nat, t: Nat, A: Nat, n: Nat) -> Real:
    return mfur(s, t, A, n) if t <= s and n <= msl(s) + msl(t) else real(0)

def mfu(s: Nat, t: Nat, A: Nat, n: Nat) -> Real:
    return mfuT(s, t, A, n) if t <= s and n <= msl(s) + msl(t) else mfur(s, t, A, n)

def mwa(s: Nat, t: Nat, A: Nat, a: Nat, b: Nat, c: Nat) -> Real:
    x = mpc(s, t, A, 0)
    y = mpc(s, t, A, 1)
    z = mpc(s, t, A, 2)
    return sum(qm_gauss_coefficient(a, i, x) * sum(qm_gauss_coefficient(b, j, y) * sum(qm_gauss_coefficient(c, k, z) * mfu(s, t, A, i + j + k) for k in range(c + 1)) for j in range(b + 1)) for i in range(a + 1))

def mwr(s: Nat, t: Nat, a: Nat, b: Nat, c: Nat) -> Real:
    return sum((1 + pz(xs0(aty(A)))) * mwa(s, t, A, a, b, c) for A in range(17))

@table(mpar(0), mpar(0), 165)
def mwT(s: Nat, t: Nat, h: Nat) -> Real:
    return mwr(s, t, mht(h), mhu(h), mhv(h)) if t <= s and mht(h) + mhu(h) + mhv(h) <= msl(s) + msl(t) else real(0)

def mwh(s: Nat, t: Nat, a: Nat, b: Nat, c: Nat) -> Real:
    return mwT(s, t, mhx(a, b, c)) if mht(mhx(a, b, c)) == a and mhu(mhx(a, b, c)) == b and mhv(mhx(a, b, c)) == c and t <= s and a + b + c <= msl(s) + msl(t) else mwr(s, t, a, b, c)

def mpe(i: Nat, m: Nat, j: Nat, n: Nat, d: Nat, t: Nat) -> Real:
    return qm_product(msa(mbs(i)), ax(msA(mbs(i)), d), mke(i, m, 3, d), msa(mbs(j)), ax(msA(mbs(j)), d), mke(j, n, 3, d), t)

def mu3(i: Nat, m: Nat, j: Nat, n: Nat) -> Real:
    return sum(mpe(i, m, j, n, 0, a) * sum(mpe(i, m, j, n, 1, b) * sum(mpe(i, m, j, n, 2, c) * mwh(mbs(i), mbs(j), a, b, c) for c in range(mke(i, m, 3, 2) + mke(j, n, 3, 2) + 1)) for b in range(mke(i, m, 3, 1) + mke(j, n, 3, 1) + 1)) for a in range(mke(i, m, 3, 0) + mke(j, n, 3, 0) + 1))

def mUU(i: Nat, j: Nat) -> Real:
    return sum(mcc(i, m) * sum(mcc(j, n) * mu3(i, m, j, n) for n in range(mcn(mbi(j)))) for m in range(mcn(mbi(i))))

def mbu(i: Nat) -> Nat: ...
def mbv(i: Nat) -> Nat: ...
def mus(i: Nat) -> Nat: ...
def mun(i: Nat) -> Nat: ...
def mvA(i: Nat) -> Nat: ...
def mvl(i: Nat) -> Nat: ...
def mvk(i: Nat) -> Nat: ...
def mvn(i: Nat) -> Nat: ...
def mwA(i: Nat) -> Nat: ...
def mwL(i: Nat) -> Nat: ...
def mwo(i: Nat) -> Nat: ...
def mwn(i: Nat) -> Nat: ...
def mbo(A: Nat, l: Nat) -> Nat: ...
def msc(i: Nat) -> Real: ...
def mdd(o: Nat, i: Nat) -> Real: ...

assert all(msl(mbs(i)) < 5 and mbk(i) < 2 * msl(mbs(i)) + 1 for i in range(mpar(1)))
assert all(all(mbs(j) <= mbs(i) for j in range(i + 1)) for i in range(mpar(1)))
assert all(all(mus(mbu(i) + n) == mbs(i) and mun(mbu(i) + n) == n and mvA(mbv(i) + n) == msA(mbs(i)) and mvl(mbv(i) + n) == msl(mbs(i)) and mvk(mbv(i) + n) == mbk(i) and mvn(mbv(i) + n) == n for n in range(msl(mbs(i)) + 1)) for i in range(mpar(1)))
assert all(mwn(A) <= 22 and all(mwA(mwo(A) + l) == A and mwL(mwo(A) + l) == l for l in range(mwn(A))) and all(l < mwn(A) or nP(aty(A), l) + ng(aty(A), l) == 0 for l in range(22)) for A in range(17))

def mix(A: Nat, l: Nat, j: Nat, k: Nat) -> Nat:
    return mbo(A, l) + j * (2 * l + 1) + k

assert all(all(all(all(mix(A, l, j, k) < mpar(1) and msA(mbs(mix(A, l, j, k))) == A and msl(mbs(mix(A, l, j, k))) == l and msj(mbs(mix(A, l, j, k))) == j and mbk(mix(A, l, j, k)) == k for k in range(2 * l + 1)) for j in range(nX(aty(A), l))) for l in range(22)) for A in range(17))

@table(17, 17, 5, 5, 2, 5, 5, 5)
def mdr(A: Nat, B: Nat, l: Nat, n: Nat, s: Nat, a: Nat, b: Nat, c: Nat) -> Real:
    return real(0) if 6 < a + b + c else (real(1) if n == 0 and s == 0 and a + b + c == 0 else real(0)) if l == 0 else real(0) if l < n else (2 * real(l) - 1) * (dx(A, B, 0) * mdr(A, B, l - 1, l - 1, s, a, b, c) + real(a) * mdr(A, B, l - 1, l - 1, s, a - 1, b, c) + (2 * real(s) - 1) * (dx(A, B, 1) * mdr(A, B, l - 1, l - 1, 1 - s, a, b, c) + real(b) * mdr(A, B, l - 1, l - 1, 1 - s, a, b - 1, c))) if l == n else ((2 * real(l) - 1) * (dx(A, B, 2) * mdr(A, B, l - 1, n, s, a, b, c) + real(c) * mdr(A, B, l - 1, n, s, a, b, c - 1)) - (real(l) + real(n) - 1) * (dsq(A, B) * mdr(A, B, l - 2, n, s, a, b, c) + real(a) * (2 * dx(A, B, 0) * mdr(A, B, l - 2, n, s, a - 1, b, c) + real(a - 1) * mdr(A, B, l - 2, n, s, a - 2, b, c)) + real(b) * (2 * dx(A, B, 1) * mdr(A, B, l - 2, n, s, a, b - 1, c) + real(b - 1) * mdr(A, B, l - 2, n, s, a, b - 2, c)) + real(c) * (2 * dx(A, B, 2) * mdr(A, B, l - 2, n, s, a, b, c - 1) + real(c - 1) * mdr(A, B, l - 2, n, s, a, b, c - 2)))) / (real(l) - real(n))

def mdy(A: Nat, B: Nat, l: Nat, k: Nat, a: Nat, b: Nat, c: Nat) -> Real:
    return dy(A, B, l, k, a, b, c) if A < 5 else ysc(l, k) * mdr(A, B, l, (k - l) + (l - k), 0 if l <= k else 1, a, b, c)

def mtn(A: Nat, B: Nat, l: Nat, k: Nat, l2: Nat, k2: Nat, n: Nat, a: Nat, b: Nat, c: Nat) -> Real:
    return mdy(A, B, l, k, a, b, c) * mdy(A, B, l2, k2, a, b, c) if n == 0 else (mtn(A, B, l, k, l2, k2, n - 1, a + 1, b, c) + mtn(A, B, l, k, l2, k2, n - 1, a, b + 1, c) + mtn(A, B, l, k, l2, k2, n - 1, a, b, c + 1)) / real(n)

def mnh(w: Nat) -> Nat:
    return nP(aty(mwA(w)), mwL(w)) + ng(aty(mwA(w)), mwL(w))

def mro(u: Nat, w: Nat, a: Real) -> Real:
    return ovr(a, msa(mus(u)), mwL(w), msl(mus(u)), dsq(mwA(w), msA(mus(u))), mun(u))

@table(mpar(2), mpar(4), 47)
def mRO(u: Nat, w: Nat, i: Nat) -> Real:
    return mro(u, w, pz(ge0(aty(mwA(w)), mwL(w), i))) if i < ng(aty(mwA(w)), mwL(w)) else real(0)

@table(mpar(2), mpar(4), mpar(6))
def mRF(u: Nat, w: Nat, j: Nat) -> Real:
    y = aty(mwA(w))
    l = mwL(w)
    return (sum(Uc(y, i) * mro(u, w, muq(y, i) + pz(Pe0(y, l, j))) for i in range(nU(y))) if j < nP(y, l) else sum(gcf(y, l, j - nP(y, l), i) * mRO(u, w, i) for i in range(ng(y, l)))) if j < mnh(w) else real(0)

@table(mpar(2), mpar(4), mpar(6))
def mRG(u: Nat, w: Nat, j: Nat) -> Real:
    return sum(mRF(u, w, i) * xFF(aty(mwA(w)), mwL(w), i, j) for i in range(mnh(w))) if j < mnh(w) else real(0)

@table(mpar(2), mpar(2), mpar(4))
def mRR(u: Nat, v: Nat, w: Nat) -> Real:
    return sum(mRG(u, w, j) * mRF(v, w, j) for j in range(mnh(w))) if mus(v) <= mus(u) else real(0)

@table(mpar(3), mpar(4), 43)
def mTN(v: Nat, w: Nat, k: Nat) -> Real:
    return mtn(mwA(w), mvA(v), mwL(w), k, mvl(v), mvk(v), mvn(v), 0, 0, 0) if k < 2 * mwL(w) + 1 else real(0)

@table(mpar(3), mpar(3), mpar(4))
def mTT(u: Nat, v: Nat, w: Nat) -> Real:
    return sum(mTN(u, w, k) * mTN(v, w, k) for k in range(2 * mwL(w) + 1))

def mFw(u: Nat, u2: Nat, v: Nat, v2: Nat) -> Real:
    return sum(sum(mRR(u, u2, mwo(A) + l) * mTT(v, v2, mwo(A) + l) for l in range(mwn(A))) for A in range(17))

def mFF(i: Nat, j: Nat) -> Real:
    return sum(sum(mFw(mbu(i) + n, mbu(j) + m, mbv(i) + n, mbv(j) + m) for m in range(msl(mbs(j)) + 1)) for n in range(msl(mbs(i)) + 1))

@table(mpar(1), mpar(1), 3)
def mMT(i: Nat, j: Nat, t: Nat) -> Real:
    return (mK1(i, j) if t == 0 else mK2(i, j) if t == 1 else mUU(i, j) + mFF(i, j)) if j <= i else real(0)

def mMS(i: Nat, j: Nat, t: Nat) -> Real:
    return mMT(i, j, t) if j <= i else mMT(j, i, t)

@table(mpar(1), mpar(5))
def mKd(i: Nat, o: Nat) -> Real:
    return sum(mdd(o, j) * mMS(j, i, 0) for j in range(mpar(1)))

assert psd(mpar(1), lambda i, j: pz(msc(i)) * (mMS(i, j, 0) - (1e-30 if i == j else real(0))) * pz(msc(j)))
assert psd(mpar(1), lambda i, j: pz(msc(i)) * (mMS(i, j, 0) - mMS(i, j, 2) + sum(mKd(i, o) * mKd(j, o) for o in range(mpar(5)))) * pz(msc(j)))

@table(mpar(5))
def mocc(o: Nat) -> Real:
    return sum(mdd(o, i) * sum(mdd(o, j) * mMS(i, j, 1) for j in range(mpar(1))) for i in range(mpar(1)))

def pweps(y: Nat) -> Real: ...
def pweta(y: Nat) -> Real: ...
def pwr0(y: Nat) -> Real: ...
def pwn(i: Nat, y: Nat) -> Nat: ...

def pwk(q: Nat, r: Real, a: Real) -> Real:
    return gtb(q, r, 0, 1, a) + gtb(q, r, 0, 3, a)

def pwG0(q: Nat, r: Real) -> Real:
    return 1 + ab(q, -real(1)) * (sum(ab(q, kc(al(k))) * pwk(q, r, al(k)) for k in range(16)) + sum(ab(q, kc(ag(k))) * pwk(q, r, ag(k)) for k in range(36)))

@table(3, 16, 17)
def pwcl(y: Nat, k: Nat, j: Nat) -> Real:
    return hloc(y, k, j) * kp(al(k), pz(bl0(y, k, j)), 0)

@table(3, 16, 17)
def pwel(y: Nat, k: Nat, j: Nat) -> Real:
    return kg(al(k), pz(bl0(y, k, j)))

@table(3, 36, 10)
def pwcg(y: Nat, k: Nat, j: Nat) -> Real:
    return hglo(y, k, j) * kp(ag(k), pz(bh0(k, j)), 0)

@table(36, 10)
def pweg(k: Nat, j: Nat) -> Real:
    return kg(ag(k), pz(bh0(k, j)))

def pwf(q: Nat, r: Real, y: Nat, k: Nat) -> Real:
    return ab(q, fa(y, k)) * (gtb(q, r, 0, 2, pz(fb0(y, k))) * sum((1 + ab(q, -real(1)) * g0(q, r, pz(fb0(y, k)))) ** j for j in range(fm(y, k)))) if q == 0 else r ** 2 * ffv(q, r, y, k)

def pwG1(q: Nat, r: Real, y: Nat) -> Real:
    return ab(q, pz(pweta(y))) + g0(q, r, zb(y)) * gtb(q, r, 0, 2, zb(y)) * Upv(q, r, y) + sum(ffv(q, r, y, k) * sum(ab(q, pwcl(y, k, j)) * gtb(q, r, 0, 2, pwel(y, k, j)) for j in range(17)) for k in range(16)) + sum(sum(ab(q, pwcg(y, k, j)) * gtb(q, r, 0, 2, pweg(k, j)) for j in range(10)) for k in range(36)) + ab(q, -0.5) * sum(ab(q, kc(al(k))) * (ffv(q, r, y, k) * pwf(q, r, y, k)) for k in range(16))

def pwG2(q: Nat, r: Real, y: Nat) -> Real:
    return ab(q, Uc(y, 0)) + sum(ab(q, Uc(y, i + 1)) * (g0(q, r, pz(Ue0(y, i + 1)) - pz(Ue0(y, 0))) + gtb(q, r, 0, 2, pz(Ue0(y, i + 1)) - pz(Ue0(y, 0)))) for i in range(nU(y) - 1))

def pwG3(q: Nat, r: Real, y: Nat) -> Real:
    return ab(q, xa2(y) * (pz(xk0(y)) * (real(xn(y)) + 1)) - pz(xdl0(y))) + ab(q, -(1 + 1 / pz(xs0(y)))) * sum(ab(q, Uc(y, i)) * gtb(q, r, 0, 1, pz(Ue0(y, i))) for i in range(nU(y)))

def pwG(i: Nat, y: Nat, q: Nat) -> Real:
    return pwG0(q, px(q)) if i == 0 else pwG1(q, px(q), y) if i == 1 else pwG2(q, px(q), y) if i == 2 else pwG3(q, px(q), y)

def pwa(i: Nat, y: Nat) -> Real:
    return -az(y) if i == 1 else -(xa2(y) * (2 * zb(y) ** 2 * pwr0(y) ** 2 + 3 * zb(y) + pz(xk0(y)) ** 2 / 2)) if i == 3 else real(0)

def pwb(i: Nat, y: Nat) -> Real:
    return real(1) if i == 0 else pweps(y) if i == 1 else Uc(y, 0) if i == 2 else xa2(y) * (4 * zb(y) ** 2 * pwr0(y))

@table(4, 3, 110040)
def pwv(i: Nat, y: Nat, j: Nat) -> Real:
    return pwG(i, y, j + 1) + pwpoly(pwa(i, y), pwb(i, y), real(0), px(j + 1)) if j < pwn(i, y) + 40 else real(0)

@table(4, 3)
def pwM(i: Nat, y: Nat) -> Real:
    return pwG(i, y, 0)

assert all(0 < nU(y) and all(pz(Ue0(y, 0)) < pz(Ue0(y, i + 1)) for i in range(nU(y) - 1)) for y in range(3))
assert all(all(0 < pwb(i, y) and pwM(i, y) < pwpoly(pwa(i, y), pwb(i, y), real(0), px(pwn(i, y) + 1)) and all(0 < pwv(i, y, j) - sum(abs(sum(sbin(k + 1, m) * pwv(i, y, j + m) for m in range(k + 2))) for k in range(39)) - 1e-43 * (pwM(i, y) + pwpoly(abs(pwa(i, y)), abs(pwb(i, y)), abs(real(0)), 3 * px(j + 1) + 1)) for j in range(pwn(i, y))) for y in range(3)) for i in range(4))

def lbtot() -> Real:
    return const2() - 68 * (xkap() + sum(pweps(aty(A)) for A in range(17))) - 2 * sum(mocc(o) for o in range(mpar(5)))

assert xtau() + 4 * sum(pz(pweta(aty(A))) for A in range(17)) < 0.5

def ubpar(i: Nat) -> Nat: ...
def ubA(p: Nat) -> Nat: ...
def ubl(p: Nat, k: Nat) -> Nat: ...
def ube0(p: Nat) -> Real: ...
def ubC(i: Nat, p: Nat) -> Real: ...
def ubthr(i: Nat) -> Real: ...

def ubM() -> Nat:
    return ubpar(0)

@table(ubM())
def ube(p: Nat) -> Real:
    return pz(ube0(p))

@table(ubM(), 3)
def ubx(p: Nat, k: Nat) -> Real:
    return ax(ubA(p), k)

@table(ubM(), ubM())
def ubS(p: Nat, q: Nat) -> Real:
    return prod(qm_overlap(ube(p), ubx(p, k), ubl(p, k), ube(q), ubx(q, k), ubl(q, k)) for k in range(3))

@table(34, ubM())
def ubSC(i: Nat, p: Nat) -> Real:
    return sum(ubS(p, q) * ubC(i, q) for q in range(ubM()))

@table(34, 34)
def ubW(i: Nat, j: Nat) -> Real:
    return sum(ubC(j, p) * ubSC(i, p) for p in range(ubM())) - sum(ubW(k, j) * ubW(k, i) / ubW(k, k) for k in range(i))

@table(34, ubM())
def ubU(i: Nat, p: Nat) -> Real:
    return (ubC(i, p) - sum(ubW(k, i) / sqrt(ubW(k, k)) * ubU(k, p) for k in range(i))) / sqrt(ubW(i, i))

@table(ubM(), ubM())
def ubP(p: Nat, q: Nat) -> Real:
    return sum(ubU(i, p) * ubU(i, q) for i in range(34))

@table(ubM(), ubM(), 3, 5)
def ubE(p: Nat, q: Nat, k: Nat, t: Nat) -> Real:
    return qm_product(ube(p), ubx(p, k), ubl(p, k), ube(q), ubx(q, k), ubl(q, k), t)

@table(ubM(), ubM(), 3)
def ubX(p: Nat, q: Nat, k: Nat) -> Real:
    return (ube(p) * ubx(p, k) + ube(q) * ubx(q, k)) / (ube(p) + ube(q))

@table(ubM(), ubM(), 3)
def ubL(p: Nat, q: Nat, k: Nat) -> Nat:
    return ubl(p, k) + ubl(q, k)

def ubV(p: Nat, q: Nat, A: Nat) -> Real:
    return 2 * pi / (ube(p) + ube(q)) * sum(ubE(p, q, 0, t) * sum(ubE(p, q, 1, u) * sum(ubE(p, q, 2, v) * qm_hermite_coulomb(ube(p) + ube(q), t, u, v, ubX(p, q, 0) - ax(A, 0), ubX(p, q, 1) - ax(A, 1), ubX(p, q, 2) - ax(A, 2)) for v in range(ubL(p, q, 2) + 1)) for u in range(ubL(p, q, 1) + 1)) for t in range(ubL(p, q, 0) + 1))

def ubT(p: Nat, q: Nat, k: Nat) -> Real:
    return prod(qm_slopes(ube(p), ubx(p, j), ubl(p, j), ube(q), ubx(q, j), ubl(q, j)) if j == k else qm_overlap(ube(p), ubx(p, j), ubl(p, j), ube(q), ubx(q, j), ubl(q, j)) for j in range(3))

@table(ubM(), ubM())
def ubh(p: Nat, q: Nat) -> Real:
    return sum(ubT(p, q, k) for k in range(3)) / 2 - sum(az(aty(A)) * ubV(p, q, A) for A in range(17))

def ubcf(p: Nat, q: Nat, r: Nat, s: Nat, k: Nat, i: Nat, x: Real) -> Real:
    return sum(ubE(p, q, k, t) * sum(real(0) if t + u < i or 2 * i < t + u else (ubE(r, s, k, u) if u % 2 == 0 else -ubE(r, s, k, u)) * qm_gauss_coefficient(t + u, i, x) for u in range(ubL(r, s, k) + 1)) for t in range(ubL(p, q, k) + 1))

def ubg(p: Nat, q: Nat, r: Nat, s: Nat) -> Real:
    a = ube(p) + ube(q)
    b = ube(r) + ube(s)
    m = a * b / (a + b)
    x = ubX(p, q, 0) - ubX(r, s, 0)
    y = ubX(p, q, 1) - ubX(r, s, 1)
    z = ubX(p, q, 2) - ubX(r, s, 2)
    w = m * (x ** 2 + y ** 2 + z ** 2)
    L0 = ubL(p, q, 0) + ubL(r, s, 0)
    L1 = ubL(p, q, 1) + ubL(r, s, 1)
    L2 = ubL(p, q, 2) + ubL(r, s, 2)
    e = exp(-w)
    top = boys(L0 + L1 + L2, w)
    @table(L0 + L1 + L2 + 1)
    def F(n: Nat) -> Real:
        return (-2 * m) ** n * qm_boys_down(n, L0 + L1 + L2 - n, w, e, top)
    @table(L1 + 1)
    def cy(n: Nat) -> Real:
        return ubcf(p, q, r, s, 1, n, y)
    @table(L2 + 1)
    def cz(n: Nat) -> Real:
        return ubcf(p, q, r, s, 2, n, z)
    return 2 * pi ** 2 * sqrt(pi / (a + b)) / (a * b) * sum(ubcf(p, q, r, s, 0, i, x) * sum(cy(j) * sum(cz(k) * F(i + j + k) for k in range(L2 + 1)) for j in range(L1 + 1)) for i in range(L0 + 1))

@table(ubM(), ubM())
def ubn(p: Nat, q: Nat) -> Real:
    return sqrt(pz(ubg(p, q, p, q)))

def ubw(p: Nat, q: Nat) -> Nat:
    return 1 if p == q else 2

def ubt(p: Nat, q: Nat, r: Nat, s: Nat) -> Real:
    c = 4 * (ubP(p, q) * ubP(r, s)) - ubP(p, s) * ubP(q, r) - ubP(p, r) * ubP(q, s)
    b = abs(c) * (ubn(p, q) * ubn(r, s))
    return b if b < ubthr(0) else c * ubg(p, q, r, s)

@table(ubM(), ubM())
def ubH(r: Nat, p: Nat) -> Real:
    return sum(ubw(p, q) * sum(ubw(r, s) * ubt(p, q, r, s) for s in range(r + 1)) for q in range(p + 1)) if r <= p else real(0)

def ubtot() -> Real:
    return enuc() + 2 * sum(sum(ubP(p, q) * ubh(p, q) for q in range(ubM())) for p in range(ubM())) + sum(sum(ubw(p, r) * ubH(r, p) for r in range(p + 1)) for p in range(ubM())) / 2

assert all(0 < ubW(i, i) for i in range(34))

assert -1890.8299 < show(lbtot())
assert show(ubtot()) < -1863.6041
```

The certificate's arrays, by value or by size: fa: 3 × 16; fb0: 3 × 16; fm: 3 × 16; bl0: 3 × 16 × 17; hloc: 3 × 16 × 17; wl: 3 × 21 × 32 × 16 × 17; wg0: 2 × 7 × 32 × 4; hglo: 3 × 36 × 10; bg0: 36 × 21 × 4; wk: 36 × 21 × 4; Dm: 3 × 21 × 4 × 4; ng: 3 × 22; ge0: 3 × 22 × 47; gcf: 3 × 22 × 47 × 47; NN: 3 × 22 × 47 × 47; ep0 = [1.8053517217841606e-05, 1.1990238880222422e-06, 0.0]; cw: 2 × 3 × 32 × 22 × 47; flam: 3 × 21 × 32; fdd: 3 × 21 × 32 × 32; pj: 3 × 22 × 47 × 47; bh0: 36 × 10; nU = [50, 40, 23]; Ue0: 3 × 80; Uc: 3 × 80; pweps = [0.0001450685100642664, 0.00010763768194099333, 0.0003739169162653147]; pweta = [3.5592208815788575e-07, 3.8574525031663224e-07, 1.0261910652473509e-07]; pwn = [[69077, 69077, 69077], [105918, 105918, 105918], [73682, 73682, 73682], [59867, 59867, 59867]]; xpar = [0.49998747866952914, 0.135, 1e-08]; xs0 = [1.7, 0.8, 0.33]; xk0 = [3.7500000000000027, 2.7500000000000018, 2.5000000000000018]; xdl0 = [11.38916176056377, 10.132937777149168, 2.071679834658741]; pwr0 = [11.05384548471708, 7.525210155124436, 3.536988558907653]; xn = [18, 13, 8]; xo: 3 × 22 × 7; nX: 3 × 22; Xe0: 3 × 22 × 112; nP: 3 × 22; Pe0: 3 × 22 × 112; nO: 3 × 22; Oe0: 3 × 22 × 112; xd: 517548; msA: 379; msl: 379; msj: 379; mbs: 1073; mbk: 1073; mbu: 1073; mbv: 1073; mus: 726; mun: 726; mvA: 739; mvl: 739; mvk: 739; mvn: 739; mwA: 150; mwL: 150; mwo = [0, 22, 39, 56, 73, 90, 95, 100, 105, 110, 115, 120, 125, 130, 135, 140, 145]; mwn = [22, 17, 17, 17, 17, 5, 5, 5, 5, 5, 5, 5, 5, 5, 5, 5, 5]; mbo: 17 × 22; mht: 165; mhu: 165; mhv: 165; mhx: 9 × 9 × 9; mpar = [379, 1073, 726, 739, 150, 31, 78]; msc: 1073; mdd: 31 × 1073; ubpar = [271]; ubA: 271; ubl: 271 × 3; ube0: 271; ubC: 34 × 271; ubthr = [1e-09].

The calls to `show` printed:

```text
[-1888.823314129711308040902 +/- 2.18e-22]
[-1863.604157424759833497286 +/- 4.59e-22]
```

## Proof

Comments that start with `-->` or `/->` are Lean's own output: what is new in the first goal and its hypotheses before the next tactic, apart from very long entries. In them, … is a subterm that hasn't changed since that goal or hypothesis was last shown.

```lean
-- Left out here: 1153 repetitive declarations (Config, unit, unitOf, …, newton_shells).
section
noncomputable section
namespace Cu
open QM Finset Real Numerics

def Y (l k : ℕ) : Space → ℝ := solidHarmonic l ((k : ℤ) - l)

theorem Y_mem {l k : ℕ} (h : k < 2 * l + 1) : (k : ℤ) - l ∈ Icc (-l : ℤ) l := by
  simp only [mem_Icc]; omega

@[fun_prop] theorem continuous_Y (l k : ℕ) : Continuous (Y l k) := continuous_solidHarmonic _ _
@[fun_prop] theorem tempered_Y (l k : ℕ) : Tempered (Y l k) := tempered_solidHarmonic _ _
@[fun_prop] theorem contDiff_Y (l k : ℕ) : ContDiff ℝ (⊤ : ℕ∞) (Y l k) := contDiff_solidHarmonic _ _

theorem Y_orth {l k l' k' : ℕ} (h : k < 2 * l + 1) (h' : k' < 2 * l' + 1) :
    ∫ ω, Y l k ω * Y l' k' ω ∂solidAngle = if l = l' ∧ k = k' then 1 else 0 := by
  rw [Y, Y, solidHarmonic_orthonormal (Y_mem h) (Y_mem h')]
  exact if_congr (by omega) rfl rfl

theorem sum_Icc_range (l : ℕ) (F : ℤ → ℝ) :
    ∑ m ∈ Icc (-l : ℤ) l, F m = ∑ k ∈ range (2 * l + 1), F ((k : ℤ) - l) := by
  symm
  refine sum_nbij' (fun k => (k : ℤ) - l) (fun m => (m + l).toNat) ?_ ?_ ?_ ?_ ?_ <;>
    simp only [mem_Icc, mem_range] <;> intros <;> first | omega | trivial

def lp (z : ℝ) (m j : ℕ) : ℝ := legendreFactor m z 1 j

theorem lp_R (z : ℝ) (m j : ℕ) : (j + 2) * lp z m (j + 2) =
    (2 * j + 2 * m + 3) * z * lp z m (j + 1) - (j + 2 * m + 1) * lp z m j := by
  simp only [lp, legendreFactor]; /-> ⊢ (↑j + 2) * (((2 * ↑j + 2 * ↑m + 3) * z * legendreFactor m z 1 (j + 1) - (↑j + 2 * ↑m + 1) * 1 * legendreFactor m z 1 j) / (↑j + 2)) = (2 * ↑j + 2 * ↑m + 3) * z * legendreFactor m z 1 (j + 1) - (↑j + 2 * ↑m + 1) * legendreFactor m z 1 j -/ field_simp
theorem lp_1 (z : ℝ) (m : ℕ) : lp z m 1 = (2 * m + 1) * z * lp z m 0 := rfl
theorem lp_0 (z : ℝ) (m : ℕ) : lp z (m + 1) 0 = (2 * m + 1) * lp z m 0 := by
  simp only [lp, legendreFactor, prod_range_succ]; /-> ⊢ (∏ i ∈ range m, (2 * ↑i + 1)) * (2 * ↑m + 1) = (2 * ↑m + 1) * ∏ i ∈ range m, (2 * ↑i + 1) -/ ring
theorem lp_00 (z : ℝ) : lp z 0 0 = 1 := by simp [lp, legendreFactor]
theorem lp_R' (z : ℝ) (m j : ℕ) : lp z m (j + 2) =
    ((2 * j + 2 * m + 3) * z * lp z m (j + 1) - (j + 2 * m + 1) * lp z m j) / (j + 2) := by
  rw [← lp_R]; /-> ⊢ lp z m (j + 2) = (↑j + 2) * lp z m (j + 2) / (↑j + 2) -/ field_simp

theorem lp_AC (z : ℝ) (m j : ℕ) :
    lp z (m + 1) (j + 1) = z * lp z (m + 1) j + (j + 2 * m + 2) * lp z m (j + 1) ∧
    lp z (m + 1) j = z * lp z (m + 1) (j + 1) - (j + 2) * lp z m (j + 2) := by
  induction j with
  | zero =>
    --> ⊢ lp z (m + 1) (0 + 1) = z * lp z (m + 1) 0 + (↑0 + 2 * ↑m + 2) * lp z m (0 + 1) ∧ lp z (m + 1) 0 = z * lp z (m + 1) (0 + 1) - (↑0 + 2) * lp z m (0 + 2)
    rw [lp_R]; simp only [zero_add, lp_1, lp_0]; push_cast; /-> ⊢ (2 * (↑m + 1) + 1) * z * ((2 * ↑m + 1) * lp z m 0) = z * ((2 * ↑m + 1) * lp z m 0) + (0 + 2 * ↑m + 2) * ((2 * ↑m + 1) * z * lp z m 0) ∧ (2 * ↑m + 1) * lp z m 0 = z * ((2 * (↑m + 1) + 1) * z * ((2 * ↑m + 1) * lp z m 0)) - ((2 * 0 + 2 * ↑m + 3) * z * ((2 * ↑m + 1) * z * lp z m 0) - (0 + 2 * ↑m + 1) * lp z m 0) -/ constructor <;> ring
  | succ j ih =>
    --> ih : lp z (m + 1) (j + 1) = z * lp z (m + 1) j + (↑j + 2 * ↑m + 2) * lp z m (j + 1) ∧ lp z (m + 1) j = z * lp z (m + 1) (j + 1) - (↑j + 2) * lp z m (j + 2)
    --> ⊢ lp z (m + 1) (j + 1 + 1) = z * lp z (m + 1) (j + 1) + (↑(j + 1) + 2 * ↑m + 2) * lp z m (j + 1 + 1) ∧ lp z (m + 1) (j + 1) = z * lp z (m + 1) (j + 1 + 1) - (↑(j + 1) + 2) * lp z m (j + 1 + 2)
    obtain ⟨A, C⟩ := ih
    --> A : lp z (m + 1) (j + 1) = z * lp z (m + 1) j + (↑j + 2 * ↑m + 2) * lp z m (j + 1)
    --> C : lp z (m + 1) j = z * lp z (m + 1) (j + 1) - (↑j + 2) * lp z m (j + 2)
    have R1 := lp_R z (m + 1) j
    --> R1 : (↑j + 2) * lp z (m + 1) (j + 2) = (2 * ↑j + 2 * ↑(m + 1) + 3) * z * lp z (m + 1) (j + 1) - (↑j + 2 * ↑(m + 1) + 1) * lp z (m + 1) j
    have R2 := lp_R z m (j + 1)
    --> R2 : (↑(j + 1) + 2) * lp z m (j + 1 + 2) = (2 * ↑(j + 1) + 2 * ↑m + 3) * z * lp z m (j + 1 + 1) - (↑(j + 1) + 2 * ↑m + 1) * lp z m (j + 1)
    push_cast at *
    --> R1 : (↑j + 2) * lp z (m + 1) (j + 2) = (2 * ↑j + 2 * (↑m + 1) + 3) * z * lp z (m + 1) (j + 1) - (↑j + 2 * (↑m + 1) + 1) * lp z (m + 1) j
    --> R2 : (↑j + 1 + 2) * lp z m (j + 1 + 2) = (2 * (↑j + 1) + 2 * ↑m + 3) * z * lp z m (j + 1 + 1) - (↑j + 1 + 2 * ↑m + 1) * lp z m (j + 1)
    --> ⊢ lp z (m + 1) (j + 1 + 1) = z * lp z (m + 1) (j + 1) + (↑j + 1 + 2 * ↑m + 2) * lp z m (j + 1 + 1) ∧ lp z (m + 1) (j + 1) = z * lp z (m + 1) (j + 1 + 1) - (↑j + 1 + 2) * lp z m (j + 1 + 2)
    have A' : lp z (m + 1) (j + 2) = z * lp z (m + 1) (j + 1) + (j + 1 + 2 * m + 2) * lp z m (j + 2) := by
      apply mul_left_cancel₀ (show (j + 2 : ℝ) ≠ 0 by positivity)
      --> ⊢ (↑j + 2) * lp z (m + 1) (j + 2) = (↑j + 2) * (z * lp z (m + 1) (j + 1) + …)
      linear_combination R1 - (j + 2 * m + 3) * C
    exact ⟨A', by linear_combination R2 - z * A' + A + z * C⟩

def lw (m j : ℕ) : ℝ := j.factorial / (j + 2 * m).factorial
theorem lw_j (m j : ℕ) : lw m (j + 1) = lw m j * (j + 1) / (j + 2 * m + 1) := by
  rw [lw, lw, add_right_comm, Nat.factorial_succ, Nat.factorial_succ]; push_cast; /-> ⊢ (↑j + 1) * ↑j.factorial / ((↑j + 2 * ↑m + 1) * ↑(j + 2 * m).factorial) = ↑j.factorial / ↑(j + 2 * m).factorial * (↑j + 1) / (↑j + 2 * ↑m + 1) -/ field_simp
theorem lw_m (m j : ℕ) : lw (m + 1) j = lw m j / ((j + 2 * m + 1) * (j + 2 * m + 2)) := by
  rw [lw, lw, show j + 2 * (m + 1) = j + 2 * m + 1 + 1 by ring, Nat.factorial_succ, Nat.factorial_succ]
  --> ⊢ ↑j.factorial / ↑((j + 2 * m + 1 + 1) * ((j + 2 * m + 1) * (j + 2 * m).factorial)) = ↑j.factorial / ↑(j + 2 * m).factorial / …
  push_cast; field_simp; /-> ⊢ ↑j + 2 * ↑m + 2 = ↑j + 2 * ↑m + 1 + 1 -/ ring
theorem lw_0 (j : ℕ) : lw 0 j = 1 := by simp [lw, Nat.factorial_ne_zero]

def lT (z y : ℝ) (l m : ℕ) : ℝ := if m ≤ l then lw m (l - m) * lp z m (l - m) * lp y m (l - m) else 0
theorem lT_eq (z y : ℝ) (l m j : ℕ) (h : l = m + j) : lT z y l m = lw m j * lp z m j * lp y m j := by
  simp [lT, h]
theorem lT_zero (z y : ℝ) (l m : ℕ) (h : l < m) : lT z y l m = 0 := if_neg (by omega)

theorem lT_rec0 (z y : ℝ) (l : ℕ) : (l + 2) * lT z y (l + 2) 0 + (l + 1) * lT z y l 0 =
    (2 * l + 3) * (z * y * lT z y (l + 1) 0 + (1 - z ^ 2) * (1 - y ^ 2) * lT z y (l + 1) 1) := by
  rw [lT_eq z y (l + 2) 0 (l + 2) (by omega), lT_eq z y l 0 l (by omega),
    lT_eq z y (l + 1) 0 (l + 1) (by omega), lT_eq z y (l + 1) 1 l (by omega), lw_m 0]
  --> ⊢ (↑l + 2) * (lw 0 (l + 2) * lp z 0 (l + 2) * lp y 0 (l + 2)) + (↑l + 1) * (lw 0 l * lp z 0 l * lp y 0 l) = (2 * ↑l + 3) * (z * y * (lw 0 (l + 1) * lp z 0 (l + 1) * lp y 0 (l + 1)) + (1 - z ^ 2) * (1 - y ^ 2) * (lw 0 l / ((↑l + 2 * ↑0 + 1) * (↑l + 2 * ↑0 + 2)) * lp z 1 l * lp y 1 l))
  have B : ∀ z, (1 - z ^ 2) * lp z 1 l = (l + 2) * (z * lp z 0 (l + 1) - lp z 0 (l + 2)) := fun z => by
    --> ⊢ (1 - z ^ 2) * lp z 1 l = (↑l + 2) * (z * lp z 0 (l + 1) - lp z 0 (l + 2))
    obtain ⟨A, C⟩ := lp_AC z 0 l
    --> A : lp z (0 + 1) (l + 1) = z * lp z (0 + 1) l + (↑l + 2 * ↑0 + 2) * lp z 0 (l + 1)
    --> C : lp z (0 + 1) l = z * lp z (0 + 1) (l + 1) - (↑l + 2) * lp z 0 (l + 2)
    push_cast at *; /-> C : lp z 1 l = z * lp z 1 (l + 1) - (↑l + 2) * lp z 0 (l + 2);  A : lp z 1 (l + 1) = z * lp z 1 l + (↑l + 2 * 0 + 2) * lp z 0 (l + 1) -/ linear_combination C + z * A
  rw [show ∀ a b w c d : ℝ, (1 - a) * (1 - b) * (w * c * d) = w * ((1 - a) * c) * ((1 - b) * d) by intros; ring, B, B]
  --> ⊢ … = (2 * ↑l + 3) * (… + … * ((↑l + 2) * (z * lp z 0 (l + 1) - lp z 0 (l + 2))) * ((↑l + 2) * (y * lp y 0 (l + 1) - lp y 0 (l + 2))))
  simp only [lw_0, lp_R']; push_cast; field_simp; ring

theorem lT_rec (z y : ℝ) (l m : ℕ) : (l + 2) * lT z y (l + 2) (m + 1) + (l + 1) * lT z y l (m + 1) =
    (2 * l + 3) * (z * y * lT z y (l + 1) (m + 1) + lT z y (l + 1) m / 2 +
      (1 - z ^ 2) * (1 - y ^ 2) * lT z y (l + 1) (m + 2) / 2) := by
  obtain h | rfl | rfl | h : l + 1 < m ∨ m = l + 1 ∨ m = l ∨ m + 1 ≤ l := by omega
  · simp (disch := omega) only [lT_zero]; /-> ⊢ (↑l + 2) * 0 + (↑l + 1) * 0 = (2 * ↑l + 3) * (z * y * 0 + 0 / 2 + (1 - z ^ 2) * (1 - y ^ 2) * 0 / 2) -/ ring
  --> ⊢ (↑l + 2) * lT z y (l + 2) (l + 1 + 1) + (↑l + 1) * lT z y l (l + 1 + 1) = (2 * ↑l + 3) * (z * y * lT z y (l + 1) (l + 1 + 1) + lT z y (l + 1) (l + 1) / 2 + (1 - z ^ 2) * (1 - y ^ 2) * lT z y (l + 1) (l + 1 + 2) / 2)
  · rw [lT_eq z y (l + 2) _ 0 (by omega), lT_eq z y (l + 1) (l + 1) 0 (by omega)]
    --> ⊢ (↑l + 2) * (lw (l + 1 + 1) 0 * lp z (l + 1 + 1) 0 * lp y (l + 1 + 1) 0) + (↑l + 1) * lT z y l (l + 1 + 1) = (2 * ↑l + 3) * (z * y * lT z y (l + 1) (l + 1 + 1) + lw (l + 1) 0 * lp z (l + 1) 0 * lp y (l + 1) 0 / 2 + …)
    simp (disch := omega) only [lT_zero]
    --> ⊢ … + (↑l + 1) * 0 = (2 * ↑l + 3) * (z * y * 0 + … + (1 - z ^ 2) * (1 - y ^ 2) * 0 / 2)
    rw [lw_m (l + 1), lp_0 z (l + 1), lp_0 y (l + 1)]; push_cast; field_simp; /-> ⊢ 2 * ((↑l + 2) * lw (l + 1) 0 * (2 * (↑l + 1) + 1) ^ 2 * lp z (l + 1) 0 * lp y (l + 1) 0 + 0 * (↑l + 1) * (0 + 2 * (↑l + 1) + 1) * (0 + 2 * (↑l + 1) + 2)) = (0 + 2 * (↑l + 1) + 1) * (0 + 2 * (↑l + 1) + 2) * (↑l * 2 + 3) * (2 * 0 * z * y + … + 0 * (1 - z ^ 2) * (1 - y ^ 2)) -/ ring
  --> ⊢ (↑m + 2) * lT z y (m + 2) (m + 1) + (↑m + 1) * lT z y m (m + 1) = (2 * ↑m + 3) * (z * y * lT z y (m + 1) (m + 1) + lT z y (m + 1) m / 2 + (1 - z ^ 2) * (1 - y ^ 2) * lT z y (m + 1) (m + 2) / 2)
  · rw [lT_eq z y (m + 2) _ 1 (by omega), lT_eq z y (m + 1) (m + 1) 0 (by omega), lT_eq z y (m + 1) m 1 (by omega)]
    --> ⊢ (↑m + 2) * (lw (m + 1) 1 * lp z (m + 1) 1 * lp y (m + 1) 1) + (↑m + 1) * lT z y m (m + 1) = (2 * ↑m + 3) * (z * y * (lw (m + 1) 0 * lp z (m + 1) 0 * lp y (m + 1) 0) + lw m 1 * lp z m 1 * lp y m 1 / 2 + …)
    simp (disch := omega) only [lT_zero, lp_1, lp_0, lw_m, lw_j m 0]
    push_cast; field_simp; /-> ⊢ 2 * ((↑m + 2) * lw m 0 * (0 + 1) * (2 * (↑m + 1) + 1) ^ 2 * z * (↑m * 2 + 1) ^ 2 * lp z m 0 * y * lp y m 0 + 0 * (0 + ↑m * 2 + 1) * (1 + ↑m * 2 + 1) * (1 + ↑m * 2 + 2) * (↑m + 1)) * (0 + ↑m * 2 + 2) = (1 + ↑m * 2 + 1) * (1 + ↑m * 2 + 2) * (↑m * 2 + 3) * (lw m 0 * z * (↑m * 2 + 1) ^ 2 * lp z m 0 * y * lp y m 0 * (2 + (0 + 1) * (0 + ↑m * 2 + 2)) + 0 * (0 + ↑m * 2 + 1) * (0 + ↑m * 2 + 2) * (1 - z ^ 2) * (1 - y ^ 2)) -/ ring
  · obtain ⟨j, rfl⟩ := Nat.exists_eq_add_of_le h
    --> j : ℕ;  h : m + 1 ≤ m + 1 + j
    --> ⊢ (↑(m + 1 + j) + 2) * lT z y (m + 1 + j + 2) (m + 1) + (↑(m + 1 + j) + 1) * lT z y (m + 1 + j) (m + 1) = (2 * ↑(m + 1 + j) + 3) * (z * y * lT z y (m + 1 + j + 1) (m + 1) + lT z y (m + 1 + j + 1) m / 2 + (1 - z ^ 2) * (1 - y ^ 2) * lT z y (m + 1 + j + 1) (m + 2) / 2)
    rw [lT_eq z y (m + 1 + j + 2) _ (j + 2) (by omega), lT_eq z y (m + 1 + j) _ j (by omega),
      lT_eq z y _ (m + 1) (j + 1) (by omega), lT_eq z y _ m (j + 2) (by omega), lT_eq z y _ (m + 2) j (by omega)]
    --> ⊢ (↑(m + 1 + j) + 2) * (lw (m + 1) (j + 2) * lp z (m + 1) (j + 2) * lp y (m + 1) (j + 2)) + (↑(m + 1 + j) + 1) * (lw (m + 1) j * lp z (m + 1) j * lp y (m + 1) j) = (2 * ↑(m + 1 + j) + 3) * (z * y * (lw (m + 1) (j + 1) * lp z (m + 1) (j + 1) * lp y (m + 1) (j + 1)) + lw m (j + 2) * lp z m (j + 2) * lp y m (j + 2) / 2 + (1 - z ^ 2) * (1 - y ^ 2) * (lw (m + 2) j * lp z (m + 2) j * lp y (m + 2) j) / 2)
    have B : ∀ z, (1 - z ^ 2) * lp z (m + 2) j =
        (j + 2 * m + 4) * z * lp z (m + 1) (j + 1) - (j + 2) * lp z (m + 1) (j + 2) := fun z => by
      --> ⊢ (1 - z ^ 2) * lp z (m + 2) j = (↑j + 2 * ↑m + 4) * z * lp z (m + 1) (j + 1) - (↑j + 2) * lp z (m + 1) (j + 2)
      obtain ⟨A, C⟩ := lp_AC z (m + 1) j
      --> A : lp z (m + 1 + 1) (j + 1) = z * lp z (m + 1 + 1) j + (↑j + 2 * ↑(m + 1) + 2) * lp z (m + 1) (j + 1)
      --> C : lp z (m + 1 + 1) j = z * lp z (m + 1 + 1) (j + 1) - (↑j + 2) * lp z (m + 1) (j + 2)
      push_cast at *; /-> A : lp z (m + 1 + 1) (j + 1) = z * lp z (m + 1 + 1) j + (↑j + 2 * (↑m + 1) + 2) * lp z (m + 1) (j + 1) -/ linear_combination C + z * A
    have C : ∀ z, lp z m (j + 2) = (z * lp z (m + 1) (j + 1) - lp z (m + 1) j) / (j + 2) := fun z => by
      --> ⊢ lp z m (j + 2) = (z * lp z (m + 1) (j + 1) - lp z (m + 1) j) / (↑j + 2)
      rw [eq_div_iff (by positivity)]; /-> ⊢ lp z m (j + 2) * (↑j + 2) = z * lp z (m + 1) (j + 1) - lp z (m + 1) j -/ linear_combination (lp_AC z m j).2
    rw [show ∀ a b w c d : ℝ, (1 - a) * (1 - b) * (w * c * d) = w * ((1 - a) * c) * ((1 - b) * d) by intros; ring, B, B, C, C]
    --> ⊢ … = (2 * ↑(m + 1 + j) + 3) * (… + lw m (j + 2) * ((z * lp z (m + 1) (j + 1) - lp z (m + 1) j) / (↑j + 2)) * ((y * lp y (m + 1) (j + 1) - lp y (m + 1) j) / (↑j + 2)) / 2 + lw (m + 2) j * ((↑j + 2 * ↑m + 4) * z * lp z (m + 1) (j + 1) - (↑j + 2) * lp z (m + 1) (j + 2)) * ((↑j + 2 * ↑m + 4) * y * lp y (m + 1) (j + 1) - (↑j + 2) * lp y (m + 1) (j + 2)) / 2)
    simp only [lp_R', lw_m, lw_j]; push_cast; field_simp; ring

theorem lp_add (z y : ℝ) (c : ℕ → ℝ) (h0 : c 0 = 1)
    (hc : ∀ m, c (m + 2) = 2 * c 1 * c (m + 1) - (1 - z ^ 2) * (1 - y ^ 2) * c m) (n l : ℕ) (hl : l ≤ n) :
    lp (z * y + c 1) 0 l = lT z y l 0 + ∑ m ∈ range n, 2 * lT z y l (m + 1) * c (m + 1) := by
  induction l using Nat.twoStepInduction with
  --> hl : 0 ≤ n  ⊢ lp (z * y + c 1) 0 0 = lT z y 0 0 + ∑ m ∈ range n, 2 * lT z y 0 (m + 1) * c (m + 1)
  | zero => simp [lT, lw_0, lp_00]
  | one =>
    --> hl : 1 ≤ n  ⊢ lp (z * y + c 1) 0 1 = lT z y 1 0 + ∑ m ∈ range n, 2 * lT z y 1 (m + 1) * c (m + 1)
    obtain ⟨n, rfl⟩ := Nat.exists_eq_add_of_le' hl
    --> hl : 1 ≤ n + 1
    --> ⊢ lp (z * y + c 1) 0 1 = lT z y 1 0 + ∑ m ∈ range (n + 1), 2 * lT z y 1 (m + 1) * c (m + 1)
    rw [sum_range_succ']; /-> ⊢ lp (z * y + c 1) 0 1 = lT z y 1 0 + (∑ k ∈ range n, 2 * lT z y 1 (k + 1 + 1) * c (k + 1 + 1) + 2 * lT z y 1 (0 + 1) * c (0 + 1)) -/ simp [lT, lw_0, lp_00, lp_1, lp_0, lw_m]
  | more l i0 i1 =>
    --> i0 : l ≤ n → lp (z * y + c 1) 0 l = lT z y l 0 + ∑ m ∈ range n, 2 * lT z y l (m + 1) * c (m + 1)
    --> i1 : l + 1 ≤ n → lp (z * y + c 1) 0 (l + 1) = lT z y (l + 1) 0 + ∑ m ∈ range n, 2 * lT z y (l + 1) (m + 1) * c (m + 1)
    --> hl : l + 2 ≤ n
    --> ⊢ lp (z * y + c 1) 0 (l + 2) = lT z y (l + 2) 0 + ∑ m ∈ range n, 2 * lT z y (l + 2) (m + 1) * c (m + 1)
    have key : ∀ n, (l + 2) * (lT z y (l + 2) 0 + ∑ m ∈ range n, 2 * lT z y (l + 2) (m + 1) * c (m + 1)) +
        (l + 1) * (lT z y l 0 + ∑ m ∈ range n, 2 * lT z y l (m + 1) * c (m + 1)) =
        (2 * l + 3) * ((z * y + c 1) * (lT z y (l + 1) 0 + ∑ m ∈ range n, 2 * lT z y (l + 1) (m + 1) * c (m + 1))
          - lT z y (l + 1) n * c (n + 1) + (1 - z ^ 2) * (1 - y ^ 2) * lT z y (l + 1) (n + 1) * c n) := by
      intro n
      --> i0 : l ≤ n✝ → lp (z * y + c 1) 0 l = lT z y l 0 + ∑ m ∈ range n✝, 2 * lT z y l (m + 1) * c (m + 1)
      --> i1 : l + 1 ≤ n✝ → lp (z * y + c 1) 0 (l + 1) = lT z y (l + 1) 0 + ∑ m ∈ range n✝, …;  hl : l + 2 ≤ n✝
      induction n with
      --> i0 : l ≤ n → lp (z * y + c 1) 0 l = lT z y l 0 + ∑ m ∈ range n, 2 * lT z y l (m + 1) * c (m + 1)
      --> i1 : l + 1 ≤ n → lp (z * y + c 1) 0 (l + 1) = lT z y (l + 1) 0 + ∑ m ∈ range n, …;  hl : l + 2 ≤ n
      --> ⊢ (↑l + 2) * (lT z y (l + 2) 0 + ∑ m ∈ range 0, …) + (↑l + 1) * (lT z y l 0 + ∑ m ∈ range 0, 2 * lT z y l (m + 1) * c (m + 1)) = (2 * ↑l + 3) * ((z * y + c 1) * (lT z y (l + 1) 0 + ∑ m ∈ range 0, …) - lT z y (l + 1) 0 * c (0 + 1) + (1 - z ^ 2) * (1 - y ^ 2) * lT z y (l + 1) (0 + 1) * c 0)
      | zero => simp only [sum_range_zero, h0, zero_add]; /-> ⊢ (↑l + 2) * (lT z y (l + 2) 0 + 0) + (↑l + 1) * (lT z y l 0 + 0) = (2 * ↑l + 3) * ((z * y + c 1) * (lT z y (l + 1) 0 + 0) - lT z y (l + 1) 0 * c 1 + (1 - z ^ 2) * (1 - y ^ 2) * lT z y (l + 1) 1 * 1) -/ linear_combination lT_rec0 z y l
      | succ n ih =>
        --> ih : (↑l + 2) * (lT z y (l + 2) 0 + ∑ m ∈ range n, 2 * lT z y (l + 2) (m + 1) * c (m + 1)) + (↑l + 1) * (lT z y l 0 + ∑ m ∈ range n, 2 * lT z y l (m + 1) * c (m + 1)) = (2 * ↑l + 3) * ((z * y + c 1) * (lT z y (l + 1) 0 + ∑ m ∈ range n, 2 * lT z y (l + 1) (m + 1) * c (m + 1)) - lT z y (l + 1) n * c (n + 1) + (1 - z ^ 2) * (1 - y ^ 2) * lT z y (l + 1) (n + 1) * c n)
        --> ⊢ (↑l + 2) * (lT z y (l + 2) 0 + ∑ m ∈ range (n + 1), …) + (↑l + 1) * (lT z y l 0 + ∑ m ∈ range (n + 1), 2 * lT z y l (m + 1) * c (m + 1)) = (2 * ↑l + 3) * ((z * y + c 1) * (lT z y (l + 1) 0 + ∑ m ∈ range (n + 1), …) - lT z y (l + 1) (n + 1) * c (n + 1 + 1) + (1 - z ^ 2) * (1 - y ^ 2) * lT z y (l + 1) (n + 1 + 1) * c (n + 1))
        simp only [sum_range_succ]; rw [hc n]
        --> ⊢ (↑l + 2) * (lT z y (l + 2) 0 + (∑ m ∈ range n, … + 2 * lT z y (l + 2) (n + 1) * c (n + 1))) + (↑l + 1) * (lT z y l 0 + (∑ m ∈ range n, 2 * lT z y l (m + 1) * c (m + 1) + 2 * lT z y l (n + 1) * c (n + 1))) = (2 * ↑l + 3) * ((z * y + c 1) * (lT z y (l + 1) 0 + (∑ m ∈ range n, … + 2 * lT z y (l + 1) (n + 1) * c (n + 1))) - lT z y (l + 1) (n + 1) * (2 * c 1 * c (n + 1) - (1 - z ^ 2) * (1 - y ^ 2) * c n) + …)
        linear_combination ih + 2 * c (n + 1) * lT_rec z y l n
    have := key n
    --> this : (↑l + 2) * (lT z y (l + 2) 0 + ∑ m ∈ range n, 2 * lT z y (l + 2) (m + 1) * c (m + 1)) + (↑l + 1) * (lT z y l 0 + ∑ m ∈ range n, 2 * lT z y l (m + 1) * c (m + 1)) = (2 * ↑l + 3) * ((z * y + c 1) * (lT z y (l + 1) 0 + ∑ m ∈ range n, 2 * lT z y (l + 1) (m + 1) * c (m + 1)) - lT z y (l + 1) n * c (n + 1) + (1 - z ^ 2) * (1 - y ^ 2) * lT z y (l + 1) (n + 1) * c n)
    rw [← i0 (by omega), ← i1 (by omega), lT_zero z y (l + 1) n (by omega), lT_zero z y (l + 1) (n + 1) (by omega)] at this
    --> this : … + (↑l + 1) * lp (z * y + c 1) 0 l = (2 * ↑l + 3) * ((z * y + c 1) * lp (z * y + c 1) 0 (l + 1) - 0 * c (n + 1) + (1 - z ^ 2) * (1 - y ^ 2) * 0 * c n)
    apply mul_left_cancel₀ (show (l + 2 : ℝ) ≠ 0 by positivity)
    --> ⊢ (↑l + 2) * lp (z * y + c 1) 0 (l + 2) = (↑l + 2) * (lT z y (l + 2) 0 + …)
    rw [lp_R]; push_cast; /-> ⊢ (2 * ↑l + 2 * 0 + 3) * (z * y + c 1) * lp (z * y + c 1) 0 (l + 1) - (↑l + 2 * 0 + 1) * lp (z * y + c 1) 0 l = … -/ linear_combination -this

def Zk (l : ℕ) (x y : Space) : ℝ := ∑ k ∈ range (2 * l + 1), Y l k x * Y l k y

theorem sum_Icc_symm (l : ℕ) (F : ℤ → ℝ) :
    ∑ m ∈ Icc (-l : ℤ) l, F m = F 0 + ∑ m ∈ range l, (F (m + 1 : ℕ) + F (-(m + 1 : ℕ))) := by
  induction l with
  --> ⊢ ∑ m ∈ Icc (-↑0) ↑0, F m = F 0 + ∑ m ∈ range 0, (F ↑(m + 1) + F (-↑(m + 1)))
  | zero => simp
  | succ l ih =>
    --> ih : ∑ m ∈ Icc (-↑l) ↑l, F m = F 0 + ∑ m ∈ range l, (F ↑(m + 1) + F (-↑(m + 1)))
    --> ⊢ ∑ m ∈ Icc (-↑(l + 1)) ↑(l + 1), F m = F 0 + ∑ m ∈ range (l + 1), (F ↑(m + 1) + F (-↑(m + 1)))
    rw [show Icc (-(l + 1 : ℕ) : ℤ) (l + 1 : ℕ) = insert ((l + 1 : ℕ) : ℤ) (insert (-(l + 1 : ℕ) : ℤ) (Icc (-l : ℤ) l)) by
      ext; simp only [mem_insert, mem_Icc]; omega, sum_insert (by simp only [mem_insert, mem_Icc]; /-> ⊢ ¬(↑(l + 1) = -↑(l + 1) ∨ -↑l ≤ ↑(l + 1) ∧ ↑(l + 1) ≤ ↑l) -/ omega),
      sum_insert (by simp only [mem_Icc]; omega), ih, sum_range_succ]
    --> ⊢ F ↑(l + 1) + (F (-↑(l + 1)) + (F 0 + ∑ m ∈ range l, (F ↑(m + 1) + F (-↑(m + 1))))) = F 0 + (∑ x ∈ range l, (F ↑(x + 1) + F (-↑(x + 1))) + (F ↑(l + 1) + F (-↑(l + 1))))
    ring

def dot3 (x y : Space) : ℝ := x 2 * y 2 + (x 0 * y 0 + x 1 * y 1)

theorem Zk_eq (l : ℕ) {x y : Space} (hx : ‖x‖ = 1) (hy : ‖y‖ = 1) :
    Zk l x y = (2 * l + 1) / (4 * π) * lp (dot3 x y) 0 l := by
  set u : ℂ := x 0 + x 1 * Complex.I with hu
  set v : ℂ := y 0 + y 1 * Complex.I with hv
  have h1 : 1 - x 2 ^ 2 = u.re ^ 2 + u.im ^ 2 := by
    have := EuclideanSpace.real_norm_sq_eq x; simp [hx, Fin.sum_univ_three] at this; simp [u]; /-> this : 1 = x.ofLp 0 ^ 2 + x.ofLp 1 ^ 2 + x.ofLp 2 ^ 2  ⊢ 1 - x.ofLp 2 ^ 2 = x.ofLp 0 ^ 2 + x.ofLp 1 ^ 2 -/ linarith
  have h2 : 1 - y 2 ^ 2 = v.re ^ 2 + v.im ^ 2 := by
    have := EuclideanSpace.real_norm_sq_eq y; simp [hy, Fin.sum_univ_three] at this; simp [v]; /-> this : 1 = y.ofLp 0 ^ 2 + y.ofLp 1 ^ 2 + y.ofLp 2 ^ 2  ⊢ 1 - y.ofLp 2 ^ 2 = y.ofLp 0 ^ 2 + y.ofLp 1 ^ 2 -/ linarith
  have := lp_add (x 2) (y 2) (fun m => (u ^ m).re * (v ^ m).re + (u ^ m).im * (v ^ m).im) (by simp)
    (fun m => by rw [h1, h2]; simp only [pow_one, pow_succ u (m + 1), pow_succ v (m + 1), pow_succ u m, pow_succ v m, Complex.mul_re, Complex.mul_im]; ring) l l le_rfl
  --> this : lp (x.ofLp 2 * y.ofLp 2 + ((u ^ 1).re * (v ^ 1).re + (u ^ 1).im * (v ^ 1).im)) 0 l = lT (x.ofLp 2) (y.ofLp 2) l 0 + ∑ m ∈ range l, 2 * lT (x.ofLp 2) (y.ofLp 2) l (m + 1) * ((u ^ (m + 1)).re * (v ^ (m + 1)).re + (u ^ (m + 1)).im * (v ^ (m + 1)).im)
  rw [show dot3 x y = x 2 * y 2 + ((u ^ 1).re * (v ^ 1).re + (u ^ 1).im * (v ^ 1).im) by simp [u, v, dot3], this]
  --> ⊢ Zk l x y = (2 * ↑l + 1) / (4 * π) * (lT (x.ofLp 2) (y.ofLp 2) l 0 + ∑ m ∈ range l, 2 * lT (x.ofLp 2) (y.ofLp 2) l (m + 1) * ((u ^ (m + 1)).re * (v ^ (m + 1)).re + (u ^ (m + 1)).im * (v ^ (m + 1)).im))
  unfold Zk Y
  --> ⊢ ∑ k ∈ range (2 * l + 1), solidHarmonic l (↑k - ↑l) x * solidHarmonic l (↑k - ↑l) y = …
  rw [← sum_Icc_range l fun m => solidHarmonic l m x * solidHarmonic l m y, sum_Icc_symm, mul_add, mul_sum]
  --> ⊢ solidHarmonic l 0 x * solidHarmonic l 0 y + ∑ m ∈ range l, (solidHarmonic l (↑(m + 1)) x * solidHarmonic l (↑(m + 1)) y + solidHarmonic l (-↑(m + 1)) x * solidHarmonic l (-↑(m + 1)) y) = (2 * ↑l + 1) / (4 * π) * lT (x.ofLp 2) (y.ofLp 2) l 0 + ∑ i ∈ range l, (2 * ↑l + 1) / (4 * π) * (2 * lT (x.ofLp 2) (y.ofLp 2) l (i + 1) * ((u ^ (i + 1)).re * (v ^ (i + 1)).re + (u ^ (i + 1)).im * (v ^ (i + 1)).im))
  have sq : ∀ w a b : ℝ, 0 ≤ w → √w * a * (√w * b) = w * (a * b) := fun w a b h => by
    --> w a b : ℝ;  h : 0 ≤ w  ⊢ √w * a * (√w * b) = w * (a * b)
    linear_combination a * b * mul_self_sqrt h
  congr 1
  --> ⊢ solidHarmonic l 0 x * solidHarmonic l 0 y = (2 * ↑l + 1) / (4 * π) * lT (x.ofLp 2) (y.ofLp 2) l 0
  · simp only [solidHarmonic]; rw [sq _ _ _ (by positivity)]
    simp [hx, hy, lT, lw_0, lp]; left; /-> ⊢ (2 * ↑l + 1) * ↑l.factorial / (4 * π * ↑l.factorial) = (2 * ↑l + 1) / (4 * π) -/ field_simp
  --> ⊢ ∑ m ∈ range l, (solidHarmonic l (↑(m + 1)) x * solidHarmonic l (↑(m + 1)) y + solidHarmonic l (-↑(m + 1)) x * solidHarmonic l (-↑(m + 1)) y) = ∑ i ∈ range l, (2 * ↑l + 1) / (4 * π) * (2 * lT (x.ofLp 2) (y.ofLp 2) l (i + 1) * ((u ^ (i + 1)).re * (v ^ (i + 1)).re + (u ^ (i + 1)).im * (v ^ (i + 1)).im))
  · refine sum_congr rfl fun m hm => ?_
    --> m : ℕ;  hm : m ∈ range l
    --> ⊢ … + … = (2 * ↑l + 1) / (4 * π) * (2 * lT (x.ofLp 2) (y.ofLp 2) l (m + 1) * ((u ^ (m + 1)).re * (v ^ (m + 1)).re + (u ^ (m + 1)).im * (v ^ (m + 1)).im))
    have hm : m + 1 ≤ l := mem_range.1 hm
    simp only [solidHarmonic]; rw [sq _ _ _ (by positivity), sq _ _ _ (by positivity)]
    rw [if_neg (by omega), if_pos (by omega), if_neg (by omega), if_neg (by omega), lT, if_pos hm, lw,
      show l - (m + 1) + 2 * (m + 1) = l + (m + 1) by omega]
    simp only [Int.natAbs_neg, Int.natAbs_natCast, hx, hy, one_pow, lp, ← hu, ← hv, one_mul, neg_mul, Complex.neg_re, Complex.I_mul_re]
    field_simp; /-> ⊢ legendreFactor (m + 1) (x.ofLp 2) 1 (l - (m + 1)) * legendreFactor (m + 1) (y.ofLp 2) 1 (l - (m + 1)) * … * 4 = 2 ^ 2 * legendreFactor (m + 1) (x.ofLp 2) 1 (l - (m + 1)) * legendreFactor (m + 1) (y.ofLp 2) 1 (l - (m + 1)) * ((u ^ (m + 1)).re * (v ^ (m + 1)).re + (u ^ (m + 1)).im * (v ^ (m + 1)).im) -/ ring

theorem Zk_comm (l : ℕ) (x y : Space) : Zk l x y = Zk l y x := by simp only [Zk, mul_comm]

@[fun_prop] theorem continuous_lp (m j : ℕ) : Continuous fun z => lp z m j := by
  induction j using Nat.twoStepInduction with
  --> ⊢ Continuous fun z => lp z m 0
  | zero => simp only [lp, legendreFactor]; /-> ⊢ Continuous fun z => ∏ i ∈ range m, (2 * ↑i + 1) -/ fun_prop
  --> ⊢ Continuous fun z => lp z m 1
  | one => simp only [lp, legendreFactor]; /-> ⊢ Continuous fun z => (2 * ↑m + 1) * z * ∏ i ∈ range m, (2 * ↑i + 1) -/ fun_prop
  --> a : Continuous fun z => lp z m j;  b : Continuous fun z => lp z m (j + 1)
  --> ⊢ Continuous fun z => lp z m (j + 2)
  | more j a b => simp only [lp_R']; /-> ⊢ Continuous fun z => ((2 * ↑j + 2 * ↑m + 3) * z * lp z m (j + 1) - (↑j + 2 * ↑m + 1) * lp z m j) / (↑j + 2) -/ exact (((continuous_const.mul continuous_id).mul b).sub (continuous_const.mul a)).div_const _

theorem sph_sum {ι : Type*} (s : Finset ι) (f : ι → Space → ℝ) (h : ∀ i, Continuous (f i)) :
    ∫ ω, ∑ i ∈ s, f i ω ∂solidAngle = ∑ i ∈ s, ∫ ω, f i ω ∂solidAngle :=
  integral_finsetSum _ fun i _ => integrable_solidAngle (h i)

theorem Zk_repr (b : ℕ) {c k : ℕ} (hk : k < 2 * c + 1) (x : Space) :
    ∫ y, Zk b x y * Y c k y ∂solidAngle = if b = c then Y c k x else 0 := by
  simp only [Zk, sum_mul, mul_assoc]
  --> ⊢ ∫ (y : Space), ∑ x_1 ∈ range (2 * b + 1), Y b x_1 x * (Y b x_1 y * Y c k y) ∂solidAngle = if b = c then Y c k x else 0
  rw [sph_sum _ _ (by fun_prop)]
  --> ⊢ ∑ i ∈ range (2 * b + 1), ∫ (ω : Space), Y b i x * (Y b i ω * Y c k ω) ∂solidAngle = if b = c then Y c k x else 0
  simp only [integral_const_mul]
  --> ⊢ ∑ x_1 ∈ range (2 * b + 1), Y b x_1 x * ∫ (a : Space), Y b x_1 a * Y c k a ∂solidAngle = if b = c then Y c k x else 0
  rw [sum_congr rfl fun i hi => by rw [Y_orth (mem_range.1 hi) hk]]
  --> ⊢ (∑ i ∈ range (2 * b + 1), Y b i x * if b = c ∧ i = k then 1 else 0) = if b = c then Y c k x else 0
  by_cases h : b = c
  --> h : b = c
  · subst h; /-> hk : k < 2 * b + 1  ⊢ (∑ i ∈ range (2 * b + 1), Y b i x * if b = b ∧ i = k then 1 else 0) = if b = b then Y b k x else 0 -/ simp only [true_and, mul_ite, mul_one, mul_zero, sum_ite_eq', mem_range, hk]
  --> h : ¬b = c
  · simp [h]

theorem lp_three (z : ℝ) (b : ℕ) : (2 * b + 1) * z * lp z 0 b = (b + 1) * lp z 0 (b + 1) + b * lp z 0 (b - 1) := by
  cases b with
  --> ⊢ (2 * ↑0 + 1) * z * lp z 0 0 = (↑0 + 1) * lp z 0 (0 + 1) + ↑0 * lp z 0 (0 - 1)
  | zero => simp [lp_1]
  --> ⊢ (2 * ↑(b + 1) + 1) * z * lp z 0 (b + 1) = (↑(b + 1) + 1) * lp z 0 (b + 1 + 1) + ↑(b + 1) * lp z 0 (b + 1 - 1)
  | succ b => have := lp_R z 0 b; push_cast at *; /-> this : (↑b + 2) * lp z 0 (b + 2) = (2 * ↑b + 2 * 0 + 3) * z * lp z 0 (b + 1) - (↑b + 2 * 0 + 1) * lp z 0 b  ⊢ (2 * (↑b + 1) + 1) * z * lp z 0 (b + 1) = (↑b + 1 + 1) * lp z 0 (b + 1 + 1) + (↑b + 1) * lp z 0 b -/ linear_combination -this

theorem wig_spec {c k : ℕ} (hk : k < 2 * c + 1) {x : Space} (hx : ‖x‖ = 1) (a b : ℕ) (h : a + b ≤ 63) :
    ∫ y, lp (dot3 x y) 0 a * lp (dot3 x y) 0 b * Y c k y ∂solidAngle = 4 * π * wig a b c * Y c k x := by
  induction a using Nat.strong_induction_on generalizing b with
  | _ a ih =>
  --> ih : ∀ m < a, ∀ (b : ℕ), m + b ≤ 63 → ∫ (y : Space), lp (dot3 x y) 0 m * lp (dot3 x y) 0 b * Y c k y ∂solidAngle = 4 * π * wig m b c * Y c k x
  cases a with
  | zero =>
    --> ih : ∀ m < 0, ∀ (b : ℕ), m + b ≤ 63 → ∫ (y : Space), lp (dot3 x y) 0 m * lp (dot3 x y) 0 b * Y c k y ∂solidAngle = 4 * π * wig m b c * Y c k x
    --> h : 0 + b ≤ 63
    --> ⊢ ∫ (y : Space), lp (dot3 x y) 0 0 * lp (dot3 x y) 0 b * Y c k y ∂solidAngle = 4 * π * wig 0 b c * Y c k x
    rw [solidAngle_congr (g := fun y => 4 * π / (2 * b + 1) * (Zk b x y * Y c k y))
      (fun y hy => by rw [Zk_eq b hx hy, lp_00]; field_simp), integral_const_mul, Zk_repr b hk, wig, if_pos (rfl : 0 = 0)]
    --> ⊢ (4 * π / (2 * ↑b + 1) * if b = c then Y c k x else 0) = (4 * π * if b = c then 1 / (2 * ↑c + 1) else 0) * Y c k x
    split_ifs with h
    --> h : b = c  ⊢ 4 * π / (2 * ↑b + 1) * Y c k x = 4 * π * (1 / (2 * ↑c + 1)) * Y c k x
    · rw [h]; /-> ⊢ 4 * π / (2 * ↑c + 1) * Y c k x = 4 * π * (1 / (2 * ↑c + 1)) * Y c k x -/ ring
    --> h : ¬b = c  ⊢ 4 * π / (2 * ↑b + 1) * 0 = 4 * π * 0 * Y c k x
    · ring
  | succ a =>
    --> ih : ∀ m < a + 1, …;  h : a + 1 + b ≤ 63
    --> ⊢ ∫ (y : Space), lp (dot3 x y) 0 (a + 1) * lp (dot3 x y) 0 b * Y c k y ∂solidAngle = 4 * π * wig (a + 1) b c * Y c k x
    have I : ∀ (w : ℝ) a b, Integrable (fun y => w * (lp (dot3 x y) 0 a * lp (dot3 x y) 0 b * Y c k y)) solidAngle :=
      fun w a b => integrable_solidAngle (by unfold dot3; /-> ih : ∀ m < a✝ + 1, …;  h : a✝ + 1 + b✝ ≤ 63;  w : ℝ  ⊢ Continuous fun y => w * (lp (x.ofLp 2 * y.ofLp 2 + (x.ofLp 0 * y.ofLp 0 + x.ofLp 1 * y.ofLp 1)) 0 a * lp (x.ofLp 2 * y.ofLp 2 + (x.ofLp 0 * y.ofLp 0 + x.ofLp 1 * y.ofLp 1)) 0 b * Y c k y) -/ fun_prop)
    rw [solidAngle_congr (g := fun y => (2 * a + 1) * (b + 1) / (2 * b + 1) / (a + 1) * (lp (dot3 x y) 0 a * lp (dot3 x y) 0 (b + 1) * Y c k y)
      + (2 * a + 1) * b / (2 * b + 1) / (a + 1) * (lp (dot3 x y) 0 a * lp (dot3 x y) 0 (b - 1) * Y c k y)
      - a / (a + 1) * (lp (dot3 x y) 0 (a - 1) * lp (dot3 x y) 0 b * Y c k y))]
    --> ⊢ ∫ (ω : Space), (2 * ↑a + 1) * (↑b + 1) / (2 * ↑b + 1) / (↑a + 1) * (lp (dot3 x ω) 0 a * lp (dot3 x ω) 0 (b + 1) * Y c k ω) + (2 * ↑a + 1) * ↑b / (2 * ↑b + 1) / (↑a + 1) * (lp (dot3 x ω) 0 a * lp (dot3 x ω) 0 (b - 1) * Y c k ω) - ↑a / (↑a + 1) * (lp (dot3 x ω) 0 (a - 1) * lp (dot3 x ω) 0 b * Y c k ω) ∂solidAngle = 4 * π * wig (a + 1) b c * Y c k x
    · rw [integral_sub (by exact (I _ _ _).add (I _ _ _)) (I _ _ _), integral_add (I _ _ _) (I _ _ _)]
      --> ⊢ ∫ (a_1 : Space), … * (lp (dot3 x a_1) 0 a * lp (dot3 x a_1) 0 (b + 1) * Y c k a_1) ∂solidAngle + ∫ (a_1 : Space), … * (lp (dot3 x a_1) 0 a * lp (dot3 x a_1) 0 (b - 1) * Y c k a_1) ∂solidAngle - ∫ (a_1 : Space), ↑a / (↑a + 1) * (lp (dot3 x a_1) 0 (a - 1) * lp (dot3 x a_1) 0 b * Y c k a_1) ∂solidAngle = 4 * π * wig (a + 1) b c * Y c k x
      simp only [integral_const_mul]
      --> ⊢ … * ∫ (a_1 : Space), … * Y c k a_1 ∂solidAngle + … * ∫ (a_1 : Space), … * Y c k a_1 ∂solidAngle - ↑a / (↑a + 1) * ∫ (a_1 : Space), … * Y c k a_1 ∂solidAngle = 4 * π * wig (a + 1) b c * Y c k x
      rw [ih a (by omega) _ (by omega), ih a (by omega) _ (by omega), ih (a - 1) (by omega) _ (by omega),
        wig.eq_def (a + 1), if_neg (by omega), if_neg (by omega), show a + 1 - 2 = a - 1 by omega]
      --> ⊢ … * (4 * π * wig a (b + 1) c * Y c k x) + … * (4 * π * wig a (b - 1) c * Y c k x) - ↑a / (↑a + 1) * (4 * π * wig (a - 1) b c * Y c k x) = 4 * π * (((2 * ↑(a + 1) - 1) * ((↑b + 1) * wig (a + 1 - 1) (b + 1) c + ↑b * wig (a + 1 - 1) (b - 1) c) / (2 * ↑b + 1) - (↑(a + 1) - 1) * wig (a - 1) b c) / ↑(a + 1)) * Y c k x
      push_cast; field_simp; /-> ⊢ Y c k x * ((2 * ↑a + 1) * ((↑b + 1) * wig a (b + 1) c + ↑b * wig a (b - 1) c) - ↑a * (2 * ↑b + 1) * wig (a - 1) b c) = Y c k x * (((↑b + 1) * wig a (b + 1) c + ↑b * wig a (b - 1) c) * (2 * (↑a + 1) - 1) - (2 * ↑b + 1) * wig (a - 1) b c * (↑a + 1 - 1)) -/ ring
    --> ⊢ ∀ (ω : Space), ‖ω‖ = 1 → lp (dot3 x ω) 0 (a + 1) * lp (dot3 x ω) 0 b * Y c k ω = (2 * ↑a + 1) * (↑b + 1) / (2 * ↑b + 1) / (↑a + 1) * (lp (dot3 x ω) 0 a * lp (dot3 x ω) 0 (b + 1) * Y c k ω) + (2 * ↑a + 1) * ↑b / (2 * ↑b + 1) / (↑a + 1) * (lp (dot3 x ω) 0 a * lp (dot3 x ω) 0 (b - 1) * Y c k ω) - ↑a / (↑a + 1) * (lp (dot3 x ω) 0 (a - 1) * lp (dot3 x ω) 0 b * Y c k ω)
    · intro y _
      --> y : Space;  a✝ : ‖y‖ = 1
      --> ⊢ lp (dot3 x y) 0 (a + 1) * lp (dot3 x y) 0 b * Y c k y = … * (lp (dot3 x y) 0 a * lp (dot3 x y) 0 (b + 1) * Y c k y) + … * (lp (dot3 x y) 0 a * lp (dot3 x y) 0 (b - 1) * Y c k y) - ↑a / (↑a + 1) * (lp (dot3 x y) 0 (a - 1) * lp (dot3 x y) 0 b * Y c k y)
      field_simp
      --> ⊢ … * (2 * ↑b + 1) * (↑a + 1) = Y c k y * ((2 * ↑a + 1) * lp (dot3 x y) 0 a * ((↑b + 1) * lp (dot3 x y) 0 (b + 1) + ↑b * lp (dot3 x y) 0 (b - 1)) - lp (dot3 x y) 0 b * ↑a * (2 * ↑b + 1) * lp (dot3 x y) 0 (a - 1))
      linear_combination (Y c k y * (2 * a + 1) * lp (dot3 x y) 0 a) * lp_three (dot3 x y) b -
        (Y c k y * (2 * b + 1) * lp (dot3 x y) 0 b) * lp_three (dot3 x y) a

def G3 (a i b j c k : ℕ) : ℝ := ∫ ω, Y a i ω * Y b j ω * Y c k ω ∂solidAngle

theorem sum_rule {a b c k : ℕ} (ha : a < 32) (hb : b < 32) (hk : k < 2 * c + 1) {x : Space} (hx : ‖x‖ = 1) :
    ∑ i ∈ range (2 * a + 1), ∑ j ∈ range (2 * b + 1), G3 a i b j c k * (Y a i x * Y b j x) = gaunt a b c * Y c k x := by
  have : ∫ y, Zk a x y * Zk b x y * Y c k y ∂solidAngle = gaunt a b c * Y c k x := by
    rw [solidAngle_congr (g := fun y => (2 * a + 1) / (4 * π) * ((2 * b + 1) / (4 * π)) * (lp (dot3 x y) 0 a * lp (dot3 x y) 0 b * Y c k y))
      (fun y hy => by rw [Zk_eq b hx hy, Zk_eq a hx hy]; ring), integral_const_mul, wig_spec hk hx a b (by omega), gaunt]
    --> ⊢ (2 * ↑a + 1) / (4 * π) * ((2 * ↑b + 1) / (4 * π)) * (4 * π * wig a b c * Y c k x) = (2 * ↑a + 1) * (2 * ↑b + 1) / (4 * π) * wig a b c * Y c k x
    field_simp
  rw [← this]
  --> ⊢ … = ∫ (y : Space), Zk a x y * Zk b x y * Y c k y ∂solidAngle
  simp only [Zk, sum_mul_sum]; simp only [sum_mul]
  --> ⊢ … = ∫ (y : Space), ∑ x_1 ∈ range (2 * a + 1), ∑ i ∈ range (2 * b + 1), Y a x_1 x * Y a x_1 y * (Y b i x * Y b i y) * Y c k y ∂solidAngle
  rw [sph_sum _ _ (by fun_prop)]
  --> ⊢ … = ∑ i ∈ range (2 * a + 1), ∫ (ω : Space), ∑ i_1 ∈ range (2 * b + 1), Y a i x * Y a i ω * (Y b i_1 x * Y b i_1 ω) * Y c k ω ∂solidAngle
  refine sum_congr rfl fun i _ => ?_
  --> i : ℕ;  x✝ : i ∈ range (2 * a + 1)
  --> ⊢ ∑ j ∈ range (2 * b + 1), G3 a i b j c k * (Y a i x * Y b j x) = ∫ (ω : Space), ∑ i_1 ∈ range (2 * b + 1), Y a i x * Y a i ω * (Y b i_1 x * Y b i_1 ω) * Y c k ω ∂solidAngle
  rw [sph_sum _ _ (by fun_prop)]
  --> ⊢ … = ∑ i_1 ∈ range (2 * b + 1), ∫ (ω : Space), … ∂solidAngle
  refine sum_congr rfl fun j _ => ?_
  --> j : ℕ;  x✝ : j ∈ range (2 * b + 1)
  --> ⊢ … = ∫ (ω : Space), Y a i x * Y a i ω * (Y b j x * Y b j ω) * Y c k ω ∂solidAngle
  rw [G3, ← integral_mul_const]; congr 1; ext; /-> ⊢ Y a i x✝ * Y b j x✝ * Y c k x✝ * (Y a i x * Y b j x) = Y a i x * Y a i x✝ * (Y b j x * Y b j x✝) * Y c k x✝ -/ ring

theorem G3_orth {a b c k c' k' : ℕ} (ha : a < 32) (hb : b < 32) (hk : k < 2 * c + 1) (hk' : k' < 2 * c' + 1) :
    ∑ i ∈ range (2 * a + 1), ∑ j ∈ range (2 * b + 1), G3 a i b j c k * G3 a i b j c' k' =
      if c = c' ∧ k = k' then gaunt a b c else 0 := by
  have : ∫ x, (∑ i ∈ range (2 * a + 1), ∑ j ∈ range (2 * b + 1), G3 a i b j c k * (Y a i x * Y b j x)) * Y c' k' x ∂solidAngle
      = ∫ x, gaunt a b c * (Y c k x * Y c' k' x) ∂solidAngle :=
    solidAngle_congr fun x hx => by rw [sum_rule ha hb hk hx, mul_assoc]
  rw [integral_const_mul, Y_orth hk hk', mul_ite, mul_one, mul_zero] at this
  --> this : … = if c = c' ∧ k = k' then gaunt a b c else 0
  rw [← this]; simp only [sum_mul]
  --> ⊢ … = ∫ (x : Space), ∑ x_1 ∈ range (2 * a + 1), ∑ i ∈ range (2 * b + 1), G3 a x_1 b i c k * (Y a x_1 x * Y b i x) * Y c' k' x ∂solidAngle
  rw [sph_sum _ _ (by fun_prop)]
  --> ⊢ … = ∑ i ∈ range (2 * a + 1), ∫ (ω : Space), ∑ i_1 ∈ range (2 * b + 1), G3 a i b i_1 c k * (Y a i ω * Y b i_1 ω) * Y c' k' ω ∂solidAngle
  refine sum_congr rfl fun i _ => ?_
  --> i : ℕ;  x✝ : i ∈ range (2 * a + 1)
  --> ⊢ ∑ j ∈ range (2 * b + 1), G3 a i b j c k * G3 a i b j c' k' = ∫ (ω : Space), ∑ i_1 ∈ range (2 * b + 1), G3 a i b i_1 c k * (Y a i ω * Y b i_1 ω) * Y c' k' ω ∂solidAngle
  rw [sph_sum _ _ (by fun_prop)]
  --> ⊢ … = ∑ i_1 ∈ range (2 * b + 1), ∫ (ω : Space), … ∂solidAngle
  refine sum_congr rfl fun j _ => ?_
  --> j : ℕ;  x✝ : j ∈ range (2 * b + 1)
  --> ⊢ G3 a i b j c k * G3 a i b j c' k' = ∫ (ω : Space), G3 a i b j c k * (Y a i ω * Y b j ω) * Y c' k' ω ∂solidAngle
  simp only [mul_assoc (G3 _ _ _ _ _ _), integral_const_mul]; /-> ⊢ G3 a i b j c k * G3 a i b j c' k' = G3 a i b j c k * ∫ (a_1 : Space), Y a i a_1 * Y b j a_1 * Y c' k' a_1 ∂solidAngle -/ rfl

end Cu
end
end

-- Module MB
section
noncomputable section
namespace Cu
open QM Finset Real Function

variable {N : ℕ} {ψ φ χ : Config N → ℝ} {u v u' v' : Space → ℝ} {i j : Fin N}

/-- `val` is at least the expectation of the one-body form `q`. -/
def LB (ψ : Config N → ℝ) (q : (Space → ℝ) → ℝ) (val : ℝ) : Prop :=
  ∃ (r : (Space → ℝ) → ℝ) (Q : Fin N → ℝ), (∀ u, Test u → q u ≤ r u) ∧
    (∀ i, (Slice.one i).Lifts ψ r (Q i)) ∧ ∑ i, Q i ≤ val

theorem LB.mono {q q' : (Space → ℝ) → ℝ} {a b : ℝ} (h : LB ψ q a) (hq : ∀ u, Test u → q' u ≤ q u)
    (hab : a ≤ b) : LB ψ q' b := by
  obtain ⟨r, Q, h1, h2, h3⟩ := h
  --> r : (Space → ℝ) → ℝ;  Q : Fin N → ℝ;  h1 : ∀ (u : Space → ℝ), Test u → q u ≤ r u
  --> h2 : ∀ (i : Fin N), (Slice.one i).Lifts ψ r (Q i);  h3 : ∑ i, Q i ≤ a
  exact ⟨r, Q, fun u hu => (hq u hu).trans (h1 u hu), h2, h3.trans hab⟩

theorem LB.add {q q' : (Space → ℝ) → ℝ} {a b : ℝ} (h : LB ψ q a) (h' : LB ψ q' b) :
    LB ψ (fun u => q u + q' u) (a + b) := by
  obtain ⟨r, Q, h1, h2, h3⟩ := h
  --> r : (Space → ℝ) → ℝ;  Q : Fin N → ℝ;  h1 : ∀ (u : Space → ℝ), Test u → q u ≤ r u
  --> h2 : ∀ (i : Fin N), (Slice.one i).Lifts ψ r (Q i);  h3 : ∑ i, Q i ≤ a
  obtain ⟨r', Q', g1, g2, g3⟩ := h'
  --> r' : (Space → ℝ) → ℝ;  Q' : Fin N → ℝ;  g1 : ∀ (u : Space → ℝ), Test u → q' u ≤ r' u
  --> g2 : ∀ (i : Fin N), (Slice.one i).Lifts ψ r' (Q' i);  g3 : ∑ i, Q' i ≤ b
  exact ⟨_, _, fun u hu => add_le_add (h1 u hu) (g1 u hu), fun i => (h2 i).add (g2 i), by
    --> ⊢ ∑ i, (Q i + Q' i) ≤ a + b
    rw [sum_add_distrib]; /-> ⊢ ∑ x, Q x + ∑ x, Q' x ≤ a + b -/ linarith⟩

theorem LB.smul {q : (Space → ℝ) → ℝ} {a : ℝ} (h : LB ψ q a) {c : ℝ} (hc : 0 ≤ c) :
    LB ψ (fun u => c * q u) (c * a) := by
  obtain ⟨r, Q, h1, h2, h3⟩ := h
  --> r : (Space → ℝ) → ℝ;  Q : Fin N → ℝ;  h1 : ∀ (u : Space → ℝ), Test u → q u ≤ r u
  --> h2 : ∀ (i : Fin N), (Slice.one i).Lifts ψ r (Q i);  h3 : ∑ i, Q i ≤ a
  exact ⟨_, _, fun u hu => mul_le_mul_of_nonneg_left (h1 u hu) hc, fun i => (h2 i).const_mul c, by
    --> ⊢ ∑ i, c * Q i ≤ c * a
    rw [← mul_sum]; /-> ⊢ c * ∑ i, Q i ≤ c * a -/ gcongr⟩

theorem LB.sum {ι : Type*} (t : Finset ι) {q : ι → (Space → ℝ) → ℝ} {a : ι → ℝ}
    (h : ∀ i ∈ t, LB ψ (q i) (a i)) : LB ψ (fun u => ∑ i ∈ t, q i u) (∑ i ∈ t, a i) := by
  classical
  induction t using Finset.induction_on with
  --> h : ∀ i ∈ ∅, LB ψ (q i) (a i)  ⊢ LB ψ (fun u => ∑ i ∈ ∅, q i u) (∑ i ∈ ∅, a i)
  | empty => exact ⟨fun _ => 0, fun _ => 0, by simp, fun i => .zero, by simp⟩
  | insert i t hi ih =>
    --> i : ι;  hi : i ∉ t;  ih : (∀ i ∈ t, LB ψ (q i) (a i)) → LB ψ (fun u => ∑ i ∈ t, q i u) (∑ i ∈ t, a i)
    --> h : ∀ i_1 ∈ insert i t, LB ψ (q i_1) (a i_1)
    --> ⊢ LB ψ (fun u => ∑ i ∈ insert i t, q i u) (∑ i ∈ insert i t, a i)
    simp only [sum_insert hi]
    --> ⊢ LB ψ (fun u => q i u + ∑ i ∈ t, q i u) (a i + ∑ i ∈ t, a i)
    exact (h i (by simp)).add (ih fun j hj => h j (by simp [hj]))

theorem LB.nonneg {q : (Space → ℝ) → ℝ} {a : ℝ} (h : LB ψ q a) (hψ : Test ψ) (hq : ∀ u, Test u → 0 ≤ q u) :
    0 ≤ a := by
  obtain ⟨r, Q, h1, h2, h3⟩ := h
  --> r : (Space → ℝ) → ℝ;  Q : Fin N → ℝ;  h1 : ∀ (u : Space → ℝ), Test u → q u ≤ r u
  --> h2 : ∀ (i : Fin N), (Slice.one i).Lifts ψ r (Q i);  h3 : ∑ i, Q i ≤ a
  exact (sum_nonneg fun i _ => Slice.Lifts.zero.le (h2 i) fun x =>
    (hq _ (Slice.test _ hψ x)).trans (h1 _ (Slice.test _ hψ x))).trans h3

theorem LB_pot (hψ : Rapid ψ) (hv : Weight v) :
    LB ψ (fun u => ∫ y, v y * u y ^ 2) (∑ i, ∫ x, v (x i) * ψ x ^ 2) :=
  ⟨_, _, fun _ _ => le_rfl, fun i => Slice.lifts_mean (s := Slice.one i) hψ hv, le_rfl⟩

theorem LB_kin (hψ : Test ψ) : LB ψ (fun u => ∫ y, gradSq u y) (∑ i, ∫ x, gradSqOf i ψ x) :=
  ⟨_, _, fun _ _ => by simp, fun i => lifts_gradSq (w := fun _ => 1) hψ i (by fun_prop), by simp⟩

def KK (i : Fin N) (v u : Space → ℝ) (φ : Config N → ℝ) (x : Config N) : ℝ :=
  v (x i) * ∫ y, u y * φ (update x i y)

theorem rapid_KK (hv : Rapid v) (hu : Rapid u) (hφ : Rapid φ) : Rapid (KK i v u φ) := by
  refine ⟨(hv.measurable.comp (measurable_pi_apply i)).mul
    (Slice.measurable_overlap (P := fun x y => update x i y) measurable_update' hφ hu.weight), fun n => ?_⟩
  --> n : ℕ  ⊢ ∃ C, ∀ (x : Config N), (1 + ‖x‖) ^ n * |KK i v u φ x| ≤ C
  obtain ⟨C, hC⟩ := Slice.overlap_bound hφ hu.weight 1 n zero_le_one
  --> C : ℝ
  --> hC : ∀ (P : Space → Config N) (r : ℝ), 0 ≤ r → (∀ (y : Space), ‖y‖ ≤ 1 * ‖P y‖) → (∀ (y : Space), r ≤ ‖P y‖) → (1 + r) ^ n * |∫ (y : Space), u y * φ (P y)| ≤ C
  obtain ⟨D, hD⟩ := hv.decay n
  --> D : ℝ;  hD : ∀ (x : Space), (1 + ‖x‖) ^ n * |v x| ≤ D
  refine ⟨D * C, fun x => ?_⟩
  --> x : Config N  ⊢ (1 + ‖x‖) ^ n * |KK i v u φ x| ≤ D * C
  have h1 := hC (fun y => update x i y) ‖update x i 0‖ (norm_nonneg _)
    (fun y => by simpa using norm_le_pi_norm (update x i y) i)
    (fun y => (pi_norm_le_iff_of_nonneg (norm_nonneg _)).2 fun j => by
      --> y : Space;  j : Fin N  ⊢ ‖update x i 0 j‖ ≤ ‖update x i y‖
      by_cases h : j = i
      --> h : j = i
      · simp [h]
      --> h : ¬j = i
      · simpa [h] using norm_le_pi_norm (update x i y) j)
  --> h1 : (1 + ‖update x i 0‖) ^ n * |∫ (y : Space), u y * φ (update x i y)| ≤ C
  have h2 : ‖x‖ ≤ ‖x i‖ + ‖update x i 0‖ := (pi_norm_le_iff_of_nonneg (by positivity)).2 fun j => by
    --> j : Fin N  ⊢ ‖x j‖ ≤ ‖x i‖ + ‖update x i 0‖
    by_cases h : j = i
    --> h : j = i
    · simp [h]
    --> h : ¬j = i
    · exact le_add_of_nonneg_of_le (norm_nonneg _) (by simpa [h] using norm_le_pi_norm (update x i 0) j)
  have h3 : 1 + ‖x‖ ≤ (1 + ‖x i‖) * (1 + ‖update x i 0‖) := by
    nlinarith [mul_nonneg (norm_nonneg (x i)) (norm_nonneg (update x i 0))]
  refine le_trans ?_ (mul_le_mul (hD (x i)) h1 (by positivity) (le_trans (by positivity) (hD 0)))
  --> ⊢ (1 + ‖x‖) ^ n * |KK i v u φ x| ≤ (1 + ‖x i‖) ^ n * |v (x i)| * ((1 + ‖update x i 0‖) ^ n * |∫ (y : Space), u y * φ (update x i y)|)
  rw [KK, abs_mul, mul_mul_mul_comm, ← mul_pow]; /-> ⊢ (1 + ‖x‖) ^ n * (|v (x i)| * …) ≤ ((1 + ‖x i‖) * (1 + ‖update x i 0‖)) ^ n * (|v (x i)| * |∫ (y : Space), u y * φ (update x i y)|) -/ gcongr

theorem int_RR (hφ : Rapid φ) (hχ : Rapid χ) : Integrable fun x => φ x * χ x := (hφ.mul_slow hχ.slow).integrable

theorem KK_adj (hv : Rapid v) (hu : Rapid u) (hφ : Rapid φ) (hχ : Rapid χ) :
    ∫ x, KK i v u φ x * χ x = ∫ x, φ x * KK i u v χ x := by
  rw [← (Slice.fubini (s := Slice.one i) (int_RR (rapid_KK hv hu hφ) hχ)).2,
    ← (Slice.fubini (s := Slice.one i) (int_RR hφ (rapid_KK hu hv hχ))).2]
  --> ⊢ ∫ (x : Config N), ∫ (y : Space), KK i v u φ ((Slice.one i).put x y) * χ ((Slice.one i).put x y) ∂(Slice.one i).rest = ∫ (x : Config N), ∫ (y : Space), φ ((Slice.one i).put x y) * KK i u v χ ((Slice.one i).put x y) ∂(Slice.one i).rest
  congr 1; ext x
  --> x : Config N
  --> ⊢ ∫ (y : Space), KK i v u φ ((Slice.one i).put x y) * χ ((Slice.one i).put x y) = ∫ (y : Space), φ ((Slice.one i).put x y) * KK i u v χ ((Slice.one i).put x y)
  simp only [Slice.one_put, KK, update_idem, update_self]
  --> ⊢ ∫ (y : Space), (v y * ∫ (y : Space), u y * φ (update x i y)) * χ (update x i y) = ∫ (y : Space), φ (update x i y) * (u y * ∫ (y : Space), v y * χ (update x i y))
  trans (∫ y, u y * φ (update x i y)) * ∫ y, v y * χ (update x i y)
  --> ⊢ … = (∫ (y : Space), u y * φ (update x i y)) * …
  · rw [← integral_const_mul]; congr 1; ext; /-> x✝ : Space  ⊢ (v x✝ * …) * χ (update x i x✝) = … * (v x✝ * χ (update x i x✝)) -/ ring
  --> ⊢ (∫ (y : Space), u y * φ (update x i y)) * … = ∫ (y : Space), φ (update x i y) * (u y * ∫ (y : Space), v y * χ (update x i y))
  · rw [← integral_mul_const]; congr 1; ext; /-> x✝ : Space  ⊢ u x✝ * φ (update x i x✝) * … = φ (update x i x✝) * (u x✝ * …) -/ ring

theorem KK_KK (h : i ≠ j) (x : Config N) : KK i v u (KK j v' u' φ) x =
    v (x i) * v' (x j) * ∫ y, ∫ z, u y * u' z * φ (update (update x i y) j z) := by
  simp only [KK, update_of_ne h.symm, ← integral_const_mul]
  --> ⊢ ∫ (a : Space) (a_1 : Space), v (x i) * (u a * (v' (x j) * (u' a_1 * φ (update (update x i a) j a_1)))) = ∫ (a : Space) (a_1 : Space), v (x i) * v' (x j) * (u a * u' a_1 * φ (update (update x i a) j a_1))
  congr 1; ext; congr 1; ext; /-> x✝¹ x✝ : Space  ⊢ v (x i) * (u x✝¹ * (v' (x j) * (u' x✝ * φ (update (update x i x✝¹) j x✝)))) = v (x i) * v' (x j) * (u x✝¹ * u' x✝ * φ (update (update x i x✝¹) j x✝)) -/ ring

theorem KK_comm (h : i ≠ j) (hu : Rapid u) (hu' : Rapid u') (hφ : Rapid φ) :
    KK i v u (KK j v' u' φ) = KK j v' u' (KK i v u φ) := by
  ext x
  --> x : Config N  ⊢ KK i v u (KK j v' u' φ) x = KK j v' u' (KK i v u φ) x
  rw [KK_KK h, KK_KK h.symm, integral_integral_swap, mul_comm (v _)]
  --> ⊢ v' (x j) * v (x i) * ∫ (y : Space) (x_1 : Space), u x_1 * u' y * φ (update (update x i x_1) j y) = v' (x j) * v (x i) * ∫ (y : Space) (z : Space), u' y * u z * φ (update (update x j y) i z)
  · simp only [update_comm h, mul_comm (u _)]
  --> ⊢ Integrable (uncurry fun y z => u y * u' z * φ (update (update x i y) j z)) (volume.prod volume)
  · obtain ⟨C, hC⟩ := hφ.decay 0
    --> C : ℝ;  hC : ∀ (x : Config N), (1 + ‖x‖) ^ 0 * |φ x| ≤ C
    refine (hu.integrable.mul_prod hu'.integrable).mul_bdd (c := C) ?_ (.of_forall fun p => by simpa using hC _)
    --> ⊢ AEStronglyMeasurable (fun x_1 => φ (update (update x i x_1.1) j x_1.2)) (volume.prod volume)
    exact (hφ.measurable.comp (by fun_prop)).aestronglyMeasurable

theorem KK_same (x : Config N) : KK i v v (KK i v u φ) x = (∫ y, v y ^ 2) * KK i v u φ x := by
  simp only [KK, update_idem, update_self, ← mul_assoc, integral_mul_const, sq]; /-> ⊢ (v (x i) * ∫ (a : Space), v a * v a) * ∫ (y : Space), u y * φ (update x i y) = (∫ (y : Space), v y * v y) * v (x i) * ∫ (y : Space), u y * φ (update x i y) -/ ring

abbrev Op := (Space → ℝ) → Space → ℝ
def opAt (i : Fin N) (o : Op) (φ : Config N → ℝ) (x : Config N) : ℝ := o (fun y => φ (update x i y)) (x i)

inductive OB : Op → Op → Prop
  | mul (a : Space → ℝ) : Slow a → OB (fun f x => a x * f x) (fun f x => a x * f x)
  | rank (v u : Space → ℝ) : Rapid v → Rapid u → OB (fun f x => v x * ∫ y, u y * f y) (fun f x => u x * ∫ y, v y * f y)
  | add (c : ℝ) {o o' p p' : Op} : OB o o' → OB p p' → OB (fun f x => o f x + c * p f x) (fun f x => o' f x + c * p' f x)

theorem OB.symm {o o' : Op} (h : OB o o') : OB o' o := by
  induction h with
  --> a : Space → ℝ;  h : Slow a  ⊢ OB (fun f x => a x * f x) fun f x => a x * f x
  | mul a h => exact .mul a h
  --> v u : Space → ℝ;  hv : Rapid v;  hu : Rapid u
  --> ⊢ OB (fun f x => u x * ∫ (y : Space), v y * f y) fun f x => v x * ∫ (y : Space), u y * f y
  | rank v u hv hu => exact .rank u v hu hv
  --> c : ℝ;  a✝¹ : OB o✝ o'✝;  a✝ : OB p✝ p'✝;  a : OB o'✝ o✝;  b : OB p'✝ p✝
  --> ⊢ OB (fun f x => o'✝ f x + c * p'✝ f x) fun f x => o✝ f x + c * p✝ f x
  | add c _ _ a b => exact .add c a b

theorem rapid_mulAt {a : Space → ℝ} (h : Slow a) (hφ : Rapid φ) : Rapid fun x => a (x i) * φ x := by fun_prop

theorem OB.rapid {o o' : Op} (h : OB o o') (hφ : Rapid φ) (i : Fin N) : Rapid (opAt i o φ) := by
  induction h with
  --> a : Space → ℝ;  h : Slow a  ⊢ Rapid (opAt i (fun f x => a x * f x) φ)
  | mul a h => unfold opAt; /-> ⊢ Rapid fun x => (fun f x => a x * f x) (fun y => φ (update x i y)) (x i) -/ simpa using rapid_mulAt h hφ
  --> v u : Space → ℝ;  hv : Rapid v;  hu : Rapid u
  --> ⊢ Rapid (opAt i (fun f x => v x * ∫ (y : Space), u y * f y) φ)
  | rank v u hv hu => exact rapid_KK hv hu hφ
  --> c : ℝ;  a✝¹ : OB o✝ o'✝;  a✝ : OB p✝ p'✝;  a : Rapid (opAt i o✝ φ);  b : Rapid (opAt i p✝ φ)
  --> ⊢ Rapid (opAt i (fun f x => o✝ f x + c * p✝ f x) φ)
  | add c _ _ a b => exact a.add (b.const_mul c)

theorem ip_add (c : ℝ) (hφ : Rapid φ) (hχ : Rapid χ) (hψ : Rapid ψ) :
    ∫ x, (φ x + c * χ x) * ψ x = (∫ x, φ x * ψ x) + c * ∫ x, χ x * ψ x := by
  simp only [add_mul, mul_assoc]
  --> ⊢ ∫ (x : Config N), φ x * ψ x + c * (χ x * ψ x) = …
  rw [integral_add (int_RR hφ hψ) ((int_RR hχ hψ).const_mul c), integral_const_mul]

theorem ip_comm (φ χ : Config N → ℝ) : ∫ x, φ x * χ x = ∫ x, χ x * φ x := by simp only [mul_comm]

theorem OB.cross {o o' p p' : Op} (ho : OB o o') (hp : OB p p') (hψ : Rapid ψ) (h : i ≠ j) :
    ∫ x, opAt i o ψ x * opAt j p ψ x = ∫ x, opAt i o' ψ x * opAt j p' ψ x := by
  have mr : ∀ {i j : Fin N} {a v u : Space → ℝ}, i ≠ j → Slow a → Rapid v → Rapid u →
      ∫ x, KK j v u ψ x * (a (x i) * ψ x) = ∫ x, KK j u v ψ x * (a (x i) * ψ x) := by
    intro i j a v u h ha hv hu
    --> h✝ : i✝ ≠ j✝;  a v u : Space → ℝ;  ha : Slow a;  hv : Rapid v;  hu : Rapid u
    rw [KK_adj hv hu hψ (rapid_mulAt ha hψ)]
    --> ⊢ ∫ (x : Config N), ψ x * KK j u v (fun x => a (x i) * ψ x) x = ∫ (x : Config N), KK j u v ψ x * (a (x i) * ψ x)
    congr 1; ext x
    --> x : Config N  ⊢ ψ x * KK j u v (fun x => a (x i) * ψ x) x = KK j u v ψ x * (a (x i) * ψ x)
    simp only [KK, update_of_ne h, mul_left_comm (v _), integral_const_mul]; /-> ⊢ ψ x * (u (x j) * (a (x i) * ∫ (a : Space), v a * ψ (update x j a))) = (u (x j) * ∫ (y : Space), v y * ψ (update x j y)) * (a (x i) * ψ x) -/ ring
  have ad : ∀ {i j : Fin N} {o o' p p' r r' : Op} (c : ℝ), OB o o' → OB p p' → OB r r' →
      ∫ x, opAt i o ψ x * opAt j r ψ x = ∫ x, opAt i o' ψ x * opAt j r' ψ x →
      ∫ x, opAt i p ψ x * opAt j r ψ x = ∫ x, opAt i p' ψ x * opAt j r' ψ x →
      ∫ x, (opAt i o ψ x + c * opAt i p ψ x) * opAt j r ψ x = ∫ x, (opAt i o' ψ x + c * opAt i p' ψ x) * opAt j r' ψ x := by
    intro i j o o' p p' r r' c a b d e1 e2
    --> ho : OB o✝ o'✝;  hp : OB p✝ p'✝;  h : i✝ ≠ j✝;  r r' : Op;  c : ℝ;  a : OB o o';  b : OB p p'
    --> d : OB r r'
    --> e1 : ∫ (x : Config N), opAt i o ψ x * opAt j r ψ x = ∫ (x : Config N), opAt i o' ψ x * opAt j r' ψ x
    --> e2 : ∫ (x : Config N), opAt i p ψ x * opAt j r ψ x = ∫ (x : Config N), opAt i p' ψ x * opAt j r' ψ x
    rw [ip_add c (a.rapid hψ i) (b.rapid hψ i) (d.rapid hψ j),
      ip_add c (a.symm.rapid hψ i) (b.symm.rapid hψ i) (d.symm.rapid hψ j), e1, e2]
  induction ho with
  --> c : ℝ;  a : OB o✝ o'✝;  b : OB p✝ p'✝
  --> e1 : ∫ (x : Config N), opAt i o✝ ψ x * opAt j p ψ x = ∫ (x : Config N), opAt i o'✝ ψ x * opAt j p' ψ x
  --> e2 : ∫ (x : Config N), opAt i p✝ ψ x * opAt j p ψ x = ∫ (x : Config N), opAt i p'✝ ψ x * opAt j p' ψ x
  --> ⊢ ∫ (x : Config N), opAt i (fun f x => o✝ f x + c * p✝ f x) ψ x * opAt j p ψ x = ∫ (x : Config N), opAt i (fun f x => o'✝ f x + c * p'✝ f x) ψ x * opAt j p' ψ x
  | add c a b e1 e2 => exact ad c a b hp e1 e2
  | mul a ha =>
    --> a : Space → ℝ;  ha : Slow a
    --> ⊢ ∫ (x : Config N), opAt i (fun f x => a x * f x) ψ x * opAt j p ψ x = ∫ (x : Config N), opAt i (fun f x => a x * f x) ψ x * opAt j p' ψ x
    rw [ip_comm, ip_comm (opAt i _ ψ)]
    --> ⊢ ∫ (x : Config N), opAt j p ψ x * opAt i (fun f x => a x * f x) ψ x = ∫ (x : Config N), opAt j p' ψ x * opAt i (fun f x => a x * f x) ψ x
    induction hp with
    --> c : ℝ;  a' : OB o✝ o'✝;  b : OB p✝ p'✝
    --> e1 : ∫ (x : Config N), opAt j o✝ ψ x * opAt i (fun f x => a x * f x) ψ x = ∫ (x : Config N), opAt j o'✝ ψ x * opAt i (fun f x => a x * f x) ψ x
    --> e2 : ∫ (x : Config N), opAt j p✝ ψ x * opAt i (fun f x => a x * f x) ψ x = ∫ (x : Config N), opAt j p'✝ ψ x * opAt i (fun f x => a x * f x) ψ x
    --> ⊢ ∫ (x : Config N), opAt j (fun f x => o✝ f x + c * p✝ f x) ψ x * opAt i (fun f x => a x * f x) ψ x = ∫ (x : Config N), opAt j (fun f x => o'✝ f x + c * p'✝ f x) ψ x * opAt i (fun f x => a x * f x) ψ x
    | add c a' b e1 e2 => exact ad c a' b (.mul a ha) e1 e2
    --> b : Space → ℝ;  hb : Slow b
    --> ⊢ ∫ (x : Config N), opAt j (fun f x => b x * f x) ψ x * opAt i (fun f x => a x * f x) ψ x = ∫ (x : Config N), opAt j (fun f x => b x * f x) ψ x * opAt i (fun f x => a x * f x) ψ x
    | mul b hb => rfl
    --> v u : Space → ℝ;  hv : Rapid v;  hu : Rapid u
    --> ⊢ ∫ (x : Config N), opAt j (fun f x => v x * ∫ (y : Space), u y * f y) ψ x * opAt i (fun f x => a x * f x) ψ x = ∫ (x : Config N), opAt j (fun f x => u x * ∫ (y : Space), v y * f y) ψ x * opAt i (fun f x => a x * f x) ψ x
    | rank v u hv hu => simp only [opAt, update_eq_self]; /-> ⊢ ∫ (x : Config N), (v (x j) * ∫ (y : Space), u y * ψ (update x j y)) * (a (x i) * ψ x) = ∫ (x : Config N), (u (x j) * ∫ (y : Space), v y * ψ (update x j y)) * (a (x i) * ψ x) -/ exact mr h ha hv hu
  | rank v u hv hu =>
    --> v u : Space → ℝ;  hv : Rapid v;  hu : Rapid u
    --> ⊢ ∫ (x : Config N), opAt i (fun f x => v x * ∫ (y : Space), u y * f y) ψ x * opAt j p ψ x = ∫ (x : Config N), opAt i (fun f x => u x * ∫ (y : Space), v y * f y) ψ x * opAt j p' ψ x
    rw [ip_comm, ip_comm (opAt i _ ψ)]
    --> ⊢ ∫ (x : Config N), opAt j p ψ x * … = ∫ (x : Config N), opAt j p' ψ x * …
    induction hp with
    --> c : ℝ;  a' : OB o✝ o'✝;  b : OB p✝ p'✝
    --> e1 : ∫ (x : Config N), opAt j o✝ ψ x * opAt i (fun f x => v x * ∫ (y : Space), u y * f y) ψ x = ∫ (x : Config N), opAt j o'✝ ψ x * opAt i (fun f x => u x * ∫ (y : Space), v y * f y) ψ x
    --> e2 : ∫ (x : Config N), opAt j p✝ ψ x * opAt i (fun f x => v x * ∫ (y : Space), u y * f y) ψ x = ∫ (x : Config N), opAt j p'✝ ψ x * opAt i (fun f x => u x * ∫ (y : Space), v y * f y) ψ x
    --> ⊢ ∫ (x : Config N), opAt j (fun f x => o✝ f x + c * p✝ f x) ψ x * … = ∫ (x : Config N), opAt j (fun f x => o'✝ f x + c * p'✝ f x) ψ x * …
    | add c a' b e1 e2 => exact ad c a' b (.rank v u hv hu) e1 e2
    --> b : Space → ℝ;  hb : Slow b
    --> ⊢ ∫ (x : Config N), opAt j (fun f x => b x * f x) ψ x * … = ∫ (x : Config N), opAt j (fun f x => b x * f x) ψ x * …
    | mul b hb => rw [ip_comm, ip_comm (opAt j _ ψ)]; simp only [opAt, update_eq_self]; /-> ⊢ ∫ (x : Config N), (v (x i) * ∫ (y : Space), u y * ψ (update x i y)) * (b (x j) * ψ x) = ∫ (x : Config N), (u (x i) * ∫ (y : Space), v y * ψ (update x i y)) * (b (x j) * ψ x) -/ exact mr h.symm hb hv hu
    | rank v' u' hv' hu' =>
      --> v' u' : Space → ℝ;  hv' : Rapid v';  hu' : Rapid u'
      --> ⊢ ∫ (x : Config N), opAt j (fun f x => v' x * ∫ (y : Space), u' y * f y) ψ x * … = ∫ (x : Config N), opAt j (fun f x => u' x * ∫ (y : Space), v' y * f y) ψ x * …
      change ∫ x, KK j v' u' ψ x * KK i v u ψ x = ∫ x, KK j u' v' ψ x * KK i u v ψ x
      rw [KK_adj hv' hu' hψ (rapid_KK hv hu hψ), KK_comm h.symm hv' hu hψ,
        ← KK_adj hu hv hψ (rapid_KK hu' hv' hψ), ip_comm]

theorem int_sum_sq {ι : Type*} (t : Finset ι) {f : ι → Config N → ℝ} (h : ∀ i, Rapid (f i)) :
    ∫ x, (∑ i ∈ t, f i x) ^ 2 = ∑ i ∈ t, ∑ j ∈ t, ∫ x, f i x * f j x := by
  simpa [sq] using integral_sum_mul_sum (u := f) (w := f) t t (fun _ => 1) (fun _ => 1) fun i _ j _ => int_RR (h i) (h j)

theorem OB.lifts {o o' : Op} (h : OB o o') (hψ : Rapid ψ) (i : Fin N) :
    (Slice.one i).Lifts ψ (fun f => ∫ y, o f y ^ 2) (∫ x, opAt i o ψ x * opAt i o ψ x) :=
  Slice.lifts_of_integrable (s := Slice.one i) (int_RR (h.rapid hψ i) (h.rapid hψ i)) fun x => by
    --> ⊢ ∫ (y : Space), o (fun y => ψ ((Slice.one i).put x y)) y ^ 2 = ∫ (y : Space), opAt i o ψ ((Slice.one i).put x y) * opAt i o ψ ((Slice.one i).put x y)
    simp only [Slice.one_put, opAt, update_idem, update_self, sq]

theorem OB.lb {o o' : Op} (h : OB o o') (hψ : Rapid ψ) :
    LB ψ (fun f => (∫ y, o f y ^ 2) - ∫ y, o' f y ^ 2) (∫ x, (∑ i, opAt i o ψ x) ^ 2) := by
  refine ⟨_, _, fun _ _ => le_rfl, fun i => (h.lifts hψ i).sub (h.symm.lifts hψ i), ?_⟩
  --> ⊢ ∑ i, ((∫ (x : Config N), opAt i o ψ x * opAt i o ψ x) - ∫ (x : Config N), opAt i o' ψ x * opAt i o' ψ x) ≤ ∫ (x : Config N), (∑ i, opAt i o ψ x) ^ 2
  have : 0 ≤ ∫ x, (∑ i, opAt i o' ψ x) ^ 2 := integral_nonneg fun _ => sq_nonneg _
  refine le_trans (le_of_eq ?_) (sub_le_self _ this)
  --> ⊢ … = (∫ (x : Config N), (∑ i, opAt i o ψ x) ^ 2) - ∫ (x : Config N), (∑ i, opAt i o' ψ x) ^ 2
  rw [int_sum_sq _ (h.rapid hψ), int_sum_sq _ (h.symm.rapid hψ)]
  --> ⊢ … = (∑ i, ∑ j, ∫ (x : Config N), opAt i o ψ x * opAt j o ψ x) - ∑ i, ∑ j, ∫ (x : Config N), opAt i o' ψ x * opAt j o' ψ x
  simp only [← sum_sub_distrib]
  --> ⊢ … = ∑ x, ∑ x_1, ((∫ (x_2 : Config N), opAt x o ψ x_2 * opAt x_1 o ψ x_2) - ∫ (x_2 : Config N), opAt x o' ψ x_2 * opAt x_1 o' ψ x_2)
  refine sum_congr rfl fun i _ => ?_
  --> i : Fin N;  x✝ : i ∈ univ
  --> ⊢ … - … = ∑ x, ((∫ (x_1 : Config N), opAt i o ψ x_1 * opAt x o ψ x_1) - ∫ (x_1 : Config N), opAt i o' ψ x_1 * opAt x o' ψ x_1)
  rw [sum_eq_single i (fun j _ hj => sub_eq_zero.2 (h.cross h hψ hj.symm)) (by simp)]

def BB (v u : Space → ℝ) (ψ : Config N → ℝ) (x : Config N) : ℝ := ∑ i, KK i v u ψ x
def occ (ψ : Config N → ℝ) (u v : Space → ℝ) : ℝ := ∑ i, (Slice.one i).rdm ψ u v

theorem rapid_BB (hv : Rapid v) (hu : Rapid u) (hψ : Rapid ψ) : Rapid (BB v u ψ) :=
  Rapid.sum _ fun _ _ => rapid_KK hv hu hψ

theorem LB_occ (hψ : Rapid ψ) (hu : Rapid u) (c : ℝ) : LB ψ (fun f => c * (∫ y, u y * f y) ^ 2) (c * occ ψ u u) :=
  ⟨_, _, fun _ _ => by simp only [sq]; exact le_rfl, fun i => (Slice.lifts_overlaps (s := Slice.one i) hψ hu.weight hu.weight).const_mul c,
    by rw [occ, mul_sum]⟩

theorem occ_sum {ι : Type*} (t : Finset ι) (c : ι → ℝ) {f : ι → Space → ℝ} (hψ : Test ψ) (hf : ∀ a, Rapid (f a)) :
    occ ψ (fun y => ∑ a ∈ t, c a * f a y) (fun y => ∑ a ∈ t, c a * f a y) = ∑ a ∈ t, ∑ b ∈ t, c a * c b * occ ψ (f b) (f a) := by
  have hs : Rapid fun y => ∑ a ∈ t, c a * f a y := Rapid.sum _ fun a _ => (hf a).const_mul _
  have e : ∀ i : Fin N, (Slice.one i).rdm ψ (fun y => ∑ a ∈ t, c a * f a y) (fun y => ∑ a ∈ t, c a * f a y)
      = ∑ a ∈ t, ∑ b ∈ t, c a * (c b * (Slice.one i).rdm ψ (f b) (f a)) := fun i => by
    --> i : Fin N
    --> ⊢ ((Slice.one i).rdm ψ (fun y => ∑ a ∈ t, c a * f a y) fun y => ∑ a ∈ t, c a * f a y) = ∑ a ∈ t, ∑ b ∈ t, c a * (c b * (Slice.one i).rdm ψ (f b) (f a))
    rw [Slice.rdm_sum (s := Slice.one i) (f := f) hψ.rapid (fun a _ => (hf a).weight) hs.weight]
    --> ⊢ (∑ a ∈ t, c a * (Slice.one i).rdm ψ (f a) fun y => ∑ a ∈ t, c a * f a y) = …
    refine sum_congr rfl fun a _ => ?_
    --> a : ι;  x✝ : a ∈ t
    --> ⊢ (c a * (Slice.one i).rdm ψ (f a) fun y => ∑ a ∈ t, c a * f a y) = ∑ b ∈ t, c a * (c b * (Slice.one i).rdm ψ (f b) (f a))
    rw [Slice.rdm_comm (s := Slice.one i) hψ.rapid (hf a).weight hs.weight,
      Slice.rdm_sum (s := Slice.one i) (f := f) hψ.rapid (fun a _ => (hf a).weight) (hf a).weight, mul_sum]
  simp only [occ, e, mul_sum, mul_assoc]
  --> ⊢ ∑ x, ∑ a ∈ t, ∑ b ∈ t, c a * (c b * (Slice.one x).rdm ψ (f b) (f a)) = ∑ x ∈ t, ∑ b ∈ t, ∑ x_1, c x * (c b * (Slice.one x_1).rdm ψ (f b) (f x))
  rw [sum_comm]; /-> ⊢ ∑ y ∈ t, ∑ x, ∑ b ∈ t, c y * (c b * (Slice.one x).rdm ψ (f b) (f y)) = … -/ exact sum_congr rfl fun _ _ => sum_comm

theorem BB_le {up : ℕ} (hP : Pauli up ψ) (hψ : Rapid ψ) (hv : Rapid v) (hu : Rapid u) :
    ∫ x, BB v u ψ x ^ 2 ≤ 2 * (∫ y, v y ^ 2) * occ ψ u u := by
  have R : ∀ i, Rapid (KK i v u ψ) := fun i => rapid_KK hv hu hψ
  have dg : ∀ i, ∫ x, KK i v u ψ x * KK i v u ψ x = (∫ y, v y ^ 2) * (Slice.one i).rdm ψ u u := fun i =>
    ((OB.rank v u hv hu).lifts hψ i).eq ((Slice.lifts_overlaps (s := Slice.one i) hψ hu.weight hu.weight).const_mul _)
      fun x => by simp only [mul_pow, integral_mul_const]; /-> i : Fin N;  x : Config N  ⊢ (∫ (a : Space), v a ^ 2) * (∫ (y : Space), u y * ψ ((Slice.one i).put x y)) ^ 2 = (∫ (y : Space), v y ^ 2) * ((∫ (y : Space), u y * ψ ((Slice.one i).put x y)) * ∫ (y : Space), u y * ψ ((Slice.one i).put x y)) -/ ring
  have off : ∀ i j : Fin N, i ≠ j → (i.val < up ↔ j.val < up) → ∫ x, KK i v u ψ x * KK j v u ψ x ≤ 0 := by
    intro i j h hs
    --> i j : Fin N;  h : i ≠ j;  hs : ↑i < up ↔ ↑j < up
    by_cases h0 : ∫ y, v y ^ 2 = 0
    --> h0 : ∫ (y : Space), v y ^ 2 = 0
    · have := cauchy_schwarz (R i).memLp (R j).memLp
      --> this : (∫ (x : Config N), KK i v u ψ x * KK j v u ψ x) ^ 2 ≤ (∫ (x : Config N), KK i v u ψ x ^ 2) * ∫ (x : Config N), KK j v u ψ x ^ 2
      simp only [sq (KK _ _ _ _ _), dg, h0, zero_mul] at this
      --> this : (∫ (x : Config N), KK i v u ψ x * KK j v u ψ x) ^ 2 ≤ 0
      exact (pow_eq_zero_iff two_ne_zero |>.1 (le_antisymm this (sq_nonneg _))).le
    --> h0 : ¬∫ (y : Space), v y ^ 2 = 0
    have e : ∀ x, KK j v v (KK i v u ψ) x = -KK i v v (KK j v u ψ) x := fun x => by
      --> x : Config N  ⊢ KK j v v (KK i v u ψ) x = -KK i v v (KK j v u ψ) x
      rw [KK_KK h, KK_KK h.symm, mul_comm (v _), ← mul_neg]
      --> ⊢ v (x i) * v (x j) * ∫ (y : Space) (z : Space), v y * u z * ψ (update (update x j y) i z) = v (x i) * v (x j) * -∫ (y : Space) (z : Space), v y * u z * ψ (update (update x i y) j z)
      simp only [← integral_neg, ← mul_neg, ← hP i j h hs]
      --> ⊢ … = v (x i) * v (x j) * ∫ (a : Space) (a_1 : Space), v a * u a_1 * ψ (update (update x i a) j a_1 ∘ ⇑(Equiv.swap i j))
      congr! 7 with y z
      --> y z : Space  ⊢ update (update x j y) i z = update (update x i y) j z ∘ ⇑(Equiv.swap i j)
      funext k
      --> k : Fin N  ⊢ update (update x j y) i z k = (update (update x i y) j z ∘ ⇑(Equiv.swap i j)) k
      simp only [comp_apply, update_apply, Equiv.swap_apply_def]; /-> ⊢ (if k = i then z else if k = j then y else x k) = if (if k = i then j else if k = j then i else k) = j then z else if (if k = i then j else if k = j then i else k) = i then y else x (if k = i then j else if k = j then i else k) -/ grind
    have : ∫ x, KK j v v (KK i v u ψ) x * KK i v v (KK j v u ψ) x ≤ 0 :=
      integral_nonpos fun x => by simp [e, mul_self_nonneg]
    rw [KK_adj hv hv (R i) (rapid_KK hv hv (R j)), KK_comm h.symm hv hv (R j),
      ← KK_adj hv hv (R i) (rapid_KK hv hv (R j))] at this
    --> this : ∫ (x : Config N), KK i v v (KK i v u ψ) x * KK j v v (KK j v u ψ) x ≤ 0
    simp only [KK_same, mul_mul_mul_comm (∫ y, v y ^ 2) (KK i v u ψ _), integral_const_mul] at this
    --> this : ((∫ (y : Space), v y ^ 2) * ∫ (y : Space), v y ^ 2) * ∫ (a : Config N), KK i v u ψ a * KK j v u ψ a ≤ 0
    exact nonpos_of_mul_nonpos_right this (mul_self_pos.2 h0)
  let σ : Fin N → ℝ := fun i => if i.val < up then 1 else -1
  have : 0 ≤ ∫ x, (∑ i, σ i * KK i v u ψ x) * ∑ i, σ i * KK i v u ψ x := integral_nonneg fun _ => mul_self_nonneg _
  rw [integral_sum_mul_sum _ _ _ _ fun i _ j _ => int_RR (R i) (R j)] at this
  --> this : 0 ≤ ∑ i, ∑ j, (σ i * ∫ (x : Config N), KK i v u ψ x * KK j v u ψ x) * σ j
  refine (le_add_of_nonneg_right this).trans ?_
  --> ⊢ (∫ (x : Config N), BB v u ψ x ^ 2) + ∑ i, ∑ j, (σ i * ∫ (x : Config N), KK i v u ψ x * KK j v u ψ x) * σ j ≤ …
  simp only [BB]; rw [int_sum_sq _ R, occ, mul_sum]
  --> ⊢ (∑ i, ∑ j, …) + ∑ i, ∑ j, (σ i * ∫ (x : Config N), KK i v u ψ x * KK j v u ψ x) * σ j ≤ ∑ i, (2 * ∫ (y : Space), v y ^ 2) * (Slice.one i).rdm ψ u u
  simp only [← sum_add_distrib]
  --> ⊢ ∑ x, ∑ x_1, ((∫ (x_2 : Config N), KK x v u ψ x_2 * KK x_1 v u ψ x_2) + (σ x * ∫ (x_2 : Config N), KK x v u ψ x_2 * KK x_1 v u ψ x_2) * σ x_1) ≤ …
  refine sum_le_sum fun i _ => ?_
  --> i : Fin N;  x✝ : i ∈ univ
  --> ⊢ ∑ x, ((∫ (x_1 : Config N), KK i v u ψ x_1 * KK x v u ψ x_1) + (σ i * ∫ (x_1 : Config N), KK i v u ψ x_1 * KK x v u ψ x_1) * σ x) ≤ …
  rw [mul_assoc, ← dg]
  --> ⊢ … ≤ 2 * ∫ (x : Config N), KK i v u ψ x * KK i v u ψ x
  refine (sum_le_sum (g := fun j => if i = j then 2 * ∫ x, KK i v u ψ x * KK j v u ψ x else 0) fun j _ => ?_).trans (by simp)
  --> j : Fin N;  x✝ : j ∈ univ
  --> ⊢ (∫ (x : Config N), KK i v u ψ x * KK j v u ψ x) + (σ i * ∫ (x : Config N), KK i v u ψ x * KK j v u ψ x) * σ j ≤ if i = j then 2 * ∫ (x : Config N), KK i v u ψ x * KK j v u ψ x else 0
  have := off i j
  --> this : i ≠ j → (↑i < up ↔ ↑j < up) → ∫ (x : Config N), KK i v u ψ x * KK j v u ψ x ≤ 0
  simp only [σ]; /-> ⊢ (… + ((if ↑i < up then 1 else -1) * …) * if ↑j < up then 1 else -1) ≤ … -/ split_ifs <;> first | linarith | (exfalso; omega) | (have := this ‹_› (by omega); linarith)

theorem LB_fill {up : ℕ} (hP : Pauli up ψ) (hψ : Rapid ψ) (hu : Rapid u) :
    LB ψ (fun f => (∫ y, u y * f y) ^ 2) (2 * (∫ y, u y ^ 2) * ∫ x, ψ x ^ 2) := by
  refine (LB_occ hψ hu 1).mono (by simp) ?_
  --> ⊢ 1 * occ ψ u u ≤ (2 * ∫ (y : Space), u y ^ 2) * ∫ (x : Config N), ψ x ^ 2
  have h1 := cauchy_schwarz (rapid_BB hu hu hψ).memLp hψ.memLp
  --> h1 : (∫ (x : Config N), BB u u ψ x * ψ x) ^ 2 ≤ (∫ (x : Config N), BB u u ψ x ^ 2) * ∫ (x : Config N), ψ x ^ 2
  have h2 : ∫ x, BB u u ψ x * ψ x = occ ψ u u := by
    simp only [BB, sum_mul]
    --> ⊢ ∫ (x : Config N), ∑ i, KK i u u ψ x * ψ x = occ ψ u u
    rw [integral_finsetSum _ fun i _ => int_RR (rapid_KK hu hu hψ) hψ]
    --> ⊢ ∑ i, ∫ (a : Config N), KK i u u ψ a * ψ a = occ ψ u u
    simp only [occ, Slice.rdm, KK, Slice.one_put, Slice.one_get, mul_right_comm _ (ψ _)]
  have p1 : 0 ≤ ∫ x, ψ x ^ 2 := integral_nonneg fun _ => sq_nonneg _
  have p2 : 0 ≤ ∫ x, u x ^ 2 := integral_nonneg fun _ => sq_nonneg _
  rw [h2] at h1
  --> h1 : occ ψ u u ^ 2 ≤ (∫ (x : Config N), BB u u ψ x ^ 2) * ∫ (x : Config N), ψ x ^ 2
  have := h1.trans (mul_le_mul_of_nonneg_right (BB_le hP hψ hu hu) p1)
  --> this : occ ψ u u ^ 2 ≤ (2 * ∫ (y : Space), u y ^ 2) * occ ψ u u * ∫ (x : Config N), ψ x ^ 2
  have := mul_nonneg p2 p1
  --> this : 0 ≤ (∫ (x : Space), u x ^ 2) * ∫ (x : Config N), ψ x ^ 2
  by_contra! hc
  --> hc : (2 * ∫ (y : Space), u y ^ 2) * ∫ (x : Config N), ψ x ^ 2 < 1 * occ ψ u u  ⊢ False
  nlinarith

def Fq {ι : Type*} (t : Finset ι) (a : Space → ℝ) (c : ι → ℝ) (v u : ι → Space → ℝ) (f : Space → ℝ) : ℝ :=
  ∑ i ∈ t, ∑ j ∈ t, (c i * ∫ y, u i y * f y) * (∫ y, v i y * v j y) * (c j * ∫ y, u j y * f y) -
    2 * ∑ i ∈ t, (c i * ∫ y, u i y * f y) * ∫ y, a y * v i y * f y

theorem LB_comm {ι : Type*} (t : Finset ι) {a : Space → ℝ} (c : ι → ℝ) {v u : ι → Space → ℝ} (s : ℝ)
    (hN : N ≠ 0) (hψ : Rapid ψ) (ha : Slow a) (hv : ∀ i, Rapid (v i)) (hu : ∀ i, Rapid (u i)) :
    LB ψ (fun f => Fq t a c v u f - Fq t a c u v f)
      (∫ x, ((∑ i, a (x i) - s) * ψ x - ∑ i ∈ t, c i * BB (v i) (u i) ψ x) ^ 2) := by
  classical
  have ob : OB (fun f x => (a x - s / N) * f x - ∑ i ∈ t, (c i * ∫ y, u i y * f y) * v i x)
      (fun f x => (a x - s / N) * f x - ∑ i ∈ t, (c i * ∫ y, v i y * f y) * u i x) := by
    induction t using Finset.induction_on with
    --> ⊢ OB (fun f x => (a x - s / ↑N) * f x - ∑ i ∈ ∅, …) fun f x => (a x - s / ↑N) * f x - ∑ i ∈ ∅, …
    | empty => simpa using OB.mul (fun x => a x - s / N) (by fun_prop)
    | insert i t hi ih =>
      --> i : ι;  hi : i ∉ t
      --> ih : OB (fun f x => (a x - s / ↑N) * f x - ∑ i ∈ t, (c i * ∫ (y : Space), u i y * f y) * v i x) fun f x => (a x - s / ↑N) * f x - ∑ i ∈ t, (c i * ∫ (y : Space), v i y * f y) * u i x
      --> ⊢ OB (fun f x => (a x - s / ↑N) * f x - ∑ i ∈ insert i t, …) fun f x => (a x - s / ↑N) * f x - ∑ i ∈ insert i t, …
      convert ih.add (-c i) (.rank _ _ (hv i) (hu i)) using 3 <;> rw [sum_insert hi] <;> ring
  refine (ob.lb hψ).mono (fun f hf => le_of_eq ?_) (le_of_eq ?_)
  --> f : Space → ℝ;  hf : Test f
  --> ⊢ Fq t a c v u f - Fq t a c u v f = (∫ (y : Space), ((a y - s / ↑N) * f y - ∑ i ∈ t, (c i * ∫ (y : Space), u i y * f y) * v i y) ^ 2) - ∫ (y : Space), ((a y - s / ↑N) * f y - ∑ i ∈ t, (c i * ∫ (y : Space), v i y * f y) * u i y) ^ 2
  · have hr := hf.rapid
    --> hr : Rapid f
    have k : ∀ (v : ι → Space → ℝ) (d : ι → ℝ), (∀ i, Rapid (v i)) → ∫ x, ((a x - s / N) * f x - ∑ i ∈ t, d i * v i x) ^ 2 =
        (∫ x, ((a x - s / N) * f x) ^ 2) + ∑ i ∈ t, ∑ j ∈ t, d i * (∫ y, v i y * v j y) * d j -
          2 * ∑ i ∈ t, d i * (∫ y, a y * v i y * f y) + 2 * (s / N) * ∑ i ∈ t, d i * ∫ y, v i y * f y := by
      intro v d hv
      --> hv✝ : ∀ (i : ι), Rapid (v✝ i)
      --> ob : OB (fun f x => (a x - s / ↑N) * f x - ∑ i ∈ t, (c i * ∫ (y : Space), u i y * f y) * v✝ i x) fun f x => (a x - s / ↑N) * f x - ∑ i ∈ t, (c i * ∫ (y : Space), v✝ i y * f y) * u i x
      --> d : ι → ℝ
      have I1 : ∀ i, Integrable fun y => d i * (a y * v i y * f y) := fun i => by have := hv i; /-> i : ι;  this : Rapid (v i)  ⊢ Integrable (fun y => d i * (a y * v i y * f y)) volume -/ fun_prop
      have I2 : ∀ i, Integrable fun y => d i * (v i y * f y) := fun i => by have := hv i; /-> i : ι;  this : Rapid (v i)  ⊢ Integrable (fun y => d i * (v i y * f y)) volume -/ fun_prop
      have S : Rapid fun x => ∑ i ∈ t, d i * v i x := Rapid.sum _ fun i _ => (hv i).const_mul _
      have J0 : Integrable fun x => ((a x - s / N) * f x) ^ 2 := by fun_prop
      have J1 := (S.mul_slow S.slow).integrable
      --> J1 : Integrable (fun x => (∑ i ∈ t, d i * v i x) * ∑ i ∈ t, d i * v i x) volume
      have J2 := (integrable_finsetSum t fun i _ => I1 i).const_mul 2
      --> J2 : Integrable (fun x => 2 * ∑ i ∈ t, d i * (a x * v i x * f x)) volume
      have J3 := (integrable_finsetSum t fun i _ => I2 i).const_mul (2 * (s / N))
      --> J3 : Integrable (fun x => 2 * (s / ↑N) * ∑ i ∈ t, d i * (v i x * f x)) volume
      rw [← integral_sum_mul_sum _ _ _ _ fun i _ j _ => ((hv i).mul_slow (hv j).slow).integrable]
      --> ⊢ … = ((… + ∫ (x : Space), (∑ i ∈ t, d i * v i x) * ∑ j ∈ t, d j * v j x) - …) + …
      simp only [← integral_const_mul (d _)]
      --> ⊢ … = ((… + ∫ (x : Space), (∑ i ∈ t, d i * v i x) * ∑ i ∈ t, d i * v i x) - 2 * ∑ x ∈ t, ∫ (a_1 : Space), d x * (a a_1 * v x a_1 * f a_1)) + 2 * (s / ↑N) * ∑ x ∈ t, ∫ (a : Space), d x * (v x a * f a)
      rw [← integral_finsetSum _ fun i _ => I1 i, ← integral_finsetSum _ fun i _ => I2 i, ← integral_const_mul,
        ← integral_const_mul, ← integral_add J0 J1, ← integral_sub (by exact J0.add J1) J2, ← integral_add (by exact (J0.add J1).sub J2) J3]
      --> ⊢ … = ∫ (a_1 : Space), ((a a_1 - s / ↑N) * f a_1) ^ 2 + (∑ i ∈ t, d i * v i a_1) * ∑ i ∈ t, d i * v i a_1 - 2 * ∑ i ∈ t, d i * (a a_1 * v i a_1 * f a_1) + 2 * (s / ↑N) * ∑ i ∈ t, d i * (v i a_1 * f a_1) ∂volume
      congr 1; ext x
      --> x : Space
      --> ⊢ … = ((a x - s / ↑N) * f x) ^ 2 + (∑ i ∈ t, d i * v i x) * ∑ i ∈ t, d i * v i x - 2 * ∑ i ∈ t, d i * (a x * v i x * f x) + 2 * (s / ↑N) * ∑ i ∈ t, d i * (v i x * f x)
      simp only [show ∀ i, d i * (a x * v i x * f x) = d i * v i x * (a x * f x) by intros; ring, ← mul_assoc (d _) (v _ _), ← sum_mul]
      --> ⊢ … = … - 2 * ((∑ i ∈ t, d i * v i x) * (a x * f x)) + 2 * (s / ↑N) * ((∑ i ∈ t, d i * v i x) * f x)
      ring
    rw [k v _ hv, k u _ hu]
    simp only [Fq, mul_right_comm (c _) (∫ y, v _ y * f y) (∫ y, u _ y * f y)]; ring
  --> ⊢ ∫ (x : Config N), (∑ i, opAt i (fun f x => (a x - s / ↑N) * f x - ∑ i ∈ t, (c i * ∫ (y : Space), u i y * f y) * v i x) ψ x) ^ 2 = ∫ (x : Config N), …
  · congr 1; ext x; congr 1
    --> x : Config N  ⊢ ∑ i, … = (∑ i, a (x i) - s) * ψ x - ∑ i ∈ t, c i * BB (v i) (u i) ψ x
    simp only [opAt, update_eq_self, sum_sub_distrib, ← sum_mul, BB, KK]
    --> ⊢ (∑ x_1, a (x x_1) - ∑ x, s / ↑N) * ψ x - ∑ x_1, ∑ x_2 ∈ t, (c x_2 * ∫ (y : Space), u x_2 y * ψ (update x x_1 y)) * v x_2 (x x_1) = (∑ x_1, a (x x_1) - s) * ψ x - ∑ i ∈ t, c i * ∑ i_1, v i (x i_1) * ∫ (y : Space), u i y * ψ (update x i_1 y)
    congr 1
    --> ⊢ (∑ x_1, a (x x_1) - ∑ x, s / ↑N) * ψ x = (∑ x_1, a (x x_1) - s) * ψ x
    · simp [mul_div_cancel₀, hN]
    --> ⊢ ∑ x_1, ∑ x_2 ∈ t, (c x_2 * ∫ (y : Space), u x_2 y * ψ (update x x_1 y)) * v x_2 (x x_1) = ∑ i ∈ t, c i * ∑ i_1, v i (x i_1) * ∫ (y : Space), u i y * ψ (update x i_1 y)
    · rw [sum_comm]; simp only [mul_sum]; congr! 2; /-> x✝¹ : ι;  a✝¹ : x✝¹ ∈ t;  x✝ : Fin N;  a✝ : x✝ ∈ univ  ⊢ (c x✝¹ * ∫ (y : Space), u x✝¹ y * ψ (update x x✝ y)) * v x✝¹ (x x✝) = c x✝¹ * (v x✝¹ (x x✝) * ∫ (y : Space), u x✝¹ y * ψ (update x x✝ y)) -/ ring

end Cu
end
end

-- Module Fluct
section
noncomputable section
namespace Cu
open QM Finset Real Numerics

abbrev Ch := (_ : ℕ) × ℕ
def CH (n : ℕ) : Finset Ch := (range n).sigma fun l => range (2 * l + 1)
theorem mem_CH {n : ℕ} {p : Ch} : p ∈ CH n ↔ p.1 < n ∧ p.2 < 2 * p.1 + 1 := by simp only [CH, mem_sigma, mem_range]
theorem sum_CH (n : ℕ) (F : Ch → ℝ) : ∑ p ∈ CH n, F p = ∑ l ∈ range n, ∑ k ∈ range (2 * l + 1), F ⟨l, k⟩ := sum_sigma _ _ _
theorem Ch_ext {p q : Ch} : p.1 = q.1 ∧ p.2 = q.2 ↔ p = q := by cases p; cases q; /-> fst✝¹ snd✝¹ fst✝ snd✝ : ℕ  ⊢ ⟨fst✝¹, snd✝¹⟩.fst = ⟨fst✝, snd✝⟩.fst ∧ ⟨fst✝¹, snd✝¹⟩.snd = ⟨fst✝, snd✝⟩.snd ↔ ⟨fst✝¹, snd✝¹⟩ = ⟨fst✝, snd✝⟩ -/ simp

def TH (c : Space) (R : ℝ → ℝ) (p : Ch) (x : Space) : ℝ := R ‖x - c‖ * Y p.1 p.2 (‖x - c‖⁻¹ • (x - c))
def wave (c : Space) (f : Space → ℝ) (p : Ch) : ℝ → ℝ := partialWave c p.1 ((p.2 : ℤ) - p.1) f
def rip (R S : ℝ → ℝ) : ℝ := ∫ r in Set.Ioi 0, r ^ 2 * (R r * S r)

theorem rip_comm (R S : ℝ → ℝ) : rip R S = rip S R := by simp only [rip, mul_comm]
theorem test_wave {f : Space → ℝ} (hf : Test f) (c : Space) (p : Ch) : Test (wave c f p) := test_partialWave hf _ _ _

theorem slow_Ydir (c : Space) (l k : ℕ) : Slow fun x : Space => Y l k (‖x - c‖⁻¹ • (x - c)) := by
  obtain ⟨C, hC⟩ := (isCompact_closedBall (0 : Space) 1).exists_bound_of_continuousOn (continuous_Y l k).continuousOn
  --> C : ℝ;  hC : ∀ x ∈ Metric.closedBall 0 1, ‖Y l k x‖ ≤ C
  refine ⟨(continuous_Y l k).measurable.comp (by fun_prop), C, 0, fun x => ?_⟩
  --> x : Space  ⊢ |Y l k (‖x - c‖⁻¹ • (x - c))| ≤ C * (1 + ‖x‖) ^ 0
  simpa using hC (‖x - c‖⁻¹ • (x - c)) (by simp [norm_smul, inv_mul_le_one])

theorem rapid_TH {R : ℝ → ℝ} (h : Rapid R) (c : Space) (p : Ch) : Rapid (TH c R p) :=
  Rapid.mul_slow (f := fun x : Space => R ‖x - c‖) (h.comp (by fun_prop)) (slow_Ydir c _ _)

theorem TH_wave' {R : ℝ → ℝ} {f : Space → ℝ} {c : Space} {p : Ch} (h : Integrable fun x => TH c R p x * f x) :
    ∫ x, TH c R p x * f x = rip R (wave c f p) := integral_timesHarmonic_mul c h

theorem TH_wave {R : ℝ → ℝ} {f : Space → ℝ} (h : Rapid R) (hf : Rapid f) (c : Space) (p : Ch) :
    ∫ x, TH c R p x * f x = rip R (wave c f p) := TH_wave' ((rapid_TH h c p).mul_slow hf.slow).integrable

theorem TH_TH' {R S : ℝ → ℝ} {c : Space} {p q : Ch} (hp : p.2 < 2 * p.1 + 1) (hq : q.2 < 2 * q.1 + 1)
    (h : Integrable fun x => TH c R p x * TH c S q x) :
    ∫ x, TH c R p x * TH c S q x = if p = q then rip R S else 0 := by
  have := h.comp_add_right c
  --> this : Integrable (fun t => TH c R p (t + c) * TH c S q (t + c)) volume
  rw [← integral_add_right_eq_self _ c]
  --> ⊢ ∫ (x : Space), TH c R p (x + c) * TH c S q (x + c) ∂volume = if p = q then rip R S else 0
  simp only [TH, add_sub_cancel_right] at this ⊢
  --> this : Integrable (fun t => R ‖t‖ * Y p.fst p.snd (‖t‖⁻¹ • t) * (S ‖t‖ * Y q.fst q.snd (‖t‖⁻¹ • t))) volume
  --> ⊢ ∫ (x : Space), R ‖x‖ * Y p.fst p.snd (‖x‖⁻¹ • x) * (S ‖x‖ * Y q.fst q.snd (‖x‖⁻¹ • x)) ∂volume = if p = q then rip R S else 0
  refine (integral_timesHarmonic_mul_timesHarmonic (Y_mem hp) (Y_mem hq) this).trans (if_congr ?_ rfl rfl)
  --> ⊢ p.fst = q.fst ∧ ↑p.snd - ↑p.fst = ↑q.snd - ↑q.fst ↔ p = q
  rw [← Ch_ext]; /-> ⊢ p.fst = q.fst ∧ ↑p.snd - ↑p.fst = ↑q.snd - ↑q.fst ↔ p.fst = q.fst ∧ p.snd = q.snd -/ omega

theorem TH_TH {R S : ℝ → ℝ} (hR : Rapid R) (hS : Rapid S) (c : Space) {p q : Ch} {n m : ℕ} (hp : p ∈ CH n) (hq : q ∈ CH m) :
    ∫ x, TH c R p x * TH c S q x = if p = q then rip R S else 0 :=
  TH_TH' (mem_CH.1 hp).2 (mem_CH.1 hq).2 ((rapid_TH hR c p).mul_slow (rapid_TH hS c q).slow).integrable

theorem Y_orth' {p q : Ch} {n m : ℕ} (hp : p ∈ CH n) (hq : q ∈ CH m) :
    ∫ ω, Y p.1 p.2 ω * Y q.1 q.2 ω ∂solidAngle = if p = q then 1 else 0 := by
  simp only [Y_orth (mem_CH.1 hp).2 (mem_CH.1 hq).2, Ch_ext]

theorem sph_bessel (n : ℕ) {F : Space → ℝ} (h : Continuous F) :
    ∑ p ∈ CH n, (∫ ω, Y p.1 p.2 ω * F ω ∂solidAngle) ^ 2 ≤ ∫ ω, F ω ^ 2 ∂solidAngle := by
  refine bessel_of_gram_le (u := fun p : Ch => Y p.1 p.2) _ (fun p _ => Sphere.memLp (continuous_Y _ _)) (fun c => ?_) (Sphere.memLp h)
  --> c : Ch → ℝ
  --> ⊢ ∑ i ∈ CH n, ∑ j ∈ CH n, (c i * ∫ (x : Space), Y i.fst i.snd x * Y j.fst j.snd x ∂solidAngle) * c j ≤ ∑ i ∈ CH n, c i ^ 2
  refine sum_le_sum fun p hp => ?_
  --> p : Ch;  hp : p ∈ CH n
  --> ⊢ ∑ j ∈ CH n, (c p * ∫ (x : Space), Y p.fst p.snd x * Y j.fst j.snd x ∂solidAngle) * c j ≤ c p ^ 2
  rw [sum_congr rfl fun q hq => by rw [Y_orth' hp hq]]
  --> ⊢ ∑ q ∈ CH n, (c p * if p = q then 1 else 0) * c q ≤ c p ^ 2
  simp [hp, sq]

variable {N : ℕ} {ψ : Config N → ℝ}

theorem BB_sum {ι : Type*} (s t : Finset ι) (a b : ι → ℝ) (v : ι → Space → ℝ) {u : ι → Space → ℝ} (hψ : Test ψ)
    (hu : ∀ i, Rapid (u i)) (x : Config N) :
    BB (fun y => ∑ i ∈ s, a i * v i y) (fun y => ∑ i ∈ t, b i * u i y) ψ x =
      ∑ i ∈ s ×ˢ t, a i.1 * b i.2 * BB (v i.1) (u i.2) ψ x := by
  simp only [BB, mul_sum]; rw [sum_comm]
  --> ⊢ ∑ i, KK i (fun y => ∑ i ∈ s, a i * v i y) (fun y => ∑ i ∈ t, b i * u i y) ψ x = ∑ y, ∑ x_1 ∈ s ×ˢ t, a x_1.1 * b x_1.2 * KK y (v x_1.1) (u x_1.2) ψ x
  refine sum_congr rfl fun i _ => ?_
  --> i : Fin N;  x✝ : i ∈ univ  ⊢ … = ∑ x_1 ∈ s ×ˢ t, a x_1.1 * b x_1.2 * KK i (v x_1.1) (u x_1.2) ψ x
  have T := (Slice.test (Slice.one i) hψ x).rapid.slow
  --> T : Slow fun y => ψ ((Slice.one i).put x y)
  simp only [Slice.one_put] at T
  --> T : Slow fun y => ψ (Function.update x i y)
  simp only [KK, sum_mul t]
  --> ⊢ (∑ i_1 ∈ s, a i_1 * v i_1 (x i)) * ∫ (y : Space), ∑ i_1 ∈ t, b i_1 * u i_1 y * ψ (Function.update x i y) = ∑ x_1 ∈ s ×ˢ t, a x_1.1 * b x_1.2 * (v x_1.1 (x i) * ∫ (y : Space), u x_1.2 y * ψ (Function.update x i y))
  rw [integral_finsetSum _ fun j _ => (((hu j).const_mul _).mul_slow T).integrable, sum_mul_sum, sum_product]
  --> ⊢ ∑ i_1 ∈ s, ∑ j ∈ t, a i_1 * v i_1 (x i) * ∫ (a : Space), b j * u j a * ψ (Function.update x i a) = ∑ x_1 ∈ s, ∑ y ∈ t, a (x_1, y).1 * b (x_1, y).2 * (v (x_1, y).1 (x i) * ∫ (y_1 : Space), u (x_1, y).2 y_1 * ψ (Function.update x i y_1))
  simp only [mul_assoc, integral_const_mul]; congr! 2; /-> x✝¹ : ι;  a✝¹ : x✝¹ ∈ s;  x✝ : ι;  a✝ : x✝ ∈ t  ⊢ a x✝¹ * (v x✝¹ (x i) * (b x✝ * ∫ (a : Space), u x✝ a * ψ (Function.update x i a))) = a x✝¹ * (b x✝ * (v x✝¹ (x i) * ∫ (y : Space), u x✝ y * ψ (Function.update x i y))) -/ ring

def beta (c : Space) (nv nu : ℕ) (v u : ℕ → ℝ → ℝ) (ψ : Config N → ℝ) (L : Ch) (x : Config N) : ℝ :=
  ∑ i ∈ CH nv ×ˢ CH nu, G3 L.1 L.2 i.1.1 i.1.2 i.2.1 i.2.2 * BB (TH c (v i.1.1) i.1) (TH c (u i.2.1) i.2) ψ x

theorem rapid_beta (c : Space) (nv nu : ℕ) {v u : ℕ → ℝ → ℝ} (hψ : Rapid ψ) (hv : ∀ l, Rapid (v l)) (hu : ∀ l, Rapid (u l)) (L : Ch) :
    Rapid (beta c nv nu v u ψ L) :=
  Rapid.sum _ fun _ _ => (rapid_BB (rapid_TH (hv _) _ _) (rapid_TH (hu _) _ _) hψ).const_mul _

theorem LB_penalty {up : ℕ} (hP : Pauli up ψ) (hψ : Test ψ) (c : Space) (nL nv nu : ℕ) {v u : ℕ → ℝ → ℝ}
    (hv : ∀ l, Rapid (v l)) (hu : ∀ l, Rapid (u l)) :
    LB ψ (fun f => ∑ q ∈ CH nu, -(2 * ∑ l ∈ range nv, (2 * l + 1) / (4 * π) * rip (v l) (v l)) * rip (u q.1) (wave c f q) ^ 2)
      (-∑ L ∈ CH nL, ∫ x, beta c nv nu v u ψ L x ^ 2) := by
  set V := ∑ l ∈ range nv, (2 * l + 1) / (4 * π) * rip (v l) (v l)
  --> ⊢ LB ψ (fun f => ∑ q ∈ CH nu, -(2 * V) * rip (u q.fst) (wave c f q) ^ 2) …
  have Rv := fun p : Ch => rapid_TH (hv p.1) c p
  --> Rv : ∀ (p : Ch), Rapid (TH c (v p.fst) p)
  have Ru := fun p : Ch => rapid_TH (hu p.1) c p
  --> Ru : ∀ (p : Ch), Rapid (TH c (u p.fst) p)
  refine (LB.sum (CH nu) fun q _ => LB_occ hψ.rapid (Ru q) (-(2 * V))).mono
    (fun f hf => by simp only [TH_wave (hu _) hf.rapid, le_rfl]) ?_
  --> ⊢ ∑ i ∈ CH nu, -(2 * V) * occ ψ (TH c (u i.fst) i) (TH c (u i.fst) i) ≤ -…
  rw [← mul_sum, neg_mul, neg_le_neg_iff]
  --> ⊢ … ≤ 2 * V * ∑ i ∈ CH nu, occ ψ (TH c (u i.fst) i) (TH c (u i.fst) i)
  let B : Ch × Ch → Config N → ℝ := fun i => BB (TH c (v i.1.1) i.1) (TH c (u i.2.1) i.2) ψ
  let y : Ch × Ch → Space → ℝ := fun i ω => Y i.1.1 i.1.2 ω * Y i.2.1 i.2.2 ω
  have hy : ∀ i, Continuous (y i) := fun i => by fun_prop
  have RB : ∀ i, Rapid (B i) := fun i => rapid_BB (Rv _) (Ru _) hψ.rapid
  have I : Integrable (fun z : Config N × Space => (∑ i ∈ CH nv ×ˢ CH nu, y i z.2 * B i z.1) ^ 2) (volume.prod solidAngle) := by
    simp only [sq, sum_mul_sum]
    --> ⊢ Integrable (fun z => ∑ i ∈ CH nv ×ˢ CH nu, ∑ j ∈ CH nv ×ˢ CH nu, y i z.2 * B i z.1 * (y j z.2 * B j z.1)) (volume.prod solidAngle)
    refine integrable_finsetSum _ fun i _ => integrable_finsetSum _ fun j _ => ?_
    --> i : Ch × Ch;  x✝¹ : i ∈ CH nv ×ˢ CH nu;  j : Ch × Ch;  x✝ : j ∈ CH nv ×ˢ CH nu
    --> ⊢ Integrable (fun z => y i z.2 * B i z.1 * (y j z.2 * B j z.1)) (volume.prod solidAngle)
    refine ((int_RR (RB i) (RB j)).mul_prod (integrable_solidAngle ((hy i).mul (hy j)))).congr (.of_forall fun z => ?_)
    --> z : Config N × Space
    --> ⊢ (fun z => B i z.1 * B j z.1 * (y i * y j) z.2) z = (fun z => y i z.2 * B i z.1 * (y j z.2 * B j z.1)) z
    simp only [Pi.mul_apply]; /-> ⊢ B i z.1 * B j z.1 * (y i z.2 * y j z.2) = y i z.2 * B i z.1 * (y j z.2 * B j z.1) -/ ring
  have Ib : ∀ L ∈ CH nL, Integrable fun x => beta c nv nu v u ψ L x ^ 2 := fun L _ =>
    (rapid_beta c nv nu hψ.rapid hv hu L).memLp.integrable_sq
  rw [← integral_finsetSum _ Ib]
  --> ⊢ ∫ (a : Config N), ∑ i ∈ CH nL, beta c nv nu v u ψ i a ^ 2 ∂volume ≤ …
  refine (integral_mono (integrable_finsetSum _ Ib) I.integral_prod_left fun x => ?_).trans ?_
  --> x : Config N
  --> ⊢ ∑ i ∈ CH nL, beta c nv nu v u ψ i x ^ 2 ≤ ∫ (y_1 : Space), (∑ i ∈ CH nv ×ˢ CH nu, y i (x, y_1).2 * B i (x, y_1).1) ^ 2 ∂solidAngle
  · refine le_trans (le_of_eq (sum_congr rfl fun L _ => ?_)) (sph_bessel nL (F := fun ω => ∑ i ∈ CH nv ×ˢ CH nu, y i ω * B i x) (by fun_prop))
    --> L : Ch;  x✝ : L ∈ CH nL
    --> ⊢ beta c nv nu v u ψ L x ^ 2 = (∫ (ω : Space), Y L.fst L.snd ω * ∑ i ∈ CH nv ×ˢ CH nu, y i ω * B i x ∂solidAngle) ^ 2
    simp only [mul_sum]
    --> ⊢ beta c nv nu v u ψ L x ^ 2 = (∫ (ω : Space), ∑ i ∈ CH nv ×ˢ CH nu, Y L.fst L.snd ω * (y i ω * B i x) ∂solidAngle) ^ 2
    rw [sph_sum _ _ (by fun_prop)]
    --> ⊢ beta c nv nu v u ψ L x ^ 2 = (∑ i ∈ CH nv ×ˢ CH nu, ∫ (ω : Space), Y L.fst L.snd ω * (y i ω * B i x) ∂solidAngle) ^ 2
    simp only [y, ← mul_assoc, integral_mul_const]; /-> ⊢ beta c nv nu v u ψ L x ^ 2 = (∑ x_1 ∈ CH nv ×ˢ CH nu, (∫ (a : Space), Y L.fst L.snd a * Y x_1.1.fst x_1.1.snd a * Y x_1.2.fst x_1.2.snd a ∂solidAngle) * B x_1 x) ^ 2 -/ rfl
  --> ⊢ ∫ (x : Config N), ∫ (y_1 : Space), (∑ i ∈ CH nv ×ˢ CH nu, y i (x, y_1).2 * B i (x, y_1).1) ^ 2 ∂solidAngle ∂volume ≤ …
  rw [integral_integral_swap I]
  --> ⊢ ∫ (y_1 : Space), ∫ (x : Config N), … ∂volume ∂solidAngle ≤ …
  refine (integral_mono_ae (g := fun ω => 2 * V * ∑ p ∈ CH nu, ∑ q ∈ CH nu, Y p.1 p.2 ω * Y q.1 q.2 ω * occ ψ (TH c (u q.1) q) (TH c (u p.1) p))
    I.integral_prod_right (integrable_solidAngle (by fun_prop)) ?_).trans (le_of_eq ?_)
  --> ⊢ (fun y_1 => ∫ (x : Config N), …) ≤ᵐ[solidAngle] fun ω => 2 * V * ∑ p ∈ CH nu, ∑ q ∈ CH nu, Y p.fst p.snd ω * Y q.fst q.snd ω * occ ψ (TH c (u q.fst) q) (TH c (u p.fst) p)
  · filter_upwards [Sphere.ae_norm] with ω hω
    --> ω : Space;  hω : ‖ω‖ = 1  ⊢ ∫ (x : Config N), (∑ i ∈ CH nv ×ˢ CH nu, y i ω * B i x) ^ 2 ≤ …
    have := BB_le hP hψ.rapid (Rapid.sum (CH nv) fun p _ => (Rv p).const_mul (Y p.1 p.2 ω))
      (Rapid.sum (CH nu) fun p _ => (Ru p).const_mul (Y p.1 p.2 ω))
    --> this : ∫ (x : Config N), BB (fun x => ∑ i ∈ CH nv, Y i.fst i.snd ω * TH c (v i.fst) i x) (fun x => ∑ i ∈ CH nu, Y i.fst i.snd ω * TH c (u i.fst) i x) ψ x ^ 2 ≤ (2 * ∫ (y : Space), (∑ i ∈ CH nv, Y i.fst i.snd ω * TH c (v i.fst) i y) ^ 2) * occ ψ (fun x => ∑ i ∈ CH nu, Y i.fst i.snd ω * TH c (u i.fst) i x) fun x => ∑ i ∈ CH nu, Y i.fst i.snd ω * TH c (u i.fst) i x
    simp only [BB_sum _ _ _ _ _ hψ Ru, occ_sum _ _ hψ Ru] at this
    --> this : ∫ (x : Config N), (∑ i ∈ CH nv ×ˢ CH nu, Y i.1.fst i.1.snd ω * Y i.2.fst i.2.snd ω * BB (TH c (v i.1.fst) i.1) (TH c (u i.2.fst) i.2) ψ x) ^ 2 ≤ … * ∑ a ∈ CH nu, ∑ b ∈ CH nu, Y a.fst a.snd ω * Y b.fst b.snd ω * occ ψ (TH c (u b.fst) b) (TH c (u a.fst) a)
    refine this.trans (le_of_eq ?_)
    --> ⊢ (2 * ∫ (y : Space), (∑ i ∈ CH nv, Y i.fst i.snd ω * TH c (v i.fst) i y) ^ 2) * ∑ a ∈ CH nu, ∑ b ∈ CH nu, Y a.fst a.snd ω * Y b.fst b.snd ω * occ ψ (TH c (u b.fst) b) (TH c (u a.fst) a) = …
    congr 2
    --> ⊢ ∫ (y : Space), (∑ i ∈ CH nv, Y i.fst i.snd ω * TH c (v i.fst) i y) ^ 2 = V
    simp only [sq]
    --> ⊢ ∫ (y : Space), … * ∑ i ∈ CH nv, Y i.fst i.snd ω * TH c (v i.fst) i y = V
    rw [integral_sum_mul_sum _ _ _ _ fun i _ j _ => ((Rv i).mul_slow (Rv j).slow).integrable]
    --> ⊢ ∑ i ∈ CH nv, ∑ j ∈ CH nv, (Y i.fst i.snd ω * ∫ (x : Space), TH c (v i.fst) i x * TH c (v j.fst) j x) * Y j.fst j.snd ω = V
    trans ∑ p ∈ CH nv, Y p.1 p.2 ω * Y p.1 p.2 ω * rip (v p.1) (v p.1)
    --> ⊢ … = ∑ p ∈ CH nv, Y p.fst p.snd ω * Y p.fst p.snd ω * rip (v p.fst) (v p.fst)
    · refine sum_congr rfl fun p hp => ?_
      --> p : Ch;  hp : p ∈ CH nv
      --> ⊢ ∑ j ∈ CH nv, (Y p.fst p.snd ω * ∫ (x : Space), TH c (v p.fst) p x * TH c (v j.fst) j x) * Y j.fst j.snd ω = …
      rw [sum_congr rfl fun q hq => by rw [TH_TH (hv _) (hv _) c hp hq]]
      --> ⊢ ∑ q ∈ CH nv, (Y p.fst p.snd ω * if p = q then rip (v p.fst) (v q.fst) else 0) * Y q.fst q.snd ω = …
      simp [hp]; /-> ⊢ Y p.fst p.snd ω * rip (v p.fst) (v p.fst) * Y p.fst p.snd ω = … -/ ring
    --> ⊢ ∑ p ∈ CH nv, Y p.fst p.snd ω * Y p.fst p.snd ω * rip (v p.fst) (v p.fst) = V
    rw [sum_CH]
    --> ⊢ ∑ l ∈ range nv, ∑ k ∈ range (2 * l + 1), Y ⟨l, k⟩.fst ⟨l, k⟩.snd ω * Y ⟨l, k⟩.fst ⟨l, k⟩.snd ω * rip (v ⟨l, k⟩.fst) (v ⟨l, k⟩.fst) = V
    refine sum_congr rfl fun l _ => ?_
    --> l : ℕ;  x✝ : l ∈ range nv  ⊢ … = (2 * ↑l + 1) / (4 * π) * rip (v l) (v l)
    have h1 : dot3 ω ω = 1 := by
      have := EuclideanSpace.real_norm_sq_eq ω; simp [hω, Fin.sum_univ_three] at this; rw [dot3]; /-> this : 1 = ω.ofLp 0 ^ 2 + ω.ofLp 1 ^ 2 + ω.ofLp 2 ^ 2  ⊢ ω.ofLp 2 * ω.ofLp 2 + (ω.ofLp 0 * ω.ofLp 0 + ω.ofLp 1 * ω.ofLp 1) = 1 -/ linarith
    have h2 : ∀ l, lp 1 0 l = 1 := fun l => by
      --> x✝ : l✝ ∈ range nv  ⊢ lp 1 0 l = 1
      induction l using Nat.twoStepInduction with
      --> ⊢ lp 1 0 0 = 1
      | zero => exact lp_00 _
      --> ⊢ lp 1 0 1 = 1
      | one => simp [lp_1, lp_00]
      --> a : lp 1 0 l = 1;  b : lp 1 0 (l + 1) = 1  ⊢ lp 1 0 (l + 2) = 1
      | more l a b => rw [lp_R', a, b]; field_simp; /-> ⊢ 2 * (↑l + ↑0) + 3 - (↑l + 2 * ↑0 + 1) = ↑l + 2 -/ ring
    simp only [← sum_mul]
    --> ⊢ (∑ i ∈ range (2 * l + 1), Y l i ω * Y l i ω) * rip (v l) (v l) = (2 * ↑l + 1) / (4 * π) * rip (v l) (v l)
    rw [← Zk, Zk_eq l hω hω, h1, h2, mul_one]
  --> ⊢ ∫ (x : Space), 2 * V * ∑ p ∈ CH nu, ∑ q ∈ CH nu, Y p.fst p.snd x * Y q.fst q.snd x * occ ψ (TH c (u q.fst) q) (TH c (u p.fst) p) ∂solidAngle = …
  · rw [integral_const_mul, sph_sum _ _ (by fun_prop)]
    --> ⊢ 2 * V * ∑ i ∈ CH nu, ∫ (ω : Space), ∑ q ∈ CH nu, Y i.fst i.snd ω * Y q.fst q.snd ω * occ ψ (TH c (u q.fst) q) (TH c (u i.fst) i) ∂solidAngle = …
    congr 1
    --> ⊢ ∑ i ∈ CH nu, ∫ (ω : Space), ∑ q ∈ CH nu, Y i.fst i.snd ω * Y q.fst q.snd ω * occ ψ (TH c (u q.fst) q) (TH c (u i.fst) i) ∂solidAngle = ∑ i ∈ CH nu, occ ψ (TH c (u i.fst) i) (TH c (u i.fst) i)
    refine sum_congr rfl fun p hp => ?_
    --> p : Ch;  hp : p ∈ CH nu
    --> ⊢ ∫ (ω : Space), ∑ q ∈ CH nu, Y p.fst p.snd ω * Y q.fst q.snd ω * occ ψ (TH c (u q.fst) q) (TH c (u p.fst) p) ∂solidAngle = occ ψ (TH c (u p.fst) p) (TH c (u p.fst) p)
    rw [sph_sum _ _ (by fun_prop), sum_congr rfl fun q hq => by rw [integral_mul_const, Y_orth' hp hq]]
    --> ⊢ ∑ q ∈ CH nu, (if p = q then 1 else 0) * … = …
    simp [hp]

theorem TH_rule {a v : ℝ → ℝ} {f : Space → ℝ} (ha : Slow a) (hv : Rapid v) (hf : Rapid f) (c : Space) {L l n : ℕ}
    (hL : L < 32) (hl : l < 32) {q : Ch} (hq : q ∈ CH n) :
    ∑ M ∈ range (2 * L + 1), ∑ m ∈ range (2 * l + 1), G3 L M l m q.1 q.2 * ∫ y, TH c a ⟨L, M⟩ y * TH c v ⟨l, m⟩ y * f y =
      gaunt L l q.1 * rip (fun r => a r * v r) (wave c f q) := by
  have I : ∀ M m, Integrable fun y => G3 L M l m q.1 q.2 * (TH c a ⟨L, M⟩ y * TH c v ⟨l, m⟩ y * f y) := fun M m => by
    --> M m : ℕ
    --> ⊢ Integrable (fun y => G3 L M l m q.fst q.snd * (TH c a ⟨L, M⟩ y * TH c v ⟨l, m⟩ y * f y)) volume
    refine ((((rapid_TH (hv.slow_mul ha) c ⟨l, m⟩).mul_slow (slow_Ydir c L M)).mul_slow hf.slow).integrable.congr
      (.of_forall fun y => ?_)).const_mul _
    --> y : Space
    --> ⊢ (fun x => TH c (fun x => a x * v x) ⟨l, m⟩ x * Y L M (‖x - c‖⁻¹ • (x - c)) * f x) y = TH c a ⟨L, M⟩ y * TH c v ⟨l, m⟩ y * f y
    simp only [TH]; /-> ⊢ a ‖y - c‖ * v ‖y - c‖ * Y l m (‖y - c‖⁻¹ • (y - c)) * Y L M (‖y - c‖⁻¹ • (y - c)) * f y = a ‖y - c‖ * Y L M (‖y - c‖⁻¹ • (y - c)) * (v ‖y - c‖ * Y l m (‖y - c‖⁻¹ • (y - c))) * f y -/ ring
  rw [← TH_wave (hv.slow_mul ha) hf]
  --> ⊢ … = gaunt L l q.fst * ∫ (x : Space), TH c (fun x => a x * v x) q x * f x
  simp only [← integral_const_mul, ← integral_finsetSum _ fun m _ => I _ m]
  --> ⊢ ∑ x ∈ range (2 * L + 1), ∫ (a_1 : Space), ∑ i ∈ range (2 * l + 1), G3 L x l i q.fst q.snd * (TH c a ⟨L, x⟩ a_1 * TH c v ⟨l, i⟩ a_1 * f a_1) ∂volume = ∫ (a_1 : Space), gaunt L l q.fst * (TH c (fun x => a x * v x) q a_1 * f a_1)
  rw [← integral_finsetSum _ fun M _ => integrable_finsetSum _ fun m _ => I M m]
  --> ⊢ ∫ (a_1 : Space), ∑ i ∈ range (2 * L + 1), ∑ i_1 ∈ range (2 * l + 1), G3 L i l i_1 q.fst q.snd * (TH c a ⟨L, i⟩ a_1 * TH c v ⟨l, i_1⟩ a_1 * f a_1) ∂volume = …
  refine integral_congr_ae ?_
  --> ⊢ (fun a_1 => …) =ᵐ[volume] fun a_1 => …
  filter_upwards [volume.ae_ne c] with y hy
  --> y : Space;  hy : y ≠ c
  --> ⊢ ∑ i ∈ range (2 * L + 1), ∑ i_1 ∈ range (2 * l + 1), G3 L i l i_1 q.fst q.snd * (TH c a ⟨L, i⟩ y * TH c v ⟨l, i_1⟩ y * f y) = gaunt L l q.fst * (TH c (fun x => a x * v x) q y * f y)
  have := sum_rule hL hl (mem_CH.1 hq).2 (x := ‖y - c‖⁻¹ • (y - c)) (by simp [norm_smul, sub_eq_zero, hy])
  --> this : ∑ i ∈ range (2 * L + 1), ∑ j ∈ range (2 * l + 1), G3 L i l j q.fst q.snd * (Y L i (‖y - c‖⁻¹ • (y - c)) * Y l j (‖y - c‖⁻¹ • (y - c))) = gaunt L l q.fst * Y q.fst q.snd (‖y - c‖⁻¹ • (y - c))
  trans (gaunt L l q.1 * Y q.1 q.2 (‖y - c‖⁻¹ • (y - c))) * (a ‖y - c‖ * v ‖y - c‖ * f y)
  --> ⊢ … = gaunt L l q.fst * Y q.fst q.snd (‖y - c‖⁻¹ • (y - c)) * (a ‖y - c‖ * v ‖y - c‖ * f y)
  · rw [← this]; simp only [sum_mul, TH]; congr! 2; /-> a✝¹ : x✝¹ ∈ range (2 * L + 1);  a✝ : x✝ ∈ range (2 * l + 1)  ⊢ G3 L x✝¹ l x✝ q.fst q.snd * (a ‖y - c‖ * Y L x✝¹ (‖y - c‖⁻¹ • (y - c)) * (v ‖y - c‖ * Y l x✝ (‖y - c‖⁻¹ • (y - c))) * f y) = G3 L x✝¹ l x✝ q.fst q.snd * (Y L x✝¹ (‖y - c‖⁻¹ • (y - c)) * Y l x✝ (‖y - c‖⁻¹ • (y - c))) * (a ‖y - c‖ * v ‖y - c‖ * f y) -/ ring
  --> ⊢ gaunt L l q.fst * Y q.fst q.snd (‖y - c‖⁻¹ • (y - c)) * (a ‖y - c‖ * v ‖y - c‖ * f y) = …
  · simp only [TH]; /-> ⊢ … = gaunt L l q.fst * (a ‖y - c‖ * v ‖y - c‖ * Y q.fst q.snd (‖y - c‖⁻¹ • (y - c)) * f y) -/ ring

theorem Fq_sum {a : ℝ → ℝ} {v u : ℕ → ℕ → ℝ → ℝ} {f : Space → ℝ} (ha : Slow a) (hv : ∀ t l, Rapid (v t l))
    (hu : ∀ t l, Rapid (u t l)) (hf : Rapid f) (c : Space) (d : ℕ → ℝ) {L nv : ℕ} (nu T : ℕ) (hL : L < 32) (hl : nv ≤ 32) :
    ∑ M ∈ range (2 * L + 1), Fq (range T ×ˢ CH nu ×ˢ CH nv) (TH c a ⟨L, M⟩) (fun i => d i.1 * G3 L M i.2.2.1 i.2.2.2 i.2.1.1 i.2.1.2)
      (fun i => TH c (v i.1 i.2.2.1) i.2.2) (fun i => TH c (u i.1 i.2.1.1) i.2.1) f =
    ∑ q ∈ CH nu, ∑ t ∈ range T, ∑ l ∈ range nv, rip (u t q.1) (wave c f q) * d t * gaunt L l q.1 *
      (∑ t' ∈ range T, d t' * rip (v t l) (v t' l) * rip (u t' q.1) (wave c f q) - 2 * rip (fun r => a r * v t l r) (wave c f q)) := by
  simp only [Fq, TH_wave (hu _ _) hf, mul_sum _ _ (2 : ℝ), ← sum_sub_distrib]
  rw [sum_comm, sum_product, sum_comm (s := CH nu)]
  refine sum_congr rfl fun t _ => ?_
  --> t : ℕ;  x✝ : t ∈ range T  ⊢ (long)
  rw [sum_product]
  refine sum_congr rfl fun q hq => ?_
  --> q : Ch;  hq : q ∈ CH nu  ⊢ (long)
  rw [sum_CH]
  refine sum_congr rfl fun l hl' => ?_
  --> l : ℕ;  hl' : l ∈ range nv  ⊢ (long)
  have hl : l < 32 := (mem_range.1 hl').trans_le hl
  simp only [sum_sub_distrib, mul_sub]
  congr 1
  --> ⊢ ∑ x ∈ range (2 * l + 1), ∑ x_1 ∈ range (2 * L + 1), ∑ x_2 ∈ range T ×ˢ CH nu ×ˢ CH nv, (d t * G3 L x_1 l x q.fst q.snd * rip (u t q.fst) (wave c f q) * ∫ (y : Space), TH c (v t l) ⟨l, x⟩ y * TH c (v x_2.1 x_2.2.2.fst) x_2.2.2 y) * (d x_2.1 * G3 L x_1 x_2.2.2.fst x_2.2.2.snd x_2.2.1.fst x_2.2.1.snd * rip (u x_2.1 x_2.2.1.fst) (wave c f x_2.2.1)) = … * …
  · trans ∑ m ∈ range (2 * l + 1), ∑ M ∈ range (2 * L + 1), ∑ j ∈ range T ×ˢ CH nu,
      G3 L M l m q.1 q.2 * G3 L M l m j.2.1 j.2.2 * (rip (u t q.1) (wave c f q) * d t * d j.1 * rip (v t l) (v j.1 l) * rip (u j.1 j.2.1) (wave c f j.2))
    --> ⊢ … = ∑ m ∈ range (2 * l + 1), ∑ M ∈ range (2 * L + 1), ∑ j ∈ range T ×ˢ CH nu, G3 L M l m q.fst q.snd * G3 L M l m j.2.fst j.2.snd * (rip (u t q.fst) (wave c f q) * d t * d j.1 * rip (v t l) (v j.1 l) * rip (u j.1 j.2.fst) (wave c f j.2))
    · simp only [sum_product]
      refine sum_congr rfl fun m hm => sum_congr rfl fun M _ => sum_congr rfl fun t' _ => sum_congr rfl fun q' _ => ?_
      --> m : ℕ;  hm : m ∈ range (2 * l + 1);  M : ℕ;  x✝² : M ∈ range (2 * L + 1);  t' : ℕ;  x✝¹ : t' ∈ range T
      --> q' : Ch;  x✝ : q' ∈ CH nu
      --> ⊢ ∑ x ∈ CH nv, (d t * G3 L M l m q.fst q.snd * rip (u t q.fst) (wave c f q) * ∫ (y : Space), TH c (v t l) ⟨l, m⟩ y * TH c (v t' x.fst) x y) * (d t' * G3 L M x.fst x.snd q'.fst q'.snd * rip (u t' q'.fst) (wave c f q')) = G3 L M l m q.fst q.snd * G3 L M l m q'.fst q'.snd * (rip (u t q.fst) (wave c f q) * d t * d t' * rip (v t l) (v t' l) * rip (u t' q'.fst) (wave c f q'))
      have hp : (⟨l, m⟩ : Ch) ∈ CH nv := mem_sigma.2 ⟨hl', hm⟩
      rw [sum_congr rfl fun p' hp' => by rw [TH_TH (hv _ _) (hv _ _) c hp hp']]
      --> ⊢ ∑ p' ∈ CH nv, (… * if ⟨l, m⟩ = p' then rip (v t l) (v t' p'.fst) else 0) * (d t' * G3 L M p'.fst p'.snd q'.fst q'.snd * rip (u t' q'.fst) (wave c f q')) = …
      simp [hp]; /-> ⊢ … * rip (v t l) (v t' l) * (d t' * G3 L M l m q'.fst q'.snd * rip (u t' q'.fst) (wave c f q')) = … -/ ring
    --> ⊢ ∑ m ∈ range (2 * l + 1), ∑ M ∈ range (2 * L + 1), ∑ j ∈ range T ×ˢ CH nu, G3 L M l m q.fst q.snd * G3 L M l m j.2.fst j.2.snd * (rip (u t q.fst) (wave c f q) * d t * d j.1 * rip (v t l) (v j.1 l) * rip (u j.1 j.2.fst) (wave c f j.2)) = …
    rw [sum_comm]
    --> ⊢ ∑ y ∈ range (2 * L + 1), ∑ x ∈ range (2 * l + 1), ∑ j ∈ range T ×ˢ CH nu, G3 L y l x q.fst q.snd * G3 L y l x j.2.fst j.2.snd * … = …
    simp only [sum_comm (t := range T ×ˢ CH nu), ← sum_mul]
    --> ⊢ ∑ x ∈ range T ×ˢ CH nu, (∑ i ∈ range (2 * L + 1), ∑ i_1 ∈ range (2 * l + 1), G3 L i l i_1 q.fst q.snd * G3 L i l i_1 x.2.fst x.2.snd) * (rip (u t q.fst) (wave c f q) * d t * d x.1 * rip (v t l) (v x.1 l) * rip (u x.1 x.2.fst) (wave c f x.2)) = …
    rw [sum_product, mul_sum]
    --> ⊢ ∑ x ∈ range T, ∑ y ∈ CH nu, (∑ i ∈ range (2 * L + 1), ∑ i_1 ∈ range (2 * l + 1), G3 L i l i_1 q.fst q.snd * G3 L i l i_1 (x, y).2.fst (x, y).2.snd) * (rip (u t q.fst) (wave c f q) * d t * d (x, y).1 * rip (v t l) (v (x, y).1 l) * rip (u (x, y).1 (x, y).2.fst) (wave c f (x, y).2)) = ∑ i ∈ range T, … * (d i * rip (v t l) (v i l) * rip (u i q.fst) (wave c f q))
    refine sum_congr rfl fun t' _ => ?_
    --> t' : ℕ;  x✝ : t' ∈ range T
    --> ⊢ ∑ y ∈ CH nu, (∑ i ∈ range (2 * L + 1), ∑ i_1 ∈ range (2 * l + 1), G3 L i l i_1 q.fst q.snd * G3 L i l i_1 (t', y).2.fst (t', y).2.snd) * (rip (u t q.fst) (wave c f q) * d t * d (t', y).1 * rip (v t l) (v (t', y).1 l) * rip (u (t', y).1 (t', y).2.fst) (wave c f (t', y).2)) = … * (d t' * rip (v t l) (v t' l) * rip (u t' q.fst) (wave c f q))
    dsimp only
    --> ⊢ ∑ y ∈ CH nu, (∑ i ∈ range (2 * L + 1), ∑ i_1 ∈ range (2 * l + 1), G3 L i l i_1 q.fst q.snd * G3 L i l i_1 y.fst y.snd) * (rip (u t q.fst) (wave c f q) * d t * d t' * rip (v t l) (v t' l) * rip (u t' y.fst) (wave c f y)) = …
    rw [sum_congr rfl fun q' hq' => by rw [G3_orth hL hl (mem_CH.1 hq).2 (mem_CH.1 hq').2]]
    --> ⊢ ∑ q' ∈ CH nu, (if q.fst = q'.fst ∧ q.snd = q'.snd then gaunt L l q.fst else 0) * (… * rip (u t' q'.fst) (wave c f q')) = …
    simp [Ch_ext, hq]; /-> ⊢ gaunt L l q.fst * (… * rip (u t' q.fst) (wave c f q)) = … -/ ring
  --> ⊢ ∑ x ∈ range (2 * l + 1), ∑ x_1 ∈ range (2 * L + 1), 2 * (d t * G3 L x_1 l x q.fst q.snd * rip (u t q.fst) (wave c f q) * ∫ (y : Space), TH c a ⟨L, x_1⟩ y * TH c (v t l) ⟨l, x⟩ y * f y) = … * (2 * …)
  · trans 2 * rip (u t q.1) (wave c f q) * d t * (gaunt L l q.1 * rip (fun r => a r * v t l r) (wave c f q))
    --> ⊢ … = 2 * rip (u t q.fst) (wave c f q) * d t * (gaunt L l q.fst * …)
    · rw [← TH_rule ha (hv t l) hf c hL hl hq, sum_comm]
      --> ⊢ ∑ y ∈ range (2 * L + 1), ∑ x ∈ range (2 * l + 1), 2 * (d t * G3 L y l x q.fst q.snd * rip (u t q.fst) (wave c f q) * ∫ (y_1 : Space), TH c a ⟨L, y⟩ y_1 * TH c (v t l) ⟨l, x⟩ y_1 * f y_1) = … * ∑ M ∈ range (2 * L + 1), ∑ m ∈ range (2 * l + 1), G3 L M l m q.fst q.snd * ∫ (y : Space), TH c a ⟨L, M⟩ y * TH c (v t l) ⟨l, m⟩ y * f y
      simp only [mul_sum]; congr! 2; /-> a✝¹ : x✝¹ ∈ range (2 * L + 1);  a✝ : x✝ ∈ range (2 * l + 1)  ⊢ 2 * (d t * G3 L x✝¹ l x✝ q.fst q.snd * rip (u t q.fst) (wave c f q) * ∫ (y : Space), TH c a ⟨L, x✝¹⟩ y * TH c (v t l) ⟨l, x✝⟩ y * f y) = … * (G3 L x✝¹ l x✝ q.fst q.snd * ∫ (y : Space), TH c a ⟨L, x✝¹⟩ y * TH c (v t l) ⟨l, x✝⟩ y * f y) -/ ring
    --> ⊢ 2 * rip (u t q.fst) (wave c f q) * d t * (gaunt L l q.fst * …) = rip (u t q.fst) (wave c f q) * d t * gaunt L l q.fst * (2 * rip (fun r => a r * v t l r) (wave c f q))
    · ring

theorem rip_int {R S : ℝ → ℝ} (hR : Rapid R) (hS : Slow S) : IntegrableOn (fun r => r ^ 2 * (R r * S r)) (Set.Ioi 0) :=
  Integrable.integrableOn (by fun_prop)

theorem rip_sum {ι : Type*} (s : Finset ι) {R : ι → ℝ → ℝ} {S : ℝ → ℝ} (hR : ∀ i, Rapid (R i)) (hS : Slow S) :
    rip (fun r => ∑ i ∈ s, R i r) S = ∑ i ∈ s, rip (R i) S := by
  simp only [rip, sum_mul, mul_sum]
  --> ⊢ ∫ (r : ℝ) in Set.Ioi 0, ∑ i ∈ s, r ^ 2 * (R i r * S r) = ∑ i ∈ s, ∫ (r : ℝ) in Set.Ioi 0, r ^ 2 * (R i r * S r)
  exact integral_finsetSum _ fun i _ => rip_int (hR i) hS

theorem rip_smul (c : ℝ) (R S : ℝ → ℝ) : rip (fun r => c * R r) S = c * rip R S := by
  simp only [rip, ← integral_const_mul]; congr 1; ext; /-> ⊢ x✝ ^ 2 * (c * R x✝ * S x✝) = c * (x✝ ^ 2 * (R x✝ * S x✝)) -/ ring

/-- The commutator's form in one channel. `A L t` and `C L t t'` are the contracted features and coefficients. -/
def chanForm (nL nv T : ℕ) (A : ℕ → ℕ → ℝ → ℝ) (C : ℕ → ℕ → ℕ → ℝ) (v u : ℕ → ℕ → ℝ → ℝ) (k : ℕ) (F : ℝ → ℝ) : ℝ :=
  ∑ t ∈ range T, rip (u t k) F *
    (∑ t' ∈ range T, (∑ L ∈ range nL, ∑ l ∈ range nv, gaunt L l k * (C L t t' * rip (v t l) (v t' l))) * rip (u t' k) F -
      2 * rip (fun r => ∑ L ∈ range nL, ∑ l ∈ range nv, gaunt L l k * (A L t r * v t l r)) F)

theorem Fq_total {a : ℕ → ℕ → ℝ → ℝ} {v u : ℕ → ℕ → ℝ → ℝ} {f : Space → ℝ} (ha : ∀ L s, Slow (a L s)) (hv : ∀ t l, Rapid (v t l))
    (hu : ∀ t l, Rapid (u t l)) (hf : Test f) (c : Space) (d : ℕ → ℕ → ℕ → ℝ) {nL nv : ℕ} (nu S T : ℕ) (hL : nL ≤ 32) (hl : nv ≤ 32) :
    ∑ L ∈ CH nL, ∑ s ∈ range S, Fq (range T ×ˢ CH nu ×ˢ CH nv) (TH c (a L.1 s) L) (fun i => d L.1 s i.1 * G3 L.1 L.2 i.2.2.1 i.2.2.2 i.2.1.1 i.2.1.2)
      (fun i => TH c (v i.1 i.2.2.1) i.2.2) (fun i => TH c (u i.1 i.2.1.1) i.2.1) f =
    ∑ q ∈ CH nu, chanForm nL nv T (fun L t r => ∑ s ∈ range S, d L s t * a L s r)
      (fun L t t' => ∑ s ∈ range S, d L s t * d L s t') v u q.1 (wave c f q) := by
  rw [sum_CH]; dsimp only
  --> ⊢ ∑ l ∈ range nL, ∑ k ∈ range (2 * l + 1), ∑ s ∈ range S, Fq (range T ×ˢ CH nu ×ˢ CH nv) (TH c (a l s) ⟨l, k⟩) (fun i => d l s i.1 * G3 l k i.2.2.fst i.2.2.snd i.2.1.fst i.2.1.snd) … … f = …
  rw [sum_congr rfl fun L hL' => by
    --> L : ℕ;  hL' : L ∈ range nL
    --> ⊢ ∑ k ∈ range (2 * L + 1), ∑ s ∈ range S, Fq (range T ×ˢ CH nu ×ˢ CH nv) (TH c (a L s) ⟨L, k⟩) (fun i => d L s i.1 * G3 L k i.2.2.fst i.2.2.snd i.2.1.fst i.2.1.snd) … … f = ?m.155 L
    rw [sum_comm, sum_congr rfl fun s _ => Fq_sum (ha L s) hv hu hf.rapid c (d L s) nu T ((mem_range.1 hL').trans_le hL) hl]]
  --> ⊢ ∑ L ∈ range nL, ∑ s ∈ range S, ∑ q ∈ CH nu, ∑ t ∈ range T, ∑ l ∈ range nv, rip (u t q.fst) (wave c f q) * d L s t * gaunt L l q.fst * (∑ t' ∈ range T, d L s t' * rip (v t l) (v t' l) * rip (u t' q.fst) (wave c f q) - 2 * rip (fun r => a L s r * v t l r) (wave c f q)) = …
  simp only [sum_comm (t := CH nu)]
  --> ⊢ ∑ y ∈ CH nu, ∑ x ∈ range nL, ∑ x_1 ∈ range S, ∑ t ∈ range T, ∑ l ∈ range nv, rip (u t y.fst) (wave c f y) * d x x_1 t * gaunt x l y.fst * (∑ t' ∈ range T, d x x_1 t' * rip (v t l) (v t' l) * rip (u t' y.fst) (wave c f y) - 2 * rip (fun r => a x x_1 r * v t l r) (wave c f y)) = …
  refine sum_congr rfl fun q _ => ?_
  --> q : Ch;  x✝ : q ∈ CH nu
  --> ⊢ ∑ x ∈ range nL, ∑ x_1 ∈ range S, ∑ t ∈ range T, ∑ l ∈ range nv, rip (u t q.fst) (wave c f q) * d x x_1 t * gaunt x l q.fst * (∑ t' ∈ range T, d x x_1 t' * rip (v t l) (v t' l) * rip (u t' q.fst) (wave c f q) - 2 * rip (fun r => a x x_1 r * v t l r) (wave c f q)) = …
  rw [sum_congr rfl fun L _ => sum_comm, sum_comm]
  --> ⊢ ∑ y ∈ range T, ∑ x ∈ range nL, ∑ x_1 ∈ range S, ∑ l ∈ range nv, rip (u y q.fst) (wave c f q) * d x x_1 y * gaunt x l q.fst * (∑ t' ∈ range T, d x x_1 t' * rip (v y l) (v t' l) * rip (u t' q.fst) (wave c f q) - 2 * rip (fun r => a x x_1 r * v y l r) (wave c f q)) = …
  refine sum_congr rfl fun t _ => ?_
  --> t : ℕ;  x✝ : t ∈ range T  ⊢ (long)
  have W := (test_wave hf c q).rapid.slow
  --> W : Slow (wave c f q)  ⊢ (long)
  have R : ∀ L l s, Rapid fun r => d L s t * (a L s r * v t l r) := fun L l s => ((hv t l).slow_mul (ha L s)).const_mul _
  have R2 := fun L l => (Rapid.sum (range S) fun s _ => R L l s).const_mul (gaunt L l q.1)
  --> R2 : ∀ (L l : ℕ), Rapid fun x => gaunt L l q.fst * ∑ i ∈ range S, d L i t * (a L i x * v t l x)
  --> ⊢ (long)
  simp only [sum_mul, mul_assoc]
  rw [rip_sum _ (fun L => Rapid.sum _ fun l _ => R2 L l) W, sum_comm (s := range T), mul_sum, ← sum_sub_distrib, mul_sum]
  refine sum_congr rfl fun L _ => ?_
  --> L : ℕ;  x✝ : L ∈ range nL  ⊢ (long)
  rw [rip_sum _ (R2 L) W, sum_comm, sum_comm (s := range T), mul_sum, ← sum_sub_distrib, mul_sum]
  refine sum_congr rfl fun l _ => ?_
  --> l : ℕ;  x✝ : l ∈ range nv  ⊢ (long)
  rw [rip_smul, rip_sum _ (R L l) W]
  simp only [rip_smul, mul_sub, mul_sum, sum_sub_distrib]
  rw [sum_comm]
  congr 1
  --> ⊢ ∑ y ∈ range T, ∑ x ∈ range S, rip (u t q.fst) (wave c f q) * (d L x t * (gaunt L l q.fst * (d L x y * (rip (v t l) (v y l) * rip (u y q.fst) (wave c f q))))) = ∑ x ∈ range T, ∑ i ∈ range S, rip (u t q.fst) (wave c f q) * (gaunt L l q.fst * (d L i t * (d L i x * (rip (v t l) (v x l) * rip (u x q.fst) (wave c f q)))))
  · congr! 2; /-> a✝¹ : x✝¹ ∈ range T;  a✝ : x✝ ∈ range S  ⊢ rip (u t q.fst) (wave c f q) * (d L x✝ t * (gaunt L l q.fst * (d L x✝ x✝¹ * (rip (v t l) (v x✝¹ l) * rip (u x✝¹ q.fst) (wave c f q))))) = rip (u t q.fst) (wave c f q) * (gaunt L l q.fst * (d L x✝ t * (d L x✝ x✝¹ * (rip (v t l) (v x✝¹ l) * rip (u x✝¹ q.fst) (wave c f q))))) -/ ring
  --> ⊢ ∑ x ∈ range S, rip (u t q.fst) (wave c f q) * (d L x t * (gaunt L l q.fst * (2 * rip (fun r => a L x r * v t l r) (wave c f q)))) = ∑ i ∈ range S, rip (u t q.fst) (wave c f q) * (2 * (gaunt L l q.fst * (d L i t * rip (fun r => a L i r * v t l r) (wave c f q))))
  · congr! 1; /-> a✝ : x✝ ∈ range S  ⊢ rip (u t q.fst) (wave c f q) * (d L x✝ t * (gaunt L l q.fst * (2 * rip (fun r => a L x✝ r * v t l r) (wave c f q)))) = rip (u t q.fst) (wave c f q) * (2 * (gaunt L l q.fst * (d L x✝ t * rip (fun r => a L x✝ r * v t l r) (wave c f q)))) -/ ring

theorem LB_fluct {up : ℕ} (hN : N ≠ 0) (hP : Pauli up ψ) (hψ : Test ψ) {φ v u : ℕ → ℕ → ℝ → ℝ} (hφ : ∀ L s, Slow (φ L s))
    (hv : ∀ t l, Rapid (v t l)) (hu : ∀ t l, Rapid (u t l)) (c : Space) (lam : ℕ → ℕ → ℝ) (d : ℕ → ℕ → ℕ → ℝ) (sh : Ch → ℕ → ℝ)
    {nL nv nu : ℕ} (S T : ℕ) (hL : nL ≤ 32) (hnv : nv ≤ 32) (hnu : nu ≤ 32)
    (hc : ∀ L < nL, ∀ x y : ℕ → ℝ, ∑ s ∈ range S, (lam L s * x s - ∑ t ∈ range T, d L s t * y t) ^ 2 ≤
      ∑ s ∈ range S, x s ^ 2 + ∑ t ∈ range T, y t ^ 2) :
    LB ψ (fun f =>
      ∑ q ∈ CH nu, chanForm nL nv T (fun L t r => ∑ s ∈ range S, d L s t * (lam L s * φ L s r))
        (fun L t t' => ∑ s ∈ range S, d L s t * d L s t') v u q.1 (wave c f q) -
      ∑ q ∈ CH nv, chanForm nL nu T (fun L t r => ∑ s ∈ range S, d L s t * (lam L s * φ L s r))
        (fun L t t' => ∑ s ∈ range S, d L s t * d L s t') u v q.1 (wave c f q) +
      ∑ t ∈ range T, ∑ q ∈ CH nu, -(2 * ∑ l ∈ range nv, (2 * l + 1) / (4 * π) * rip (v t l) (v t l)) * rip (u t q.1) (wave c f q) ^ 2)
      (∑ L ∈ CH nL, ∑ s ∈ range S, ∫ x, ((∑ i, TH c (φ L.1 s) L (x i) - sh L s) * ψ x) ^ 2) := by
  have ha : ∀ L s, Slow fun r => lam L s * φ L s r := fun L s => by have := hφ L s; /-> L s : ℕ;  this : Slow (φ L s)  ⊢ Slow fun r => lam L s * φ L s r -/ fun_prop
  have sT : ∀ {R : ℝ → ℝ} (L : Ch), Slow R → Slow (TH c R L) := fun {R} L h => by
    --> R : ℝ → ℝ;  L : Ch;  h : Slow R  ⊢ Slow (TH c R L)
    exact Slow.mul (f := fun x : Space => R ‖x - c‖) (by fun_prop) (slow_Ydir c L.1 L.2)
  have h1 := LB.sum (CH nL) fun L _ => LB.sum (range S) fun s _ =>
    LB_comm (range T ×ˢ CH nu ×ˢ CH nv) (fun i => d L.1 s i.1 * G3 L.1 L.2 i.2.2.1 i.2.2.2 i.2.1.1 i.2.1.2)
      (lam L.1 s * sh L s) hN hψ.rapid (sT L (ha L.1 s)) (fun i => rapid_TH (hv i.1 i.2.2.1) c i.2.2) (fun i => rapid_TH (hu i.1 i.2.1.1) c i.2.1)
  refine (h1.add (LB.sum (range T) fun t _ => LB_penalty hP hψ c nL nv nu (hv t) (hu t))).mono (fun f hf => le_of_eq ?_) ?_
  --> f : Space → ℝ;  hf : Test f  ⊢ (long)
  · congr 1
    simp only [sum_sub_distrib]
    rw [← Fq_total ha hv hu hf c d nu S T hL hnv, ← Fq_total ha hu hv hf c d nv S T hL hnu]
    congr 1
    refine sum_congr rfl fun L _ => sum_congr rfl fun s _ => ?_
    --> L : Ch;  x✝¹ : L ∈ CH nL;  s : ℕ;  x✝ : s ∈ range S  ⊢ (long)
    have sw : ∀ F : ℕ × Ch × Ch → ℝ, ∑ i ∈ range T ×ˢ CH nv ×ˢ CH nu, F i = ∑ i ∈ range T ×ˢ CH nu ×ˢ CH nv, F (i.1, i.2.2, i.2.1) := fun F => by
      --> F : ℕ × Ch × Ch → ℝ
      --> ⊢ ∑ i ∈ range T ×ˢ CH nv ×ˢ CH nu, F i = ∑ i ∈ range T ×ˢ CH nu ×ˢ CH nv, F (i.1, i.2.2, i.2.1)
      simp only [sum_product]; /-> ⊢ ∑ x ∈ range T, ∑ x_1 ∈ CH nv, ∑ y ∈ CH nu, F (x, x_1, y) = ∑ x ∈ range T, ∑ x_1 ∈ CH nu, ∑ x_2 ∈ CH nv, F (x, x_2, x_1) -/ exact sum_congr rfl fun _ _ => sum_comm
    simp only [Fq, sw]
    have : ∀ i : ℕ × Ch × Ch, G3 L.1 L.2 i.2.1.1 i.2.1.2 i.2.2.1 i.2.2.2 = G3 L.1 L.2 i.2.2.1 i.2.2.2 i.2.1.1 i.2.1.2 := fun i => by
      --> i : ℕ × Ch × Ch
      --> ⊢ G3 L.fst L.snd i.2.1.fst i.2.1.snd i.2.2.fst i.2.2.snd = G3 L.fst L.snd i.2.2.fst i.2.2.snd i.2.1.fst i.2.1.snd
      unfold G3; congr 1; ext; /-> ⊢ Y L.fst L.snd x✝ * Y i.2.1.fst i.2.1.snd x✝ * Y i.2.2.fst i.2.2.snd x✝ = Y L.fst L.snd x✝ * Y i.2.2.fst i.2.2.snd x✝ * Y i.2.1.fst i.2.1.snd x✝ -/ ring
    simp only [this]
  · rw [sum_neg_distrib, add_neg_le_iff_le_add, sum_comm (s := range T), ← sum_add_distrib]
    refine sum_le_sum fun L hL => ?_
    --> L : Ch;  hL : L ∈ CH nL  ⊢ (long)
    have R1 : ∀ s, Rapid fun x => (∑ i, TH c (φ L.1 s) L (x i) - sh L s) * ψ x := fun s => by
      --> s : ℕ  ⊢ Rapid fun x => (∑ i, TH c (φ L.fst s) L (x i) - sh L s) * ψ x
      simp only [sub_mul, sum_mul]
      --> ⊢ Rapid fun x => ∑ i, TH c (φ L.fst s) L (x i) * ψ x - sh L s * ψ x
      exact (Rapid.sum _ fun i _ => rapid_mulAt (sT L (hφ L.1 s)) hψ.rapid).sub (hψ.rapid.const_mul _)
    have R2 := fun t => rapid_beta c nv nu hψ.rapid (hv t) (hu t) L
    --> R2 : ∀ (t : ℕ), Rapid (beta c nv nu (v t) (u t) ψ L)  ⊢ (long)
    have I1 := fun s (_ : s ∈ range S) => (R1 s).memLp.integrable_sq
    --> I1 : ∀ s ∈ range S, Integrable (fun x => ((∑ i, TH c (φ L.fst s) L (x i) - sh L s) * ψ x) ^ 2) volume
    --> ⊢ (long)
    have I2 := fun t (_ : t ∈ range T) => (R2 t).memLp.integrable_sq
    --> I2 : ∀ t ∈ range T, Integrable (fun x => beta c nv nu (v t) (u t) ψ L x ^ 2) volume  ⊢ (long)
    have I3 := fun s (_ : s ∈ range S) => (((R1 s).const_mul (lam L.1 s)).sub (Rapid.sum (range T) fun t _ => (R2 t).const_mul (d L.1 s t))).memLp.integrable_sq
    --> I3 : ∀ s ∈ range S, Integrable (fun x => (lam L.fst s * ((∑ i, TH c (φ L.fst s) L (x i) - sh L s) * ψ x) - ∑ i ∈ range T, d L.fst s i * beta c nv nu (v i) (u i) ψ L x) ^ 2) volume
    --> ⊢ (long)
    have := integral_mono (integrable_finsetSum _ I3) ((integrable_finsetSum _ I1).add (integrable_finsetSum _ I2))
      fun x => hc L.1 (mem_CH.1 hL).1 _ _
    --> this : ∫ (x : Config N), ∑ i ∈ range S, (lam L.fst i * ((∑ i_1, TH c (φ L.fst i) L (x i_1) - sh L i) * ψ x) - ∑ i_1 ∈ range T, d L.fst i i_1 * beta c nv nu (v i_1) (u i_1) ψ L x) ^ 2 ≤ ∫ (x : Config N), ((fun a => ∑ i ∈ range S, ((∑ i_1, TH c (φ L.fst i) L (a i_1) - sh L i) * ψ a) ^ 2) + fun a => ∑ i ∈ range T, beta c nv nu (v i) (u i) ψ L a ^ 2) x
    --> ⊢ (long)
    rw [integral_add' (integrable_finsetSum _ I1) (integrable_finsetSum _ I2), integral_finsetSum _ I1, integral_finsetSum _ I2, integral_finsetSum _ I3] at this
    --> this : ∑ i ∈ range S, ∫ (a : Config N), (lam L.fst i * … - ∑ i_1 ∈ range T, d L.fst i i_1 * beta c nv nu (v i_1) (u i_1) ψ L a) ^ 2 ≤ (∑ i ∈ range S, ∫ (a : Config N), ((∑ i_1, TH c (φ L.fst i) L (a i_1) - sh L i) * ψ a) ^ 2) + ∑ i ∈ range T, ∫ (a : Config N), beta c nv nu (v i) (u i) ψ L a ^ 2
    --> ⊢ (long)
    refine le_trans (le_of_eq (sum_congr rfl fun s _ => ?_)) this
    --> s : ℕ;  x✝ : s ∈ range S  ⊢ (long)
    congr 1; ext x; congr 2
    --> x : Config N
    --> ⊢ (∑ i, TH c (fun r => lam L.fst s * φ L.fst s r) L (x i) - lam L.fst s * sh L s) * ψ x = lam L.fst s * …
    · simp only [TH, mul_assoc, ← mul_sum]; /-> ⊢ (lam L.fst s * ∑ i, φ L.fst s ‖x i - c‖ * Y L.fst L.snd (‖x i - c‖⁻¹ • (x i - c)) - lam L.fst s * sh L s) * ψ x = lam L.fst s * ((∑ i, φ L.fst s ‖x i - c‖ * Y L.fst L.snd (‖x i - c‖⁻¹ • (x i - c)) - sh L s) * ψ x) -/ ring
    --> x : Config N
    --> ⊢ ∑ i ∈ range T ×ˢ CH nu ×ˢ CH nv, d L.fst s i.1 * G3 L.fst L.snd i.2.2.fst i.2.2.snd i.2.1.fst i.2.1.snd * BB (TH c (v i.1 i.2.2.fst) i.2.2) (TH c (u i.1 i.2.1.fst) i.2.1) ψ x = ∑ i ∈ range T, d L.fst s i * beta c nv nu (v i) (u i) ψ L x
    · simp only [beta, sum_product, mul_sum, mul_assoc]; /-> ⊢ ∑ x_1 ∈ range T, ∑ x_2 ∈ CH nu, ∑ x_3 ∈ CH nv, d L.fst s x_1 * (G3 L.fst L.snd x_3.fst x_3.snd x_2.fst x_2.snd * BB (TH c (v x_1 x_3.fst) x_3) (TH c (u x_1 x_2.fst) x_2) ψ x) = ∑ x_1 ∈ range T, ∑ x_2 ∈ CH nv, ∑ i ∈ CH nu, d L.fst s x_1 * (G3 L.fst L.snd x_2.fst x_2.snd i.fst i.snd * BB (TH c (v x_1 x_2.fst) x_2) (TH c (u x_1 i.fst) i) ψ x) -/ exact sum_congr rfl fun _ _ => sum_comm

end Cu
end
end

-- Module HPoly
section
noncomputable section
namespace Cu
open QM Finset Real Numerics MeasureTheory
open MvPolynomial (X C pderiv)

abbrev Pl := MvPolynomial (Fin 3) ℝ
def ev (P : Pl) (x : Space) : ℝ := MvPolynomial.eval (fun k => x k) P
@[simp] theorem ev_C (a : ℝ) : ev (C a) = fun _ => a := by ext; simp [ev]
@[simp] theorem ev_zero : ev 0 = fun _ => 0 := by ext; simp [ev]
@[simp] theorem ev_one : ev 1 = fun _ => 1 := by ext; simp [ev]
@[simp] theorem ev_X (k : Fin 3) : ev (X k) = fun x => x k := by ext; simp [ev]
@[simp] theorem ev_add (P Q : Pl) : ev (P + Q) = fun x => ev P x + ev Q x := by ext; simp [ev]
@[simp] theorem ev_sub (P Q : Pl) : ev (P - Q) = fun x => ev P x - ev Q x := by ext; simp [ev]
@[simp] theorem ev_mul (P Q : Pl) : ev (P * Q) = fun x => ev P x * ev Q x := by ext; simp [ev]
@[simp] theorem ev_smul (a : ℝ) (Q : Pl) : ev (a • Q) = fun x => a * ev Q x := by ext; simp [ev]

@[fun_prop] theorem diff_ev (P : Pl) : Differentiable ℝ (ev P) := by
  induction P using MvPolynomial.induction_on <;> simp only [ev_C, ev_add, ev_mul, ev_X] <;> fun_prop
def evs (P : Pl) (c x : Space) : ℝ := ev P (x - c)
@[fun_prop] theorem temp_evs (P : Pl) (c : Space) : Tempered (evs P c) := by
  unfold evs
  --> ⊢ Tempered fun x => ev P (x - c)
  induction P using MvPolynomial.induction_on with
  --> a : ℝ  ⊢ Tempered fun x => ev (C a) (x - c)
  | C a => simp only [ev_C]; /-> ⊢ Tempered fun x => a -/ fun_prop
  --> p q : MvPolynomial (Fin 3) ℝ;  hp : Tempered fun x => ev p (x - c)
  --> hq : Tempered fun x => ev q (x - c)  ⊢ Tempered fun x => ev (p + q) (x - c)
  | add p q hp hq => simp only [ev_add]; /-> ⊢ Tempered fun x => ev p (x - c) + ev q (x - c) -/ exact hp.add hq
  --> p : MvPolynomial (Fin 3) ℝ;  k : Fin 3;  hp : Tempered fun x => ev p (x - c)
  --> ⊢ Tempered fun x => ev (p * X k) (x - c)
  | mul_X p k hp => simp only [ev_mul, ev_X, PiLp.sub_apply]; /-> ⊢ Tempered fun x => ev p (x - c) * (x.ofLp k - c.ofLp k) -/ exact hp.mul (by fun_prop)
@[fun_prop] theorem diff_evs (P : Pl) (c : Space) : Differentiable ℝ (evs P c) := by unfold evs; /-> ⊢ Differentiable ℝ fun x => ev P (x - c) -/ fun_prop
theorem pd_ev (P : Pl) (k : Fin 3) (x : Space) : pd (unit k) (ev P) x = ev (pderiv k P) x := …  -- left out, as it's proved elsewhere
theorem pd_evs (P : Pl) (k : Fin 3) (c x : Space) : pd (unit k) (evs P c) x = evs (pderiv k P) c x := by
  unfold evs; /-> ⊢ pd (unit k) (fun x => ev P (x - c)) x = ev ((pderiv k) P) (x - c) -/ rw [pd_translate, pd_ev]
theorem pder_comm (P : Pl) (j k : Fin 3) : pderiv j (pderiv k P) = pderiv k (pderiv j P) := by
  induction P using MvPolynomial.induction_on with
  | C a => simp
  | add p q hp hq => simp [hp, hq]
  | mul_X p i hp =>
    have z : ∀ j k, pderiv j (pderiv k (X i : Pl)) = 0 := fun j k => by
      by_cases h : i = k <;> simp [h, MvPolynomial.pderiv_X, Pi.single_apply]
    simp only [MvPolynomial.pderiv_mul, map_add, hp, z]; ring

structure HH (l : ℕ) (P : Pl) : Prop where
  hom : P.IsHomogeneous l
  lap : ∑ k, pderiv k (pderiv k P) = 0
theorem HH.d {l : ℕ} {P : Pl} (h : HH l P) (k : Fin 3) : HH (l - 1) (pderiv k P) :=
  ⟨h.hom.pderiv, by simp only [pder_comm _ _ k, ← map_sum, h.lap, map_zero]⟩
theorem HH.const {P : Pl} (h : HH 0 P) : ∃ a, P = C a :=
  ⟨_, MvPolynomial.totalDegree_eq_zero_iff_eq_C.1 (Nat.le_zero.1 h.hom.totalDegree_le)⟩
theorem HH.euler {l : ℕ} {P : Pl} (h : HH l P) (x : Space) : ∑ k, x k * ev (pderiv k P) x = l * ev P x := by
  simpa [ev] using congrArg (MvPolynomial.eval fun k => x k) h.hom.sum_X_mul_pderiv
theorem HH.smul {l : ℕ} {P : Pl} (h : HH l P) (t : ℝ) (x : Space) : ev P (t • x) = t ^ l * ev P x := by
  induction l generalizing P with
  --> h : HH 0 P  ⊢ ev P (t • x) = t ^ 0 * ev P x
  | zero => obtain ⟨a, rfl⟩ := h.const; /-> a : ℝ;  h : HH 0 (C a)  ⊢ ev (C a) (t • x) = t ^ 0 * ev (C a) x -/ simp
  | succ l ih =>
    --> ih : ∀ {P : Pl}, HH l P → ev P (t • x) = t ^ l * ev P x;  h : HH (l + 1) P
    --> ⊢ ev P (t • x) = t ^ (l + 1) * ev P x
    apply mul_left_cancel₀ (show ((l + 1 : ℕ) : ℝ) ≠ 0 by positivity)
    --> ⊢ ↑(l + 1) * ev P (t • x) = ↑(l + 1) * (t ^ (l + 1) * ev P x)
    rw [mul_left_comm, ← h.euler, ← h.euler, mul_sum]
    --> ⊢ ∑ k, (t • x).ofLp k * ev ((pderiv k) P) (t • x) = ∑ i, t ^ (l + 1) * (x.ofLp i * ev ((pderiv i) P) x)
    refine sum_congr rfl fun k _ => ?_
    --> k : Fin 3;  x✝ : k ∈ univ
    --> ⊢ (t • x).ofLp k * ev ((pderiv k) P) (t • x) = t ^ (l + 1) * (x.ofLp k * ev ((pderiv k) P) x)
    rw [ih (h.d k)]; simp; /-> ⊢ t * x.ofLp k * (t ^ l * ev ((pderiv k) P) x) = t ^ (l + 1) * (x.ofLp k * ev ((pderiv k) P) x) -/ ring

def Tn (u v : Space) : ℕ → Pl → Pl → ℝ
  | 0, P, Q => ev P u * ev Q v
  | n + 1, P, Q => (∑ k, Tn u v n (pderiv k P) (pderiv k Q)) / (n + 1)
theorem Tn_comm (u v : Space) (n : ℕ) (P Q : Pl) : Tn u v n P Q = Tn v u n Q P := by
  induction n generalizing P Q with
  --> ⊢ Tn u v 0 P Q = Tn v u 0 Q P
  | zero => exact mul_comm _ _
  --> ih : ∀ (P Q : Pl), Tn u v n P Q = Tn v u n Q P  ⊢ Tn u v (n + 1) P Q = Tn v u (n + 1) Q P
  | succ n ih => simp only [Tn, ih]
theorem Tn_zero (u v : Space) (n : ℕ) (Q : Pl) : Tn u v n 0 Q = 0 := by
  induction n generalizing Q <;> simp [Tn, *]
theorem Tn_euler (u v : Space) (n : ℕ) {l : ℕ} {P : Pl} (h : HH l P) (Q : Pl) :
    ∑ k, u k * Tn u v n (pderiv k P) Q = (l - n) * Tn u v n P Q := by
  induction n generalizing P Q l with
  --> ⊢ ∑ k, u.ofLp k * Tn u v 0 ((pderiv k) P) Q = (↑l - ↑0) * Tn u v 0 P Q
  | zero => simp only [Tn, ← mul_assoc, ← sum_mul, h.euler]; /-> ⊢ ↑l * ev P u * ev Q v = (↑l - ↑0) * ev P u * ev Q v -/ simp
  | succ n ih =>
    --> ih : ∀ {l : ℕ} {P : Pl}, HH l P → ∀ (Q : Pl), ∑ k, u.ofLp k * Tn u v n ((pderiv k) P) Q = (↑l - ↑n) * Tn u v n P Q
    --> ⊢ ∑ k, u.ofLp k * Tn u v (n + 1) ((pderiv k) P) Q = (↑l - ↑(n + 1)) * Tn u v (n + 1) P Q
    rcases l with _ | l
    --> h : HH 0 P  ⊢ ∑ k, u.ofLp k * Tn u v (n + 1) ((pderiv k) P) Q = (↑0 - ↑(n + 1)) * Tn u v (n + 1) P Q
    · obtain ⟨a, rfl⟩ := h.const; /-> a : ℝ;  h : HH 0 (C a)  ⊢ ∑ k, u.ofLp k * Tn u v (n + 1) ((pderiv k) (C a)) Q = (↑0 - ↑(n + 1)) * Tn u v (n + 1) (C a) Q -/ simp [Tn, Tn_zero]
    --> h : HH (l + 1) P
    --> ⊢ ∑ k, u.ofLp k * Tn u v (n + 1) ((pderiv k) P) Q = (↑(l + 1) - ↑(n + 1)) * Tn u v (n + 1) P Q
    simp only [Tn, ← mul_div_assoc, ← sum_div, mul_sum]
    --> ⊢ (∑ i, ∑ i_1, u.ofLp i * Tn u v n ((pderiv i_1) ((pderiv i) P)) ((pderiv i_1) Q)) / (↑n + 1) = (∑ i, (↑(l + 1) - ↑(n + 1)) * Tn u v n ((pderiv i) P) ((pderiv i) Q)) / (↑n + 1)
    rw [sum_comm]; congr 1
    --> ⊢ ∑ y, ∑ x, u.ofLp x * Tn u v n ((pderiv y) ((pderiv x) P)) ((pderiv y) Q) = ∑ i, …
    refine sum_congr rfl fun j _ => ?_
    --> j : Fin 3;  x✝ : j ∈ univ
    --> ⊢ ∑ x, u.ofLp x * Tn u v n ((pderiv j) ((pderiv x) P)) ((pderiv j) Q) = (↑(l + 1) - ↑(n + 1)) * Tn u v n ((pderiv j) P) ((pderiv j) Q)
    simp only [pder_comm P j]; rw [ih (h.d j)]; /-> ⊢ (↑(l + 1 - 1) - ↑n) * … = (↑(l + 1) - ↑(n + 1)) * Tn u v n ((pderiv j) P) ((pderiv j) Q) -/ simp
theorem Tn_smul (R : Space) (s t : ℝ) (n : ℕ) {l m : ℕ} {P Q : Pl} (h : HH l P) (g : HH m Q) :
    Tn (s • R) (t • R) n P Q = s ^ (l - n) * t ^ (m - n) * Tn R R n P Q := by
  induction n generalizing P Q l m with
  --> ⊢ Tn (s • R) (t • R) 0 P Q = s ^ (l - 0) * t ^ (m - 0) * Tn R R 0 P Q
  | zero => simp only [Tn, h.smul, g.smul, Nat.sub_zero]; /-> ⊢ s ^ l * ev P R * (t ^ m * ev Q R) = s ^ l * t ^ m * (ev P R * ev Q R) -/ ring
  | succ n ih =>
    --> ih : ∀ {l m : ℕ} {P Q : Pl}, HH l P → HH m Q → Tn (s • R) (t • R) n P Q = s ^ (l - n) * t ^ (m - n) * Tn R R n P Q
    --> ⊢ Tn (s • R) (t • R) (n + 1) P Q = s ^ (l - (n + 1)) * t ^ (m - (n + 1)) * Tn R R (n + 1) P Q
    simp only [Tn, ih (h.d _) (g.d _), ← mul_sum, Nat.sub_sub, add_comm 1 n]; /-> ⊢ (… * ∑ i, Tn R R n ((pderiv i) P) ((pderiv i) Q)) / (↑n + 1) = s ^ (l - (n + 1)) * t ^ (m - (n + 1)) * ((∑ i, Tn R R n ((pderiv i) P) ((pderiv i) Q)) / (↑n + 1)) -/ ring

def GI (p : ℝ) (c A B : Space) (P Q : Pl) : ℝ := ∫ x, evs P A x * evs Q B x * exp (-p * ‖x - c‖ ^ 2)
theorem GI_comm (p : ℝ) (c A B : Space) (P Q : Pl) : GI p c A B P Q = GI p c B A Q P := by
  simp only [GI, mul_comm (evs P A _)]
theorem gauss3 (p : ℝ) (c : Space) : ∫ x : Space, exp (-p * ‖x - c‖ ^ 2) = √(π / p) ^ 3 := by
  rw [integral_sub_right_eq_self (fun x : Space => exp (-p * ‖x‖ ^ 2))]
  --> ⊢ ∫ (x : Space), rexp (-p * ‖x‖ ^ 2) ∂volume = √(π / p) ^ 3
  simp only [HermiteGaussian.exp_norm_sq]
  --> ⊢ ∫ (x : Space), ∏ x_1, rexp (-p * x.ofLp x_1 ^ 2) ∂volume = √(π / p) ^ 3
  rw [HermiteGaussian.integral_prod_coord fun _ x => exp (-p * x ^ 2), integral_gaussian]; /-> ⊢ ∏ k, √(π / p) = √(π / p) ^ 3 -/ simp
theorem GI_rec {p : ℝ} (hp : 0 < p) (c A B : Space) {l : ℕ} {P : Pl} (h : HH l P) (Q : Pl) :
    l * GI p c A B P Q = ∑ k, ((c - A) k * GI p c A B (pderiv k P) Q
      + 1 / (2 * p) * GI p c A B (pderiv k P) (pderiv k Q)) := by
  have tg : Trial fun x : Space => exp (-p * ‖x - c‖ ^ 2) := by fun_prop (disch := positivity)
  have I : ∀ P Q, Integrable fun x => evs P A x * evs Q B x * exp (-p * ‖x - c‖ ^ 2) := fun P Q => by
    --> h : HH l P✝  ⊢ Integrable (fun x => evs P A x * evs Q B x * rexp (-p * ‖x - c‖ ^ 2)) volume
    fun_prop (disch := positivity)
  have S : ∀ F : Fin 3 → Pl, GI p c A B (∑ k, F k) Q = ∑ k, GI p c A B (F k) Q := fun F => by
    --> F : Fin 3 → Pl  ⊢ GI p c A B (∑ k, F k) Q = ∑ k, GI p c A B (F k) Q
    unfold GI; rw [← integral_finsetSum _ fun k _ => I _ _]; /-> ⊢ ∫ (x : Space), evs (∑ k, F k) A x * evs Q B x * rexp (-p * ‖x - c‖ ^ 2) = ∫ (a : Space), ∑ i, evs (F i) A a * evs Q B a * rexp (-p * ‖a - c‖ ^ 2) ∂volume -/ simp [evs, ev, sum_mul]
  have key : ∀ k P, GI p c A B (X k * P) Q = (c - A) k * GI p c A B P Q + 1 / (2 * p) * GI p c A B P (pderiv k Q)
      + 1 / (2 * p) * GI p c A B (pderiv k P) Q := fun k P => by
    --> h : HH l P✝;  k : Fin 3
    --> ⊢ GI p c A B (X k * P) Q = (c - A).ofLp k * GI p c A B P Q + 1 / (2 * p) * GI p c A B P ((pderiv k) Q) + 1 / (2 * p) * GI p c A B ((pderiv k) P) Q
    have b := by_parts ((temp_evs P A).mul (temp_evs Q B)) tg (unit k)
    --> b : ∫ (x : Space), evs P A x * evs Q B x * pd (unit k) (fun x => rexp (-p * ‖x - c‖ ^ 2)) x = -∫ (x : Space), pd (unit k) (fun x => evs P A x * evs Q B x) x * rexp (-p * ‖x - c‖ ^ 2)
    have e1 : ∀ x, evs P A x * evs Q B x * pd (unit k) (fun x : Space => exp (-p * ‖x - c‖ ^ 2)) x =
        2 * p * (c - A) k * (evs P A x * evs Q B x * exp (-p * ‖x - c‖ ^ 2))
        - 2 * p * (evs (X k * P) A x * evs Q B x * exp (-p * ‖x - c‖ ^ 2)) := fun x => by
      --> x : Space
      --> ⊢ evs P A x * evs Q B x * pd (unit k) (fun x => rexp (-p * ‖x - c‖ ^ 2)) x = 2 * p * (c - A).ofLp k * (evs P A x * evs Q B x * rexp (-p * ‖x - c‖ ^ 2)) - 2 * p * (evs (X k * P) A x * evs Q B x * rexp (-p * ‖x - c‖ ^ 2))
      simp (disch := fun_prop) only [pd_exp, pd_const_mul, pd_norm_sq]
      --> ⊢ evs P A x * evs Q B x * (rexp (-p * ‖x - c‖ ^ 2) * (-p * (2 * (x.ofLp k - c.ofLp k)))) = …
      simp only [evs, ev_mul, ev_X, PiLp.sub_apply]; /-> ⊢ ev P (x - A) * ev Q (x - B) * … = 2 * p * (c.ofLp k - A.ofLp k) * (ev P (x - A) * ev Q (x - B) * rexp (-p * ‖x - c‖ ^ 2)) - 2 * p * ((x.ofLp k - A.ofLp k) * ev P (x - A) * ev Q (x - B) * rexp (-p * ‖x - c‖ ^ 2)) -/ ring
    have e2 : ∀ x, pd (unit k) (fun x => evs P A x * evs Q B x) x = evs (pderiv k P) A x * evs Q B x
        + evs P A x * evs (pderiv k Q) B x := fun x => by rw [pd_mul (by fun_prop) (by fun_prop), pd_evs, pd_evs]
    simp only [e1, e2, add_mul] at b
    --> b : ∫ (x : Space), 2 * p * (c - A).ofLp k * (evs P A x * evs Q B x * rexp (-p * ‖x - c‖ ^ 2)) - 2 * p * (evs (X k * P) A x * evs Q B x * rexp (-p * ‖x - c‖ ^ 2)) = -∫ (x : Space), evs ((pderiv k) P) A x * evs Q B x * rexp (-p * ‖x - c‖ ^ 2) + evs P A x * evs ((pderiv k) Q) B x * rexp (-p * ‖x - c‖ ^ 2)
    rw [integral_sub ((I _ _).const_mul _) ((I _ _).const_mul _), integral_add (I _ _) (I _ _),
      integral_const_mul, integral_const_mul] at b
    --> b : 2 * p * (c - A).ofLp k * ∫ (a : Space), evs P A a * evs Q B a * rexp (-p * ‖a - c‖ ^ 2) ∂volume - 2 * p * ∫ (a : Space), evs (X k * P) A a * evs Q B a * rexp (-p * ‖a - c‖ ^ 2) ∂volume = -(∫ (a : Space), evs ((pderiv k) P) A a * evs Q B a * rexp (-p * ‖a - c‖ ^ 2) ∂volume + ∫ (a : Space), evs P A a * evs ((pderiv k) Q) B a * rexp (-p * ‖a - c‖ ^ 2) ∂volume)
    change 2 * p * (c - A) k * GI p c A B _ _ - 2 * p * GI p c A B _ _ = -(GI p c A B _ _ + GI p c A B _ _) at b
    --> b : 2 * p * (c - A).ofLp k * GI p c A B P Q - 2 * p * GI p c A B (X k * P) Q = -(GI p c A B ((pderiv k) P) Q + GI p c A B P ((pderiv k) Q))
    field_simp; /-> ⊢ GI p c A B (X k * P) Q * 2 * p = (c - A).ofLp k * GI p c A B P Q * 2 * p + GI p c A B P ((pderiv k) Q) + GI p c A B ((pderiv k) P) Q -/ linarith
  have : l * GI p c A B P Q = GI p c A B (l • P) Q := by
    unfold GI; rw [← integral_const_mul]; /-> ⊢ ∫ (a : Space), ↑l * (evs P A a * evs Q B a * rexp (-p * ‖a - c‖ ^ 2)) = ∫ (x : Space), evs (l • P) A x * evs Q B x * rexp (-p * ‖x - c‖ ^ 2) -/ simp [evs, ev, mul_assoc]
  rw [this, ← h.hom.sum_X_mul_pderiv, S]
  --> ⊢ ∑ k, GI p c A B (X k * (pderiv k) P) Q = …
  simp only [key]
  --> ⊢ ∑ x, ((c - A).ofLp x * GI p c A B ((pderiv x) P) Q + 1 / (2 * p) * GI p c A B ((pderiv x) P) ((pderiv x) Q) + 1 / (2 * p) * GI p c A B ((pderiv x) ((pderiv x) P)) Q) = ∑ x, ((c - A).ofLp x * GI p c A B ((pderiv x) P) Q + 1 / (2 * p) * GI p c A B ((pderiv x) P) ((pderiv x) Q))
  rw [sum_add_distrib, ← mul_sum, ← S, h.lap]; /-> ⊢ … + 1 / (2 * p) * GI p c A B 0 Q = ∑ x, ((c - A).ofLp x * GI p c A B ((pderiv x) P) Q + 1 / (2 * p) * GI p c A B ((pderiv x) P) ((pderiv x) Q)) -/ simp [GI, evs]
theorem GI_C {p : ℝ} (hp : 0 < p) (c A B : Space) {l : ℕ} {P : Pl} (h : HH l P) (a : ℝ) :
    GI p c A B P (C a) = √(π / p) ^ 3 * a * ev P (c - A) := by
  induction l generalizing P with
  --> h : HH 0 P
  | zero => obtain ⟨b, rfl⟩ := h.const; simp only [GI, evs, ev_C, integral_const_mul, gauss3]; /-> b : ℝ;  h : HH 0 (C b)  ⊢ b * a * √(π / p) ^ 3 = √(π / p) ^ 3 * a * b -/ ring
  | succ l ih =>
    --> ih : ∀ {P : Pl}, HH l P → GI p c A B P (C a) = √(π / p) ^ 3 * a * ev P (c - A);  h : HH (l + 1) P
    apply mul_left_cancel₀ (show ((l + 1 : ℕ) : ℝ) ≠ 0 by positivity)
    --> ⊢ ↑(l + 1) * GI p c A B P (C a) = ↑(l + 1) * (√(π / p) ^ 3 * a * ev P (c - A))
    rw [GI_rec hp _ _ _ h, mul_left_comm, ← h.euler, mul_sum]
    --> ⊢ ∑ k, ((c - A).ofLp k * GI p c A B ((pderiv k) P) (C a) + 1 / (2 * p) * GI p c A B ((pderiv k) P) ((pderiv k) (C a))) = ∑ i, √(π / p) ^ 3 * a * ((c - A).ofLp i * ev ((pderiv i) P) (c - A))
    refine sum_congr rfl fun k _ => ?_
    --> k : Fin 3;  x✝ : k ∈ univ  ⊢ … + … = √(π / p) ^ 3 * a * ((c - A).ofLp k * ev ((pderiv k) P) (c - A))
    rw [ih (h.d k)]; simp only [GI, evs, MvPolynomial.pderiv_C, ev_zero, mul_zero, zero_mul, integral_zero]; /-> ⊢ (c - A).ofLp k * (√(π / p) ^ 3 * a * ev ((pderiv k) P) (c - A)) + 0 = … -/ ring
theorem GI_eq {p : ℝ} (hp : 0 < p) (c A B : Space) {l m N : ℕ} {P Q : Pl} (h : HH l P) (g : HH m Q) (hN : l < N) :
    GI p c A B P Q = ∑ n ∈ range N, √(π / p) ^ 3 * (1 / (2 * p)) ^ n * Tn (c - A) (c - B) n P Q := by
  induction l generalizing P Q m N with
  | zero =>
    --> h : HH 0 P;  hN : 0 < N
    obtain ⟨N, rfl⟩ : ∃ M, N = M + 1 := ⟨N - 1, by omega⟩
    --> ⊢ GI p c A B P Q = ∑ n ∈ range (N + 1), √(π / p) ^ 3 * (1 / (2 * p)) ^ n * Tn (c - A) (c - B) n P Q
    obtain ⟨b, rfl⟩ := h.const
    --> b : ℝ;  h : HH 0 (C b)
    --> ⊢ GI p c A B (C b) Q = ∑ n ∈ range (N + 1), √(π / p) ^ 3 * (1 / (2 * p)) ^ n * Tn (c - A) (c - B) n (C b) Q
    rw [GI_comm, GI_C hp _ _ _ g, sum_range_succ']
    --> ⊢ √(π / p) ^ 3 * b * ev Q (c - B) = ∑ k ∈ range N, √(π / p) ^ 3 * (1 / (2 * p)) ^ (k + 1) * Tn (c - A) (c - B) (k + 1) (C b) Q + √(π / p) ^ 3 * (1 / (2 * p)) ^ 0 * Tn (c - A) (c - B) 0 (C b) Q
    simp only [Tn, MvPolynomial.pderiv_C, Tn_zero, sum_const_zero, zero_div, mul_zero, ev_C]; /-> ⊢ √(π / p) ^ 3 * b * ev Q (c - B) = 0 + √(π / p) ^ 3 * (1 / (2 * p)) ^ 0 * (b * ev Q (c - B)) -/ ring
  | succ l ih =>
    --> ih : ∀ {m N : ℕ} {P Q : Pl}, HH l P → HH m Q → l < N → GI p c A B P Q = ∑ n ∈ range N, √(π / p) ^ 3 * (1 / (2 * p)) ^ n * Tn (c - A) (c - B) n P Q
    --> h : HH (l + 1) P;  hN : l + 1 < N
    obtain ⟨N, rfl⟩ : ∃ M, N = M + 1 := ⟨N - 1, by omega⟩
    --> ⊢ GI p c A B P Q = ∑ n ∈ range (N + 1), √(π / p) ^ 3 * (1 / (2 * p)) ^ n * Tn (c - A) (c - B) n P Q
    apply mul_left_cancel₀ (show ((l + 1 : ℕ) : ℝ) ≠ 0 by positivity)
    --> ⊢ ↑(l + 1) * GI p c A B P Q = ↑(l + 1) * …
    rw [GI_rec hp _ _ _ h, sum_add_distrib]
    --> ⊢ ∑ x, (c - A).ofLp x * GI p c A B ((pderiv x) P) Q + ∑ x, 1 / (2 * p) * GI p c A B ((pderiv x) P) ((pderiv x) Q) = …
    obtain ⟨K, hK⟩ : ∃ K, √(π / p) ^ 3 = K := ⟨_, rfl⟩
    obtain ⟨t, ht⟩ : ∃ t, 1 / (2 * p) = t := ⟨_, rfl⟩
    rw [hK, ht] at ih ⊢
    --> ih : ∀ {m N : ℕ} {P Q : Pl}, HH l P → HH m Q → l < N → GI p c A B P Q = ∑ n ∈ range N, K * t ^ n * Tn (c - A) (c - B) n P Q
    --> ⊢ … = ↑(l + 1) * ∑ n ∈ range (N + 1), K * t ^ n * Tn (c - A) (c - B) n P Q
    have a : ∑ k, (c - A) k * GI p c A B (pderiv k P) Q =
        ∑ n ∈ range (N + 1), K * t ^ n * ((((l + 1 : ℕ) : ℝ) - n) * Tn (c - A) (c - B) n P Q) := by
      simp only [fun k => ih (h.d k) g (show l < N + 1 by omega), ← Tn_euler _ _ _ h, mul_sum]
      --> ⊢ ∑ x, ∑ i ∈ range (N + 1), (c - A).ofLp x * (K * t ^ i * Tn (c - A) (c - B) i ((pderiv x) P) Q) = ∑ x ∈ range (N + 1), ∑ i, K * t ^ x * ((c - A).ofLp i * Tn (c - A) (c - B) x ((pderiv i) P) Q)
      rw [sum_comm]; /-> ⊢ ∑ y ∈ range (N + 1), ∑ x, (c - A).ofLp x * (K * t ^ y * Tn (c - A) (c - B) y ((pderiv x) P) Q) = … -/ exact sum_congr rfl fun _ _ => sum_congr rfl fun _ _ => by ring
    have b : ∑ k, t * GI p c A B (pderiv k P) (pderiv k Q) =
        ∑ n ∈ range (N + 1), K * t ^ n * (n * Tn (c - A) (c - B) n P Q) := by
      rw [sum_range_succ']
      --> ⊢ … = ∑ k ∈ range N, K * t ^ (k + 1) * (↑(k + 1) * Tn (c - A) (c - B) (k + 1) P Q) + K * t ^ 0 * (↑0 * Tn (c - A) (c - B) 0 P Q)
      simp only [fun k => ih (h.d k) (g.d k) (show l < N by omega), mul_sum, Nat.cast_zero, zero_mul, mul_zero, add_zero]
      --> ⊢ ∑ x, ∑ i ∈ range N, t * (K * t ^ i * Tn (c - A) (c - B) i ((pderiv x) P) ((pderiv x) Q)) = …
      rw [sum_comm]; refine sum_congr rfl fun n _ => ?_
      --> n : ℕ;  x✝ : n ∈ range N
      --> ⊢ ∑ x, t * (K * t ^ n * Tn (c - A) (c - B) n ((pderiv x) P) ((pderiv x) Q)) = K * t ^ (n + 1) * (↑(n + 1) * Tn (c - A) (c - B) (n + 1) P Q)
      rw [Tn, Nat.cast_succ, mul_div_cancel₀ _ (by positivity), mul_sum]
      --> ⊢ … = ∑ i, K * t ^ (n + 1) * Tn (c - A) (c - B) n ((pderiv i) P) ((pderiv i) Q)
      exact sum_congr rfl fun _ _ => by ring
    subst ht; refine (congrArg₂ (· + ·) a b).trans ?_
    --> ih : ∀ {m N : ℕ} {P Q : Pl}, HH l P → HH m Q → l < N → GI p c A B P Q = ∑ n ∈ range N, K * (1 / (2 * p)) ^ n * Tn (c - A) (c - B) n P Q
    --> a : … = ∑ n ∈ range (N + 1), K * (1 / (2 * p)) ^ n * …
    --> b : ∑ k, 1 / (2 * p) * … = ∑ n ∈ range (N + 1), K * (1 / (2 * p)) ^ n * (↑n * Tn (c - A) (c - B) n P Q)
    --> ⊢ ∑ n ∈ range (N + 1), K * (1 / (2 * p)) ^ n * ((↑(l + 1) - ↑n) * Tn (c - A) (c - B) n P Q) + ∑ n ∈ range (N + 1), K * (1 / (2 * p)) ^ n * (↑n * Tn (c - A) (c - B) n P Q) = ↑(l + 1) * ∑ n ∈ range (N + 1), K * (1 / (2 * p)) ^ n * Tn (c - A) (c - B) n P Q
    rw [← sum_add_distrib, mul_sum]; /-> ⊢ ∑ x ∈ range (N + 1), (K * (1 / (2 * p)) ^ x * ((↑(l + 1) - ↑x) * Tn (c - A) (c - B) x P Q) + K * (1 / (2 * p)) ^ x * (↑x * Tn (c - A) (c - B) x P Q)) = ∑ i ∈ range (N + 1), ↑(l + 1) * (K * (1 / (2 * p)) ^ i * Tn (c - A) (c - B) i P Q) -/ exact sum_congr rfl fun _ _ => by ring

def RP : ℕ → ℕ → ℕ → Pl
  | 0, n, s => if n = 0 ∧ s = 0 then 1 else 0
  | l + 1, n, s => if l + 1 < n then 0 else if l + 1 = n then
      (2 * l + 1 : ℝ) • (X 0 * RP l l s + (2 * s - 1 : ℝ) • (X 1 * RP l l (1 - s))) else
      (l + 1 - n : ℝ)⁻¹ • ((2 * l + 1 : ℝ) • (X 2 * RP l n s) - (l + n : ℝ) •
        (X 0 * (X 0 * RP (l - 1) n s) + X 1 * (X 1 * RP (l - 1) n s) + X 2 * (X 2 * RP (l - 1) n s)))
theorem RP_lt {l n : ℕ} (h : l < n) (s : ℕ) : RP l n s = 0 := by
  cases l <;> rw [RP] <;> simp [h, h.ne']
theorem hom_smul {P : Pl} {l : ℕ} (h : P.IsHomogeneous l) (a : ℝ) : (a • P).IsHomogeneous l := by
  rw [MvPolynomial.smul_eq_C_mul]; exact h.C_mul a
theorem RP_hom (l n s : ℕ) : (RP l n s).IsHomogeneous l := by
  have hx : ∀ {P : Pl} {l} (k), P.IsHomogeneous l → (X k * P).IsHomogeneous (l + 1) := fun k h => by
    --> P✝ : Pl;  k : Fin 3;  h : MvPolynomial.IsHomogeneous P✝ l✝  ⊢ (X k * P✝).IsHomogeneous (l✝ + 1)
    rw [mul_comm]; /-> ⊢ (P✝ * X k).IsHomogeneous (l✝ + 1) -/ exact h.mul (MvPolynomial.isHomogeneous_X _ _)
  induction l using HermiteGaussian.two_steps generalizing n s with
  --> ⊢ MvPolynomial.IsHomogeneous (RP 0 n s) 0
  | zero => rw [RP]; split_ifs; /-> h✝ : n = 0 ∧ s = 0  ⊢ MvPolynomial.IsHomogeneous 1 0 -/ exacts [MvPolynomial.isHomogeneous_one _ _, MvPolynomial.isHomogeneous_zero _ _ _]
  | succ l a b =>
    --> a : ∀ (n s : ℕ), MvPolynomial.IsHomogeneous (RP l n s) l
    --> b : ∀ (n s : ℕ), MvPolynomial.IsHomogeneous (RP (l - 1) n s) (l - 1)
    --> ⊢ MvPolynomial.IsHomogeneous (RP (l + 1) n s) (l + 1)
    rw [RP]; split_ifs
    --> h✝ : l + 1 < n  ⊢ MvPolynomial.IsHomogeneous 0 (l + 1)
    · exact MvPolynomial.isHomogeneous_zero _ _ _
    --> h✝¹ : ¬l + 1 < n;  h✝ : l + 1 = n
    --> ⊢ MvPolynomial.IsHomogeneous ((2 * ↑l + 1) • (X 0 * RP l l s + (2 * ↑s - 1) • (X 1 * RP l l (1 - s)))) (l + 1)
    · exact hom_smul ((hx _ (a _ _)).add (hom_smul (hx _ (a _ _)) _)) _
    --> h✝¹ : ¬l + 1 < n;  h✝ : ¬l + 1 = n
    --> ⊢ MvPolynomial.IsHomogeneous ((↑l + 1 - ↑n)⁻¹ • ((2 * ↑l + 1) • (X 2 * RP l n s) - (↑l + ↑n) • (X 0 * (X 0 * RP (l - 1) n s) + X 1 * (X 1 * RP (l - 1) n s) + X 2 * (X 2 * RP (l - 1) n s)))) (l + 1)
    refine hom_smul ((hom_smul (hx _ (a _ _)) _).sub ?_) _
    --> ⊢ ((↑l + ↑n) • …).IsHomogeneous (l + 1)
    rcases l with _ | l
    --> a : ∀ (n s : ℕ), MvPolynomial.IsHomogeneous (RP 0 n s) 0
    --> b : ∀ (n s : ℕ), MvPolynomial.IsHomogeneous (RP (0 - 1) n s) (0 - 1);  h✝¹ : ¬0 + 1 < n
    --> h✝ : ¬0 + 1 = n
    --> ⊢ ((↑0 + ↑n) • (X 0 * (X 0 * RP (0 - 1) n s) + X 1 * (X 1 * RP (0 - 1) n s) + X 2 * (X 2 * RP (0 - 1) n s))).IsHomogeneous (0 + 1)
    · obtain rfl : n = 0 := by omega
      --> ⊢ ((↑0 + ↑0) • (X 0 * (X 0 * RP (0 - 1) 0 s) + X 1 * (X 1 * RP (0 - 1) 0 s) + X 2 * (X 2 * RP (0 - 1) 0 s))).IsHomogeneous (0 + 1)
      simpa using MvPolynomial.isHomogeneous_zero _ _ _
    --> a : ∀ (n s : ℕ), MvPolynomial.IsHomogeneous (RP (l + 1) n s) (l + 1)
    --> b : ∀ (n s : ℕ), MvPolynomial.IsHomogeneous (RP (l + 1 - 1) n s) (l + 1 - 1);  h✝¹ : ¬l + 1 + 1 < n
    --> h✝ : ¬l + 1 + 1 = n
    --> ⊢ ((↑(l + 1) + ↑n) • (X 0 * (X 0 * RP (l + 1 - 1) n s) + X 1 * (X 1 * RP (l + 1 - 1) n s) + X 2 * (X 2 * RP (l + 1 - 1) n s))).IsHomogeneous (l + 1 + 1)
    exact hom_smul (((hx _ (hx _ (b _ _))).add (hx _ (hx _ (b _ _)))).add (hx _ (hx _ (b _ _)))) _
theorem nsq3 (x : Space) : ‖x‖ ^ 2 = x 0 ^ 2 + x 1 ^ 2 + x 2 ^ 2 := by
  simp [EuclideanSpace.norm_sq_eq, Fin.sum_univ_three]
theorem RP_diag (n : ℕ) (x : Space) : ev (RP n n 0) x = Harmonic.raw 1 n 0 x ∧
    ev (RP n n 1) x = Harmonic.raw (-Complex.I) n 0 x := by
  induction n with
  --> ⊢ ev (RP 0 0 0) x = Harmonic.raw 1 0 0 x ∧ ev (RP 0 0 1) x = Harmonic.raw (-Complex.I) 0 0 x
  | zero => simp [RP, Harmonic.raw_zero, Harmonic.planar]
  | succ n ih =>
    --> ih : ev (RP n n 0) x = Harmonic.raw 1 n 0 x ∧ ev (RP n n 1) x = Harmonic.raw (-Complex.I) n 0 x
    --> ⊢ ev (RP (n + 1) (n + 1) 0) x = Harmonic.raw 1 (n + 1) 0 x ∧ ev (RP (n + 1) (n + 1) 1) x = Harmonic.raw (-Complex.I) (n + 1) 0 x
    constructor <;> rw [RP] <;>
    simp only [lt_irrefl, if_false, if_true, ev_smul, ev_add, ev_mul, ev_X, Nat.sub_zero, Nat.sub_self, ih.1, ih.2] <;>
    simp [Harmonic.raw_zero, Harmonic.planar, prod_range_succ, pow_succ] <;> ring
theorem RP_ev {n s : ℕ} {c : ℂ} {x : Space} (h : ev (RP n n s) x = Harmonic.raw c n 0 x) (j : ℕ) :
    ev (RP (n + j) n s) x = Harmonic.raw c n j x := by
  induction j using Nat.twoStepInduction with
  --> ⊢ ev (RP (n + 0) n s) x = Harmonic.raw c n 0 x
  | zero => exact h
  | one =>
    --> ⊢ ev (RP (n + 1) n s) x = Harmonic.raw c n 1 x
    rw [RP, if_neg (by omega), if_neg (by omega), Harmonic.raw_one]
    --> ⊢ ev ((↑n + 1 - ↑n)⁻¹ • ((2 * ↑n + 1) • (X 2 * RP n n s) - (↑n + ↑n) • (X 0 * (X 0 * RP (n - 1) n s) + X 1 * (X 1 * RP (n - 1) n s) + X 2 * (X 2 * RP (n - 1) n s)))) x = (fun x => (2 * ↑n + 1) * (x.ofLp 2 * Harmonic.raw c n 0 x)) x
    simp only [ev_smul, ev_add, ev_mul, ev_X, ev_sub, h]
    --> ⊢ (↑n + 1 - ↑n)⁻¹ * (… - (↑n + ↑n) * (x.ofLp 0 * (x.ofLp 0 * ev (RP (n - 1) n s) x) + x.ofLp 1 * (x.ofLp 1 * ev (RP (n - 1) n s) x) + x.ofLp 2 * (x.ofLp 2 * ev (RP (n - 1) n s) x))) = (2 * ↑n + 1) * (x.ofLp 2 * Harmonic.raw c n 0 x)
    rcases n with _ | n
    --> h : ev (RP 0 0 s) x = Harmonic.raw c 0 0 x
    --> ⊢ (↑0 + 1 - ↑0)⁻¹ * ((2 * ↑0 + 1) * (x.ofLp 2 * Harmonic.raw c 0 0 x) - (↑0 + ↑0) * (x.ofLp 0 * (x.ofLp 0 * ev (RP (0 - 1) 0 s) x) + x.ofLp 1 * (x.ofLp 1 * ev (RP (0 - 1) 0 s) x) + x.ofLp 2 * (x.ofLp 2 * ev (RP (0 - 1) 0 s) x))) = (2 * ↑0 + 1) * (x.ofLp 2 * Harmonic.raw c 0 0 x)
    · simp
    --> h : ev (RP (n + 1) (n + 1) s) x = Harmonic.raw c (n + 1) 0 x
    --> ⊢ (↑(n + 1) + 1 - ↑(n + 1))⁻¹ * ((2 * ↑(n + 1) + 1) * (x.ofLp 2 * Harmonic.raw c (n + 1) 0 x) - (↑(n + 1) + ↑(n + 1)) * (x.ofLp 0 * (x.ofLp 0 * ev (RP (n + 1 - 1) (n + 1) s) x) + x.ofLp 1 * (x.ofLp 1 * ev (RP (n + 1 - 1) (n + 1) s) x) + x.ofLp 2 * (x.ofLp 2 * ev (RP (n + 1 - 1) (n + 1) s) x))) = (2 * ↑(n + 1) + 1) * (x.ofLp 2 * Harmonic.raw c (n + 1) 0 x)
    · simp [RP_lt]
  | more j a b =>
    --> a : ev (RP (n + j) n s) x = Harmonic.raw c n j x
    --> b : ev (RP (n + (j + 1)) n s) x = Harmonic.raw c n (j + 1) x
    --> ⊢ ev (RP (n + (j + 2)) n s) x = Harmonic.raw c n (j + 2) x
    rw [← add_assoc] at b
    --> b : ev (RP (n + j + 1) n s) x = Harmonic.raw c n (j + 1) x
    rw [show n + (j + 2) = n + j + 1 + 1 by omega, RP, if_neg (by omega), if_neg (by omega), Harmonic.raw_step]
    --> ⊢ ev ((↑(n + j + 1) + 1 - ↑n)⁻¹ • ((2 * ↑(n + j + 1) + 1) • (X 2 * RP (n + j + 1) n s) - (↑(n + j + 1) + ↑n) • (X 0 * (X 0 * RP (n + j + 1 - 1) n s) + X 1 * (X 1 * RP (n + j + 1 - 1) n s) + X 2 * (X 2 * RP (n + j + 1 - 1) n s)))) x = (fun x => (↑j + 2)⁻¹ * ((2 * ↑j + 2 * ↑n + 3) * (x.ofLp 2 * Harmonic.raw c n (j + 1) x) + -(↑j + 2 * ↑n + 1) * (‖x‖ ^ 2 * Harmonic.raw c n j x))) x
    simp only [ev_smul, ev_add, ev_mul, ev_X, ev_sub, Nat.add_sub_cancel, a, b, nsq3]
    --> ⊢ (↑(n + j + 1) + 1 - ↑n)⁻¹ * ((2 * ↑(n + j + 1) + 1) * … - (↑(n + j + 1) + ↑n) * (x.ofLp 0 * (x.ofLp 0 * Harmonic.raw c n j x) + x.ofLp 1 * (x.ofLp 1 * Harmonic.raw c n j x) + x.ofLp 2 * (x.ofLp 2 * Harmonic.raw c n j x))) = (↑j + 2)⁻¹ * ((2 * ↑j + 2 * ↑n + 3) * (x.ofLp 2 * Harmonic.raw c n (j + 1) x) + -(↑j + 2 * ↑n + 1) * ((x.ofLp 0 ^ 2 + x.ofLp 1 ^ 2 + x.ofLp 2 ^ 2) * Harmonic.raw c n j x))
    push_cast; /-> ⊢ (↑n + ↑j + 1 + 1 - ↑n)⁻¹ * ((2 * (↑n + ↑j + 1) + 1) * … - (↑n + ↑j + 1 + ↑n) * …) = … -/ ring
def YP (l k : ℕ) : Pl := ysc l k • RP l (k - l + (l - k)) (if l ≤ k then 0 else 1)
theorem ev_YP {l k : ℕ} (h : k < 2 * l + 1) : ev (YP l k) = Y l k := by
  have e : ((k : ℤ) - l).natAbs = k - l + (l - k) := by omega
  rw [Y, Harmonic.solid_eq, YP, ev_smul]; ext x
  --> x : Space
  --> ⊢ ysc l k * ev (RP l (k - l + (l - k)) (if l ≤ k then 0 else 1)) x = Harmonic.scale l (↑k - ↑l) * Harmonic.raw (Harmonic.phase (↑k - ↑l)) (↑k - ↑l).natAbs (l - (↑k - ↑l).natAbs) x
  congr 1
  --> ⊢ ysc l k = Harmonic.scale l (↑k - ↑l)
  · simp only [ysc, Harmonic.scale, e, sub_eq_zero, Nat.cast_inj]
  --> ⊢ ev (RP l (k - l + (l - k)) (if l ≤ k then 0 else 1)) x = Harmonic.raw (Harmonic.phase (↑k - ↑l)) (↑k - ↑l).natAbs (l - (↑k - ↑l).natAbs) x
  rw [e]
  --> ⊢ … = Harmonic.raw (Harmonic.phase (↑k - ↑l)) (k - l + (l - k)) (l - (k - l + (l - k))) x
  have hn : k - l + (l - k) ≤ l := by omega
  generalize k - l + (l - k) = n at *
  --> n : ℕ;  e : (↑k - ↑l).natAbs = n;  hn : n ≤ l
  --> ⊢ ev (RP l n (if l ≤ k then 0 else 1)) x = Harmonic.raw (Harmonic.phase (↑k - ↑l)) n (l - n) x
  have := RP_ev (n := n) (s := if l ≤ k then 0 else 1) (c := Harmonic.phase (k - l)) (x := x) (by
    --> ⊢ ev (RP n n (if l ≤ k then 0 else 1)) x = Harmonic.raw (Harmonic.phase (↑k - ↑l)) n 0 x
    by_cases g : l ≤ k <;> simp [Harmonic.phase, g, RP_diag]) (l - n)
  --> this : ev (RP (n + (l - n)) n (if l ≤ k then 0 else 1)) x = Harmonic.raw (Harmonic.phase (↑k - ↑l)) n (l - n) x
  rwa [Nat.add_sub_cancel' hn] at this
theorem HH_YP {l k : ℕ} (h : k < 2 * l + 1) : HH l (YP l k) := by
  refine ⟨hom_smul (RP_hom _ _ _) _, MvPolynomial.funext fun x => ?_⟩
  --> x : Fin 3 → ℝ
  --> ⊢ (MvPolynomial.eval x) (∑ k_1, (pderiv k_1) ((pderiv k_1) (YP l k))) = (MvPolynomial.eval x) 0
  have : lap (Y l k) (WithLp.toLp 2 x) = 0 := lap_solidHarmonic _ _ _
  have e : ∀ P k, pd (unit k) (ev P) = ev (pderiv k P) := fun P k => funext (pd_ev P k)
  rw [← ev_YP h] at this
  --> this : lap (ev (YP l k)) (WithLp.toLp 2 x) = 0
  simp only [lap, e] at this
  --> this : ∑ x_1, ev ((pderiv x_1) ((pderiv x_1) (YP l k))) (WithLp.toLp 2 x) = 0
  simpa [ev] using this

def DD (a b c : ℕ) (P : Pl) : Pl := (pderiv 0)^[a] ((pderiv 1)^[b] ((pderiv 2)^[c] P))
theorem it_add (k : Fin 3) (a : ℕ) (P Q : Pl) : (pderiv k)^[a] (P + Q) = (pderiv k)^[a] P + (pderiv k)^[a] Q := by
  induction a generalizing P Q <;> simp [*]
theorem it_smul (k : Fin 3) (a : ℕ) (t : ℝ) (P : Pl) : (pderiv k)^[a] (t • P) = t • (pderiv k)^[a] P := by
  induction a generalizing P <;> simp [*]
theorem it_comm (j k : Fin 3) (a : ℕ) (P : Pl) : pderiv j ((pderiv k)^[a] P) = (pderiv k)^[a] (pderiv j P) := by
  induction a generalizing P with
  --> ⊢ (pderiv j) ((⇑(pderiv k))^[0] P) = (⇑(pderiv k))^[0] ((pderiv j) P)
  | zero => simp only [Function.iterate_zero, id]
  --> ih : ∀ (P : Pl), (pderiv j) ((⇑(pderiv k))^[a] P) = (⇑(pderiv k))^[a] ((pderiv j) P)
  --> ⊢ (pderiv j) ((⇑(pderiv k))^[a + 1] P) = (⇑(pderiv k))^[a + 1] ((pderiv j) P)
  | succ a ih => rw [Function.iterate_succ_apply, Function.iterate_succ_apply, ih, pder_comm]
theorem it_X (k : Fin 3) (a : ℕ) (P : Pl) :
    (pderiv k)^[a] (X k * P) = X k * (pderiv k)^[a] P + (a : ℝ) • (pderiv k)^[a - 1] P := by
  induction a with
  --> ⊢ (⇑(pderiv k))^[0] (X k * P) = X k * (⇑(pderiv k))^[0] P + ↑0 • (⇑(pderiv k))^[0 - 1] P
  | zero => simp
  | succ a ih =>
    --> ih : (⇑(pderiv k))^[a] (X k * P) = X k * (⇑(pderiv k))^[a] P + ↑a • (⇑(pderiv k))^[a - 1] P
    --> ⊢ (⇑(pderiv k))^[a + 1] (X k * P) = X k * (⇑(pderiv k))^[a + 1] P + ↑(a + 1) • (⇑(pderiv k))^[a + 1 - 1] P
    simp only [Function.iterate_succ_apply', ih, map_add, MvPolynomial.pderiv_mul, MvPolynomial.pderiv_X_self,
      Derivation.map_smul, Nat.add_sub_cancel, one_mul]
    --> ⊢ (⇑(pderiv k))^[a] P + X k * (pderiv k) ((⇑(pderiv k))^[a] P) + ↑a • (pderiv k) ((⇑(pderiv k))^[a - 1] P) = X k * (pderiv k) ((⇑(pderiv k))^[a] P) + ↑(a + 1) • (⇑(pderiv k))^[a] P
    rcases a with _ | a
    --> ih : (⇑(pderiv k))^[0] (X k * P) = X k * (⇑(pderiv k))^[0] P + ↑0 • (⇑(pderiv k))^[0 - 1] P
    --> ⊢ (⇑(pderiv k))^[0] P + X k * (pderiv k) ((⇑(pderiv k))^[0] P) + ↑0 • (pderiv k) ((⇑(pderiv k))^[0 - 1] P) = X k * (pderiv k) ((⇑(pderiv k))^[0] P) + ↑(0 + 1) • (⇑(pderiv k))^[0] P
    · simp [add_comm]
    --> ih : (⇑(pderiv k))^[a + 1] (X k * P) = X k * (⇑(pderiv k))^[a + 1] P + ↑(a + 1) • (⇑(pderiv k))^[a + 1 - 1] P
    --> ⊢ (⇑(pderiv k))^[a + 1] P + X k * (pderiv k) ((⇑(pderiv k))^[a + 1] P) + ↑(a + 1) • (pderiv k) ((⇑(pderiv k))^[a + 1 - 1] P) = X k * (pderiv k) ((⇑(pderiv k))^[a + 1] P) + ↑(a + 1 + 1) • (⇑(pderiv k))^[a + 1] P
    · simp only [Function.iterate_succ_apply', Nat.add_sub_cancel]; push_cast; /-> ⊢ (pderiv k) ((⇑(pderiv k))^[a] P) + X k * (pderiv k) ((pderiv k) ((⇑(pderiv k))^[a] P)) + (↑a + 1) • (pderiv k) ((⇑(pderiv k))^[a] P) = X k * (pderiv k) ((pderiv k) ((⇑(pderiv k))^[a] P)) + (↑a + 1 + 1) • (pderiv k) ((⇑(pderiv k))^[a] P) -/ module
theorem it_X' {j k : Fin 3} (h : j ≠ k) (a : ℕ) (P : Pl) : (pderiv k)^[a] (X j * P) = X j * (pderiv k)^[a] P := by
  induction a generalizing P <;> simp [*, MvPolynomial.pderiv_X_of_ne h]
theorem DD_add (a b c : ℕ) (P Q : Pl) : DD a b c (P + Q) = DD a b c P + DD a b c Q := by simp only [DD, it_add]
theorem DD_smul (a b c : ℕ) (t : ℝ) (P : Pl) : DD a b c (t • P) = t • DD a b c P := by simp only [DD, it_smul]
theorem DD_sub (a b c : ℕ) (P Q : Pl) : DD a b c (P - Q) = DD a b c P - DD a b c Q := by
  rw [eq_sub_iff_add_eq, ← DD_add, sub_add_cancel]
theorem DD_zero (a b c : ℕ) : DD a b c 0 = 0 := by simpa using DD_smul a b c 0 0
theorem DD_X (a b c : ℕ) (P : Pl) : DD a b c (X 0 * P) = X 0 * DD a b c P + (a : ℝ) • DD (a - 1) b c P ∧
    DD a b c (X 1 * P) = X 1 * DD a b c P + (b : ℝ) • DD a (b - 1) c P ∧
    DD a b c (X 2 * P) = X 2 * DD a b c P + (c : ℝ) • DD a b (c - 1) P := by
  simp (disch := decide) only [DD, it_X, it_X', it_add, it_smul, and_self]
theorem DD_one (a b c : ℕ) : DD a b c 1 = if a + b + c = 0 then 1 else 0 := by
  rcases a with _ | a <;> rcases b with _ | b <;> rcases c with _ | c <;> simp [DD]
theorem DD_d (a b c : ℕ) (P : Pl) : pderiv 0 (DD a b c P) = DD (a + 1) b c P ∧
    pderiv 1 (DD a b c P) = DD a (b + 1) c P ∧ pderiv 2 (DD a b c P) = DD a b (c + 1) P := by
  simp only [DD, Function.iterate_succ_apply, it_comm, and_self]

def pos (A : ℕ) : Space := WithLp.toLp 2 fun k : Fin 3 => ax A k
theorem dx_eq (A B : ℕ) (k : Fin 3) : (pos B - pos A) k = dx A B k := by
  by_cases h : A = B <;> simp [dx, pos, h]
theorem dsq_eq (A B : ℕ) : ‖pos B - pos A‖ ^ 2 = dsq A B := by simp only [nsq3, dx_eq]; /-> ⊢ dx A B ↑0 ^ 2 + dx A B ↑1 ^ 2 + dx A B ↑2 ^ 2 = dsq A B -/ rfl
theorem dr_eq (A B l n s a b c : ℕ) (h : a + b + c ≤ 6) :
    dr A B l n s a b c = ev (DD a b c (RP l n s)) (pos B - pos A) := by
  have d0 : dx A B 0 = _ := (dx_eq A B 0).symm
  --> d0 : dx A B 0 = (pos B - pos A).ofLp 0
  have d1 : dx A B 1 = _ := (dx_eq A B 1).symm
  --> d1 : dx A B 1 = (pos B - pos A).ofLp 1
  have d2 : dx A B 2 = _ := (dx_eq A B 2).symm
  --> d2 : dx A B 2 = (pos B - pos A).ofLp 2
  generalize pos B - pos A = R at *
  --> R : Space;  d0 : dx A B 0 = R.ofLp 0;  d1 : dx A B 1 = R.ofLp 1;  d2 : dx A B 2 = R.ofLp 2
  --> ⊢ dr A B l n s a b c = ev (DD a b c (RP l n s)) R
  induction l using HermiteGaussian.two_steps generalizing n s a b c with
  | zero =>
    --> ⊢ dr A B 0 n s a b c = ev (DD a b c (RP 0 n s)) R
    rw [dr, if_neg (by omega), if_pos rfl, RP]
    --> ⊢ (if n = 0 ∧ s = 0 ∧ a + b + c = 0 then 1 else 0) = ev (DD a b c (if n = 0 ∧ s = 0 then 1 else 0)) R
    by_cases g : n = 0 ∧ s = 0
    --> g : n = 0 ∧ s = 0
    · rw [if_pos g, DD_one]; simp only [g, true_and]; /-> ⊢ (if a + b + c = 0 then 1 else 0) = ev (if a + b + c = 0 then 1 else 0) R -/ split_ifs <;> simp
    --> g : ¬(n = 0 ∧ s = 0)
    · rw [if_neg g, if_neg (by tauto), DD_zero]; /-> ⊢ 0 = ev 0 R -/ simp
  | succ l u v =>
    --> u : ∀ (n s a b c : ℕ), a + b + c ≤ 6 → dr A B l n s a b c = ev (DD a b c (RP l n s)) R
    --> v : ∀ (n s a b c : ℕ), a + b + c ≤ 6 → dr A B (l - 1) n s a b c = ev (DD a b c (RP (l - 1) n s)) R
    --> ⊢ dr A B (l + 1) n s a b c = ev (DD a b c (RP (l + 1) n s)) R
    rw [dr, if_neg (by omega), if_neg (by omega), RP]
    simp (disch := omega) only [Nat.add_sub_cancel, show l + 1 - 2 = l - 1 by omega, u, v]
    split_ifs
    --> h✝ : l + 1 < n  ⊢ 0 = ev (DD a b c 0) R
    · simp [DD_zero]
    --> h✝¹ : ¬l + 1 < n;  h✝ : l + 1 = n
    --> ⊢ (2 * ↑(l + 1) - 1) * (dx A B 0 * ev (DD a b c (RP l l s)) R + ↑a * ev (DD (a - 1) b c (RP l l s)) R + (2 * ↑s - 1) * (dx A B 1 * ev (DD a b c (RP l l (1 - s))) R + ↑b * ev (DD a (b - 1) c (RP l l (1 - s))) R)) = ev (DD a b c ((2 * ↑l + 1) • (X 0 * RP l l s + (2 * ↑s - 1) • (X 1 * RP l l (1 - s))))) R
    all_goals
      simp only [DD_smul, DD_add, DD_sub, DD_X, ev_smul, ev_add, ev_mul, ev_X, ev_sub, dsq, d0, d1, d2, Nat.sub_sub]
      push_cast; ring
theorem tn_eq (A B l k m j n a b c : ℕ) (h : n + a + b + c ≤ 6) :
    tn A B l k m j n a b c = Tn (pos B - pos A) (pos B - pos A) n (DD a b c (YP l k)) (DD a b c (YP m j)) := by
  induction n generalizing a b c with
  --> h : 0 + a + b + c ≤ 6
  --> ⊢ tn A B l k m j 0 a b c = Tn (pos B - pos A) (pos B - pos A) 0 (DD a b c (YP l k)) (DD a b c (YP m j))
  | zero => rw [tn, if_pos rfl]; /-> ⊢ dy A B l k a b c * dy A B m j a b c = … -/ simp (disch := omega) only [dy, dr_eq, Tn, YP, DD_smul, ev_smul]
  | succ n ih =>
    --> ih : ∀ (a b c : ℕ), n + a + b + c ≤ 6 → tn A B l k m j n a b c = Tn (pos B - pos A) (pos B - pos A) n (DD a b c (YP l k)) (DD a b c (YP m j))
    --> h : n + 1 + a + b + c ≤ 6
    --> ⊢ tn A B l k m j (n + 1) a b c = Tn (pos B - pos A) (pos B - pos A) (n + 1) (DD a b c (YP l k)) (DD a b c (YP m j))
    rw [tn, if_neg (by omega)]
    --> ⊢ (tn A B l k m j (n + 1 - 1) (a + 1) b c + tn A B l k m j (n + 1 - 1) a (b + 1) c + tn A B l k m j (n + 1 - 1) a b (c + 1)) / ↑(n + 1) = …
    simp (disch := omega) only [Nat.add_sub_cancel, ih, Tn, Fin.sum_univ_three, DD_d, Nat.cast_succ]

/-- A solid harmonic Gaussian. -/
def SG (c : Space) (a : ℝ) (l k : ℕ) (x : Space) : ℝ := Y l k (x - c) * exp (-a * ‖x - c‖ ^ 2)
theorem Y_smul' {l k : ℕ} (h : k < 2 * l + 1) (t : ℝ) (x : Space) : Y l k (t • x) = t ^ l * Y l k x :=
  solidHarmonic_smul (Y_mem h) t x
theorem TH_pow {l k : ℕ} (h : k < 2 * l + 1) (c : Space) (R : ℝ → ℝ) (x : Space) :
    TH c (fun r => r ^ l * R r) ⟨l, k⟩ x = Y l k (x - c) * R ‖x - c‖ := by
  simp only [TH]; rw [mul_right_comm, ← Y_smul' h]
  --> ⊢ Y l k (‖x - c‖ • ‖x - c‖⁻¹ • (x - c)) * R ‖x - c‖ = Y l k (x - c) * R ‖x - c‖
  by_cases g : x - c = 0
  --> g : x - c = 0
  · simp [g]
  --> g : ¬x - c = 0
  · rw [smul_inv_smul₀ (norm_ne_zero_iff.2 g)]
theorem gauss_prod {a b : ℝ} (h : 0 < a + b) (A B x : Space) : exp (-a * ‖x - A‖ ^ 2) * exp (-b * ‖x - B‖ ^ 2) =
    exp (-(a * b / (a + b)) * ‖B - A‖ ^ 2) * exp (-(a + b) * ‖x - (A + (b / (a + b)) • (B - A))‖ ^ 2) := by
  simp only [← exp_add, nsq3, PiLp.sub_apply, PiLp.add_apply, PiLp.smul_apply, smul_eq_mul]
  congr 1; field_simp; ring
theorem SG_GI {a b : ℝ} (h : 0 < a + b) (A B : Space) (P Q : Pl) :
    ∫ x, ev P (x - A) * exp (-a * ‖x - A‖ ^ 2) * (ev Q (x - B) * exp (-b * ‖x - B‖ ^ 2)) =
    exp (-(a * b / (a + b)) * ‖B - A‖ ^ 2) * GI (a + b) (A + (b / (a + b)) • (B - A)) A B P Q := by
  rw [GI, ← integral_const_mul]; congr 1; ext x
  --> x : Space
  --> ⊢ … = … * (evs P A x * evs Q B x * rexp (-(a + b) * ‖x - (A + (b / (a + b)) • (B - A))‖ ^ 2))
  simp only [evs]; /-> ⊢ … = … * (ev P (x - A) * ev Q (x - B) * …) -/ linear_combination ev P (x - A) * ev Q (x - B) * gauss_prod h A B x
theorem hecke {a b : ℝ} (h : 0 < a + b) {l k : ℕ} (hk : k < 2 * l + 1) (c y : Space) :
    ∫ x, SG c a l k x * exp (-b * ‖x - y‖ ^ 2) = √(π / (a + b)) ^ 3 * (b / (a + b)) ^ l * SG c (a * b / (a + b)) l k y := by
  have := SG_GI h c y (YP l k) (C 1)
  --> this : ∫ (x : Space), ev (YP l k) (x - c) * rexp (-a * ‖x - c‖ ^ 2) * (ev (C 1) (x - y) * rexp (-b * ‖x - y‖ ^ 2)) = rexp (-(a * b / (a + b)) * ‖y - c‖ ^ 2) * GI (a + b) (c + (b / (a + b)) • (y - c)) c y (YP l k) (C 1)
  rw [GI_C h _ _ _ (HH_YP hk)] at this
  --> this : … = … * (√(π / (a + b)) ^ 3 * 1 * ev (YP l k) (c + (b / (a + b)) • (y - c) - c))
  simp only [ev_YP hk, ev_C, one_mul, add_sub_cancel_left, Y_smul' hk] at this
  --> this : ∫ (x : Space), Y l k (x - c) * rexp (-a * ‖x - c‖ ^ 2) * rexp (-b * ‖x - y‖ ^ 2) = … * (√(π / (a + b)) ^ 3 * 1 * ((b / (a + b)) ^ l * Y l k (y - c)))
  simp only [SG, this]; /-> ⊢ rexp (-(a * b / (a + b)) * ‖y - c‖ ^ 2) * (√(π / (a + b)) ^ 3 * 1 * ((b / (a + b)) ^ l * Y l k (y - c))) = … * (Y l k (y - c) * rexp (-(a * b / (a + b)) * ‖y - c‖ ^ 2)) -/ ring
theorem SG_SG {a b : ℝ} (h : 0 < a + b) {l k m j : ℕ} (hk : k < 2 * l + 1) (hj : j < 2 * m + 1) (hm : m ≤ 6) (A B : ℕ) :
    ∫ x, SG (pos A) a l k x * SG (pos B) b m j x =
      ∑ n ∈ range (m + 1), ovr a b l m (dsq A B) n * tn A B l k m j n 0 0 0 := by
  have := SG_GI h (pos A) (pos B) (YP l k) (YP m j)
  --> this : ∫ (x : Space), ev (YP l k) (x - pos A) * rexp (-a * ‖x - pos A‖ ^ 2) * (ev (YP m j) (x - pos B) * rexp (-b * ‖x - pos B‖ ^ 2)) = rexp (-(a * b / (a + b)) * ‖pos B - pos A‖ ^ 2) * GI (a + b) (pos A + (b / (a + b)) • (pos B - pos A)) (pos A) (pos B) (YP l k) (YP m j)
  rw [GI_comm, GI_eq h _ _ _ (HH_YP hj) (HH_YP hk) m.lt_succ_self, ev_YP hk, ev_YP hj, mul_sum] at this
  --> this : ∫ (x : Space), Y l k (x - pos A) * rexp (-a * ‖x - pos A‖ ^ 2) * (Y m j (x - pos B) * rexp (-b * ‖x - pos B‖ ^ 2)) = ∑ i ∈ range m.succ, … * (√(π / (a + b)) ^ 3 * (1 / (2 * (a + b))) ^ i * Tn (pos A + (b / (a + b)) • (pos B - pos A) - pos B) (pos A + (b / (a + b)) • (pos B - pos A) - pos A) i (YP m j) (YP l k))
  refine this.trans (sum_congr rfl fun n hn => ?_)
  --> n : ℕ;  hn : n ∈ range (m + 1)
  --> ⊢ rexp (-(a * b / (a + b)) * ‖pos B - pos A‖ ^ 2) * (√(π / (a + b)) ^ 3 * (1 / (2 * (a + b))) ^ n * Tn (pos A + (b / (a + b)) • (pos B - pos A) - pos B) (pos A + (b / (a + b)) • (pos B - pos A) - pos A) n (YP m j) (YP l k)) = …
  have hn := mem_range.1 hn
  --> hn : n < m + 1
  have e : pos A + (b / (a + b)) • (pos B - pos A) - pos B = (-a / (a + b)) • (pos B - pos A) := by
    match_scalars <;> field_simp <;> ring
  rw [Tn_comm, e, add_sub_cancel_left, Tn_smul _ _ _ _ (HH_YP hk) (HH_YP hj), tn_eq _ _ _ _ _ _ _ _ _ _ (by omega), dsq_eq]
  --> ⊢ rexp (-(a * b / (a + b)) * dsq A B) * (… * ((b / (a + b)) ^ (l - n) * (-a / (a + b)) ^ (m - n) * Tn (pos B - pos A) (pos B - pos A) n (YP l k) (YP m j))) = ovr a b l m (dsq A B) n * Tn (pos B - pos A) (pos B - pos A) n (DD 0 0 0 (YP l k)) (DD 0 0 0 (YP m j))
  simp only [ovr, DD, Function.iterate_zero, id]; /-> ⊢ … = √(π / (a + b)) ^ 3 * rexp (-(a * b / (a + b)) * dsq A B) * (1 / (2 * (a + b))) ^ n * (b / (a + b)) ^ (l - n) * (-a / (a + b)) ^ (m - n) * Tn (pos B - pos A) (pos B - pos A) n (YP l k) (YP m j) -/ ring
@[fun_prop] theorem trial_SG {a : ℝ} (ha : 0 < a) (c : Space) (l k : ℕ) : Trial (SG c a l k) := by
  unfold SG; /-> ⊢ Trial fun x => Y l k (x - c) * rexp (-a * ‖x - c‖ ^ 2) -/ fun_prop (disch := positivity)

end Cu
end
end

-- Module Kern
def Kern.Facts : Prop :=
  (Numerics.psd (980 : ℕ) fun «i» «j» : ℕ => (Numerics.«kgm» ((«i» / (4 : ℕ)) / (49 : ℕ)) (Numerics.«chl» ((«i» / (4 : ℕ)) % (49 : ℕ))) (Numerics.«chk» ((«i» / (4 : ℕ)) % (49 : ℕ))) («i» % (4 : ℕ)) ((«j» / (4 : ℕ)) / (49 : ℕ)) (Numerics.«chl» ((«j» / (4 : ℕ)) % (49 : ℕ))) … (the rest restates the numerics in Lean)
section
noncomputable section
namespace Cu
open QM Finset Real Numerics MeasureTheory

section
variable {ι κ : Type*}
def QF (S : Finset ι) (M : ι → ι → ℝ) (x : ι → ℝ) : ℝ := ∑ i ∈ S, ∑ j ∈ S, x i * M i j * x j
theorem QF_add (S : Finset ι) (M N : ι → ι → ℝ) (x : ι → ℝ) : QF S (fun i j => M i j + N i j) x = QF S M x + QF S N x := by
  simp only [QF, mul_add, add_mul, sum_add_distrib]
theorem QF_sub (S : Finset ι) (M N : ι → ι → ℝ) (x : ι → ℝ) : QF S (fun i j => M i j - N i j) x = QF S M x - QF S N x := by
  simp only [QF, mul_sub, sub_mul, sum_sub_distrib]
theorem QF_smul (S : Finset ι) (c : ℝ) (M : ι → ι → ℝ) (x : ι → ℝ) : QF S (fun i j => c * M i j) x = c * QF S M x := by
  simp only [QF, mul_sum]; exact sum_congr rfl fun _ _ => sum_congr rfl fun _ _ => by ring
theorem QF_sum (S : Finset ι) (T : Finset κ) (M : κ → ι → ι → ℝ) (x : ι → ℝ) :
    QF S (fun i j => ∑ k ∈ T, M k i j) x = ∑ k ∈ T, QF S (M k) x := by
  simp only [QF, mul_sum, sum_mul]; rw [sum_comm (s := T)]; exact sum_congr rfl fun _ _ => sum_comm
theorem QF_diag [DecidableEq ι] (S : Finset ι) (c x : ι → ℝ) : QF S (fun i j => if i = j then c i else 0) x = ∑ i ∈ S, c i * x i ^ 2 :=
  sum_congr rfl fun i hi => by simp [hi]; ring
theorem QF_rank (S : Finset ι) (a b x : ι → ℝ) (c : ℝ) :
    QF S (fun i j => a i * c * b j) x = (∑ i ∈ S, x i * a i) * c * ∑ i ∈ S, x i * b i := by
  rw [sum_mul, sum_mul_sum]; /-> ⊢ QF S (fun i j => a i * c * b j) x = ∑ i ∈ S, ∑ j ∈ S, x i * a i * c * (x j * b j) -/ exact sum_congr rfl fun _ _ => sum_congr rfl fun _ _ => by ring
theorem QF_comp (S : Finset ι) (T : Finset κ) (W : ι → κ → ℝ) (G : κ → κ → ℝ) (x : ι → ℝ) :
    QF S (fun s t => ∑ i ∈ T, ∑ j ∈ T, W s i * G i j * W t j) x = QF T G fun j => ∑ s ∈ S, x s * W s j := by
  simp only [QF_sum, QF_rank]; rfl
theorem QF_congr {S : Finset ι} {M N : ι → ι → ℝ} (x : ι → ℝ) (h : ∀ i ∈ S, ∀ j ∈ S, M i j = N i j) : QF S M x = QF S N x :=
  sum_congr rfl fun i hi => sum_congr rfl fun j hj => by rw [h i hi j hj]
theorem QF_block [DecidableEq ι] (S : Finset ι) (T : Finset κ) (M : ι → κ → κ → ℝ) (x : ι × κ → ℝ) :
    QF (S ×ˢ T) (fun p q => if p.1 = q.1 then M p.1 p.2 q.2 else 0) x = ∑ i ∈ S, QF T (M i) fun j => x (i, j) := by
  simp only [QF, sum_product]
  --> ⊢ ∑ x_1 ∈ S, ∑ x_2 ∈ T, ∑ x_3 ∈ S, ∑ x_4 ∈ T, (x (x_1, x_2) * if x_1 = x_3 then M x_1 x_2 x_4 else 0) * x (x_3, x_4) = ∑ i ∈ S, ∑ x_1 ∈ T, ∑ x_2 ∈ T, x (i, x_1) * M i x_1 x_2 * x (i, x_2)
  refine sum_congr rfl fun i hi => sum_congr rfl fun j _ => ?_
  --> i : ι;  hi : i ∈ S;  j : κ;  x✝ : j ∈ T
  --> ⊢ ∑ x_1 ∈ S, ∑ x_2 ∈ T, (x (i, j) * if i = x_1 then M i j x_2 else 0) * x (x_1, x_2) = ∑ x_1 ∈ T, x (i, j) * M i j x_1 * x (i, x_1)
  rw [sum_comm]; /-> ⊢ ∑ y ∈ T, ∑ x_1 ∈ S, (x (i, j) * if i = x_1 then M i j y else 0) * x (x_1, y) = … -/ simp [hi]
theorem psd_QF {n : ℕ} {M : ℕ → ℕ → ℝ} (h : psd n M) (x : ℕ → ℝ) : 0 ≤ QF (range n) M x := h x
theorem sum_divmod (m n : ℕ) (F : ℕ → ℕ → ℝ) : ∑ i ∈ range (m * n), F (i / n) (i % n) = ∑ a ∈ range m, ∑ b ∈ range n, F a b := by
  induction m with
  | zero => simp
  | succ m ih =>
    rw [Nat.succ_mul, sum_range_add, ih, sum_range_succ]; congr 1
    refine sum_congr rfl fun b hb => ?_
    have hb := mem_range.1 hb
    rw [Nat.mul_add_mod_of_lt hb, add_comm, Nat.add_mul_div_right _ _ (by omega), Nat.div_eq_of_lt hb, zero_add]

def KI (w : Space → Space → ℝ) (V : Space → ℝ) (B : ℝ) (φ : (ι → ℝ) → Space → ℝ) (Γ : (ι → ℝ) → ℝ) : Prop :=
  ∃ s : (ι → ℝ) →ₗ[ℝ] ℝ, ∀ θ (x : Fin 68 → Space),
    2 * ∑ j, V (x j) + 2 * ∑ j, φ θ (x j) - B - Γ θ - 2 * s θ ≤ ∑ i, ∑ j, w (x i) (x j)
theorem KI.add {w w' V V' B B'} {φ φ' : (ι → ℝ) → Space → ℝ} {Γ Γ'} (h : KI w V B φ Γ) (g : KI w' V' B' φ' Γ') :
    KI (fun x y => w x y + w' x y) (fun x => V x + V' x) (B + B') (fun θ x => φ θ x + φ' θ x) fun θ => Γ θ + Γ' θ := by
  obtain ⟨s, h⟩ := h; obtain ⟨t, g⟩ := g
  --> s : (ι → ℝ) →ₗ[ℝ] ℝ
  --> h : ∀ (θ : ι → ℝ) (x : Fin 68 → Space), 2 * ∑ j, V (x j) + 2 * ∑ j, φ θ (x j) - B - Γ θ - 2 * s θ ≤ ∑ i, ∑ j, w (x i) (x j)
  --> t : (ι → ℝ) →ₗ[ℝ] ℝ
  --> g : ∀ (θ : ι → ℝ) (x : Fin 68 → Space), 2 * ∑ j, V' (x j) + 2 * ∑ j, φ' θ (x j) - B' - Γ' θ - 2 * t θ ≤ ∑ i, ∑ j, w' (x i) (x j)
  refine ⟨s + t, fun θ x => ?_⟩
  --> θ : ι → ℝ;  x : Fin 68 → Space
  --> ⊢ 2 * ∑ j, (fun x => V x + V' x) (x j) + 2 * ∑ j, (fun θ x => φ θ x + φ' θ x) θ (x j) - (B + B') - (fun θ => Γ θ + Γ' θ) θ - 2 * (s + t) θ ≤ ∑ i, ∑ j, (fun x y => w x y + w' x y) (x i) (x j)
  simp only [sum_add_distrib, LinearMap.add_apply]; /-> ⊢ 2 * (∑ x_1, V (x x_1) + ∑ x_1, V' (x x_1)) + 2 * (∑ x_1, φ θ (x x_1) + ∑ x_1, φ' θ (x x_1)) - (B + B') - (Γ θ + Γ' θ) - 2 * (s θ + t θ) ≤ ∑ x_1, ∑ x_2, w (x x_1) (x x_2) + ∑ x_1, ∑ x_2, w' (x x_1) (x x_2) -/ linarith [h θ x, g θ x]
theorem KI.sum (T : Finset κ) {w : κ → Space → Space → ℝ} {V : κ → Space → ℝ} {B : κ → ℝ} {φ : κ → (ι → ℝ) → Space → ℝ}
    {Γ : κ → (ι → ℝ) → ℝ} (h : ∀ k, KI (w k) (V k) (B k) (φ k) (Γ k)) :
    KI (fun x y => ∑ k ∈ T, w k x y) (fun x => ∑ k ∈ T, V k x) (∑ k ∈ T, B k) (fun θ x => ∑ k ∈ T, φ k θ x) fun θ => ∑ k ∈ T, Γ k θ := by
  classical
  induction T using Finset.induction_on with
  --> ⊢ KI (fun x y => ∑ k ∈ ∅, w k x y) (fun x => ∑ k ∈ ∅, V k x) (∑ k ∈ ∅, B k) (fun θ x => ∑ k ∈ ∅, φ k θ x) fun θ => ∑ k ∈ ∅, Γ k θ
  | empty => exact ⟨0, by simp⟩
  --> a : κ;  s : Finset κ;  ha : a ∉ s
  --> ih : KI (fun x y => ∑ k ∈ s, w k x y) (fun x => ∑ k ∈ s, V k x) (∑ k ∈ s, B k) (fun θ x => ∑ k ∈ s, φ k θ x) fun θ => ∑ k ∈ s, Γ k θ
  --> ⊢ KI (fun x y => ∑ k ∈ insert a s, w k x y) (fun x => ∑ k ∈ insert a s, V k x) (∑ k ∈ insert a s, B k) (fun θ x => ∑ k ∈ insert a s, φ k θ x) fun θ => ∑ k ∈ insert a s, Γ k θ
  | insert a s ha ih => simp only [sum_insert ha]; /-> ⊢ KI (fun x y => w a x y + ∑ k ∈ s, w k x y) (fun x => V a x + ∑ k ∈ s, V k x) (B a + ∑ k ∈ s, B k) (fun θ x => φ a θ x + ∑ k ∈ s, φ k θ x) fun θ => Γ a θ + ∑ k ∈ s, Γ k θ -/ exact (h a).add ih
theorem KI.final {w V B} {φ : (ι → ℝ) → Space → ℝ} {Γ} (h : KI w V B φ Γ) (S : Finset ι) (F : ι → Space → ℝ)
    (hφ : ∀ θ x, φ θ x = ∑ i ∈ S, θ i * F i x) (hΓ : ∀ θ, Γ θ ≤ ∑ i ∈ S, θ i ^ 2) :
    ∃ sh : ι → ℝ, ∀ x : Fin 68 → Space, 2 * ∑ j, V (x j) - B + ∑ i ∈ S, (∑ j, F i (x j) - sh i) ^ 2 ≤ ∑ i, ∑ j, w (x i) (x j) := by
  classical
  obtain ⟨s, h⟩ := h
  --> s : (ι → ℝ) →ₗ[ℝ] ℝ
  --> h : ∀ (θ : ι → ℝ) (x : Fin 68 → Space), 2 * ∑ j, V (x j) + 2 * ∑ j, φ θ (x j) - B - Γ θ - 2 * s θ ≤ ∑ i, ∑ j, w (x i) (x j)
  refine ⟨fun i => s (Pi.single i 1), fun x => ?_⟩
  --> x : Fin 68 → Space
  --> ⊢ 2 * ∑ j, V (x j) - B + ∑ i ∈ S, (∑ j, F i (x j) - (fun i => s (Pi.single i 1)) i) ^ 2 ≤ ∑ i, ∑ j, w (x i) (x j)
  let t := fun i => ∑ j, F i (x j) - s (Pi.single i 1)
  obtain ⟨θ, a, b⟩ : ∃ θ : ι → ℝ, (∀ i ∈ S, θ i = t i) ∧ s θ = ∑ i ∈ S, t i * s (Pi.single i 1) :=
    ⟨∑ i ∈ S, t i • Pi.single i 1, fun i hi => by simp [Pi.single_apply, hi], by simp⟩
  have c := hΓ θ
  --> c : Γ θ ≤ ∑ i ∈ S, θ i ^ 2
  rw [sum_congr rfl fun i hi => by rw [a i hi]] at c
  --> c : Γ θ ≤ ∑ i ∈ S, t i ^ 2
  have d : ∑ j, φ θ (x j) - s θ = ∑ i ∈ S, t i ^ 2 := by
    simp only [hφ, b]; rw [sum_comm, ← sum_sub_distrib]
    --> ⊢ ∑ x_1 ∈ S, (∑ x_2, θ x_1 * F x_1 (x x_2) - t x_1 * s (Pi.single x_1 1)) = ∑ i ∈ S, t i ^ 2
    exact sum_congr rfl fun i hi => by rw [← mul_sum, a i hi]; simp only [t]; /-> i : ι;  hi : i ∈ S  ⊢ (∑ j, F i (x j) - s (Pi.single i 1)) * ∑ j, F i (x j) - (∑ j, F i (x j) - s (Pi.single i 1)) * s (Pi.single i 1) = (∑ j, F i (x j) - s (Pi.single i 1)) ^ 2 -/ ring
  have := h θ x
  --> this : 2 * ∑ j, V (x j) + 2 * ∑ j, φ θ (x j) - B - Γ θ - 2 * s θ ≤ ∑ i, ∑ j, w (x i) (x j)
  simp only [t] at c d ⊢; /-> c : Γ θ ≤ ∑ x_1 ∈ S, (∑ j, F x_1 (x j) - s (Pi.single x_1 1)) ^ 2;  d : ∑ j, φ θ (x j) - s θ = ∑ x_1 ∈ S, (∑ j, F x_1 (x j) - s (Pi.single x_1 1)) ^ 2  ⊢ 2 * ∑ j, V (x j) - B + ∑ x_1 ∈ S, (∑ j, F x_1 (x j) - s (Pi.single x_1 1)) ^ 2 ≤ ∑ i, ∑ j, w (x i) (x j) -/ linarith
theorem KI_gen (g : Space → Space → ℝ) (hg : ∀ x, Rapid (g x)) (h : Space → ℝ) (hh : Rapid h) (J : Finset κ)
    (e : κ → Space → ℝ) (he : ∀ j, Rapid (e j)) (u : κ → (ι → ℝ) → ℝ) (hu : ∀ j, IsLinearMap ℝ (u j)) :
    KI (fun x y => ∫ z, g x z * g y z) (fun x => ∫ z, h z * g x z) (∫ z, h z * h z)
      (fun θ x => ∑ j ∈ J, u j θ * ∫ z, e j z * g x z) fun θ => QF J (fun i j => ∫ z, e i z * e j z) (u · θ) := by
  refine ⟨∑ j ∈ J, (∫ z, e j z * h z) • (hu j).mk', fun θ x => ?_⟩
  --> θ : ι → ℝ;  x : Fin 68 → Space
  --> ⊢ (2 * ∑ j, … (x j) + 2 * ∑ j, … θ (x j) - ∫ (z : Space), h z * h z) - (fun θ => …) θ - 2 * (∑ j ∈ J, (∫ (z : Space), e j z * h z) • IsLinearMap.mk' (u j) ⋯) θ ≤ ∑ i, ∑ j, (fun x y => ∫ (z : Space), g x z * g y z) (x i) (x j)
  have hG : Rapid fun z => ∑ j, g (x j) z := by fun_prop
  have hE : Rapid fun z => ∑ j ∈ J, u j θ * e j z := by fun_prop
  have a : ∀ f, Rapid f → ∑ j, ∫ z, f z * g (x j) z = ∫ z, f z * ∑ j, g (x j) z := fun f hf => by
    --> f : Space → ℝ;  hf : Rapid f
    --> ⊢ ∑ j, ∫ (z : Space), f z * g (x j) z = ∫ (z : Space), f z * ∑ j, g (x j) z
    simp only [mul_sum]; /-> ⊢ ∑ j, ∫ (z : Space), f z * g (x j) z = ∫ (z : Space), ∑ i, f z * g (x i) z -/ rw [integral_finsetSum _ fun j _ => by have := hg (x j); /-> j : Fin 68;  x✝ : j ∈ univ;  this : Rapid (g (x j))  ⊢ Integrable (fun z => f z * g (x j) z) volume -/ fun_prop]
  have b : ∀ f, Rapid f → ∑ j ∈ J, u j θ * ∫ z, e j z * f z = ∫ z, (∑ j ∈ J, u j θ * e j z) * f z := fun f hf => by
    --> f : Space → ℝ;  hf : Rapid f
    --> ⊢ ∑ j ∈ J, u j θ * ∫ (z : Space), e j z * f z = ∫ (z : Space), (∑ j ∈ J, u j θ * e j z) * f z
    simp only [sum_mul, mul_assoc]; rw [integral_finsetSum _ fun j _ => by have := he j; /-> j : κ;  x✝ : j ∈ J;  this : Rapid (e j)  ⊢ Integrable (fun z => u j θ * (e j z * f z)) volume -/ fun_prop]
    --> ⊢ ∑ j ∈ J, u j θ * ∫ (z : Space), e j z * f z = ∑ i ∈ J, ∫ (a : Space), u i θ * (e i a * f a)
    simp only [integral_const_mul]
  have c := integral_sum_mul_sum (μ := volume) (u := e) (w := e) J J (u · θ) (u · θ) fun i _ j _ => by
    --> i : κ;  x✝¹ : i ∈ J;  j : κ;  x✝ : j ∈ J  ⊢ Integrable (fun x => e i x * e j x) volume
    have := he i; have := he j; /-> this✝ : Rapid (e i);  this : Rapid (e j) -/ fun_prop
  --> c : ∫ (x : Space), (∑ i ∈ J, u i θ * e i x) * ∑ j ∈ J, u j θ * e j x = ∑ i ∈ J, ∑ j ∈ J, (u i θ * ∫ (x : Space), e i x * e j x) * u j θ
  simp only [LinearMap.sum_apply, LinearMap.smul_apply, IsLinearMap.mk'_apply, smul_eq_mul, QF, ← c]
  --> ⊢ ((((2 * ∑ x_1, ∫ (z : Space), h z * g (x x_1) z) + 2 * ∑ x_1, ∑ j ∈ J, u j θ * ∫ (z : Space), e j z * g (x x_1) z) - ∫ (z : Space), h z * h z) - ∫ (x : Space), (∑ i ∈ J, u i θ * e i x) * ∑ i ∈ J, u i θ * e i x) - 2 * ∑ d ∈ J, (∫ (z : Space), e d z * h z) * u d θ ≤ ∑ x_1, ∑ x_2, ∫ (z : Space), g (x x_1) z * g (x x_2) z
  simp only [mul_comm _ (u _ θ), b _ hh, b _ (hg _), a _ hh, a _ hE, a _ (hg _)]
  --> ⊢ ((((2 * ∫ (z : Space), h z * ∑ j, g (x j) z) + 2 * ∫ (z : Space), (∑ j ∈ J, u j θ * e j z) * ∑ j, g (x j) z) - ∫ (z : Space), h z * h z) - …) - 2 * ∫ (z : Space), (∑ j ∈ J, u j θ * e j z) * h z ≤ ∑ x_1, ∫ (z : Space), g (x x_1) z * ∑ j, g (x j) z
  simp only [mul_comm (g _ _), a _ hG]
  --> ⊢ … ≤ ∫ (z : Space), (∑ j, g (x j) z) * ∑ j, g (x j) z
  have k : ∀ G E : Space → ℝ, Rapid G → Rapid E → 2 * (∫ z, h z * G z) + 2 * (∫ z, E z * G z) - (∫ z, h z * h z) -
      (∫ z, E z * E z) - 2 * ∫ z, E z * h z ≤ ∫ z, G z * G z := fun G E hG hE => by
    --> G E : Space → ℝ;  hG : Rapid G;  hE : Rapid E
    --> ⊢ ((((2 * ∫ (z : Space), h z * G z) + 2 * ∫ (z : Space), E z * G z) - ∫ (z : Space), h z * h z) - ∫ (z : Space), E z * E z) - 2 * ∫ (z : Space), E z * h z ≤ ∫ (z : Space), G z * G z
    simp only [← integral_const_mul]
    --> ⊢ ((((∫ (a : Space), 2 * (h a * G a)) + ∫ (a : Space), 2 * (E a * G a)) - ∫ (z : Space), h z * h z) - ∫ (z : Space), E z * E z) - ∫ (a : Space), 2 * (E a * h a) ≤ ∫ (z : Space), G z * G z
    rw [← integral_add (by fun_prop) (by fun_prop)]
    --> ⊢ (((∫ (a : Space), 2 * (h a * G a) + 2 * (E a * G a)) - ∫ (z : Space), h z * h z) - ∫ (z : Space), E z * E z) - ∫ (a : Space), 2 * (E a * h a) ≤ ∫ (z : Space), G z * G z
    iterate 3 rw [← integral_sub (by fun_prop) (by fun_prop)]
    --> ⊢ ∫ (a : Space), 2 * (h a * G a) + 2 * (E a * G a) - h a * h a - E a * E a - 2 * (E a * h a) ≤ ∫ (z : Space), G z * G z
    exact integral_mono (by fun_prop) (by fun_prop) fun z => by nlinarith [sq_nonneg (G z - E z - h z)]
  exact k _ _ hG hE
end

theorem pz_pos (x : ℝ) : 0 < pz x := by unfold pz; /-> ⊢ 0 < |x| + 1 / 2 ^ 100 -/ positivity
theorem ag_pos (k : ℕ) : 0 < ag k := by unfold ag; /-> ⊢ 0 < 0.4 / 2 ^ k -/ positivity
theorem al_pos (k : ℕ) : 0 < al k := by unfold al; /-> ⊢ 0 < 0.8 * 2 ^ k -/ positivity
theorem kc_nonneg (a : ℝ) : 0 ≤ kc a := by unfold kc; /-> ⊢ 0 ≤ 0.693145 * √(a / π) -/ positivity
theorem kg_pos {a : ℝ} (h : 0 < a) (b : ℝ) : 0 < kg a (pz b) := by have := pz_pos b; unfold kg; /-> this : 0 < pz b  ⊢ 0 < pz b * (2 * a) / (pz b + 2 * a) -/ positivity
theorem aty_lt (A : ℕ) : aty A < 3 := by unfold aty; /-> ⊢ (if A = 0 then 0 else if A < 5 then 1 else 2) < 3 -/ split_ifs <;> omega
theorem gg_eq {a b : ℝ} (h : 0 < a + b) (A B : Space) :
    ∫ x : Space, exp (-a * ‖x - A‖ ^ 2) * exp (-b * ‖x - B‖ ^ 2) = gg a b (‖B - A‖ ^ 2) := by
  simp only [gauss_prod h, integral_const_mul, gauss3, gg]; /-> ⊢ rexp (-(a * b / (a + b)) * ‖B - A‖ ^ 2) * √(π / (a + b)) ^ 3 = √(π / (a + b)) ^ 3 * rexp (-(a * b / (a + b)) * ‖B - A‖ ^ 2) -/ ring
def gr (l : ℕ) (a r : ℝ) : ℝ := r ^ l * exp (-a * r ^ 2)
theorem rapid_gr {a : ℝ} (h : 0 < a) (l : ℕ) : Rapid (gr l a) := by unfold gr; /-> ⊢ Rapid fun r => r ^ l * rexp (-a * r ^ 2) -/ fun_prop (disch := positivity)
theorem TH_gr {p : Ch} (h : p.2 < 2 * p.1 + 1) (c : Space) (a : ℝ) : TH c (gr p.1 a) p = SG c a p.1 p.2 :=
  funext fun x => TH_pow h c _ x
theorem rip_gr {a b : ℝ} (h : 0 < a + b) (l : ℕ) : rip (gr l a) (gr l b) = rg l (a + b) := by
  have := integral_rpow_mul_exp_neg_mul_rpow (p := 2) (q := (2 * l + 2 : ℕ)) two_pos (lt_of_lt_of_le (by norm_num) (Nat.cast_nonneg _)) h
  --> this : ∫ (x : ℝ) in Set.Ioi 0, x ^ ↑(2 * l + 2) * rexp (-(a + b) * x ^ 2) = (a + b) ^ (-(↑(2 * l + 2) + 1) / 2) * (1 / 2) * Gamma ((↑(2 * l + 2) + 1) / 2)
  simp only [rpow_natCast, rpow_two] at this
  --> this : ∫ (x : ℝ) in Set.Ioi 0, x ^ (2 * l + 2) * rexp (-(a + b) * x ^ 2) = …
  refine Eq.trans ?_ (this.trans ?_)
  --> ⊢ rip (gr l a) (gr l b) = ∫ (x : ℝ) in Set.Ioi 0, x ^ (2 * l + 2) * rexp (-(a + b) * x ^ 2)
  · unfold rip gr; congr 1; ext r; rw [neg_add, add_mul, exp_add]; /-> r : ℝ  ⊢ r ^ 2 * (r ^ l * rexp (-a * r ^ 2) * (r ^ l * rexp (-b * r ^ 2))) = r ^ (2 * l + 2) * (rexp (-a * r ^ 2) * rexp (-b * r ^ 2)) -/ ring
  --> ⊢ (a + b) ^ (-(↑(2 * l + 2) + 1) / 2) * (1 / 2) * Gamma ((↑(2 * l + 2) + 1) / 2) = rg l (a + b)
  clear this; generalize a + b = p at h
  --> p : ℝ;  h : 0 < p
  --> ⊢ p ^ (-(↑(2 * l + 2) + 1) / 2) * (1 / 2) * Gamma ((↑(2 * l + 2) + 1) / 2) = rg l p
  induction l with
  | zero =>
    --> ⊢ p ^ (-(↑(2 * 0 + 2) + 1) / 2) * (1 / 2) * Gamma ((↑(2 * 0 + 2) + 1) / 2) = rg 0 p
    rw [show (((2 * 0 + 2 : ℕ) : ℝ) + 1) / 2 = 1 / 2 + 1 by norm_num, show -(((2 * 0 + 2 : ℕ) : ℝ) + 1) / 2 = -(1 / 2 + 1) by norm_num,
      Gamma_add_one (by norm_num), Gamma_one_half_eq, rpow_neg h.le, rpow_add h, ← sqrt_eq_rpow]
    --> ⊢ (√p * p ^ 1)⁻¹ * (1 / 2) * (1 / 2 * √π) = rg 0 p
    simp only [rg, range_zero, prod_empty, rpow_one, sqrt_div pi_pos.le]; /-> ⊢ (√p * p)⁻¹ * (1 / 2) * (1 / 2 * √π) = √π / √p / (4 * p) * 1 -/ ring
  | succ l ih =>
    --> ih : p ^ (-(↑(2 * l + 2) + 1) / 2) * (1 / 2) * Gamma ((↑(2 * l + 2) + 1) / 2) = rg l p
    --> ⊢ p ^ (-(↑(2 * (l + 1) + 2) + 1) / 2) * (1 / 2) * Gamma ((↑(2 * (l + 1) + 2) + 1) / 2) = rg (l + 1) p
    rw [rg, prod_range_succ, ← mul_assoc, ← rg, ← ih, show (((2 * (l + 1) + 2 : ℕ) : ℝ) + 1) / 2 = (((2 * l + 2 : ℕ) : ℝ) + 1) / 2 + 1 by push_cast; /-> ⊢ (2 * (↑l + 1) + 2 + 1) / 2 = (2 * ↑l + 2 + 1) / 2 + 1 -/ ring,
      show -(((2 * (l + 1) + 2 : ℕ) : ℝ) + 1) / 2 = -(((2 * l + 2 : ℕ) : ℝ) + 1) / 2 - 1 by push_cast; /-> ⊢ -(2 * (↑l + 1) + 2 + 1) / 2 = -(2 * ↑l + 2 + 1) / 2 - 1 -/ ring,
      Gamma_add_one (by positivity), rpow_sub_one h.ne']
    --> ⊢ p ^ (-(↑(2 * l + 2) + 1) / 2) / p * (1 / 2) * ((↑(2 * l + 2) + 1) / 2 * Gamma ((↑(2 * l + 2) + 1) / 2)) = p ^ (-(↑(2 * l + 2) + 1) / 2) * (1 / 2) * Gamma ((↑(2 * l + 2) + 1) / 2) * ((2 * ↑l + 3) / (2 * p))
    push_cast; /-> ⊢ p ^ (-(2 * ↑l + 2 + 1) / 2) / p * (1 / 2) * ((2 * ↑l + 2 + 1) / 2 * Gamma ((2 * ↑l + 2 + 1) / 2)) = p ^ (-(2 * ↑l + 2 + 1) / 2) * (1 / 2) * Gamma ((2 * ↑l + 2 + 1) / 2) * ((2 * ↑l + 3) / (2 * p)) -/ ring
theorem SG_same {a b : ℝ} (ha : 0 < a) (hb : 0 < b) (c : Space) {p q : Ch} {n m : ℕ} (hp : p ∈ CH n) (hq : q ∈ CH m) :
    ∫ x, SG c a p.1 p.2 x * SG c b q.1 q.2 x = if p = q then rg p.1 (a + b) else 0 := by
  rw [← TH_gr (mem_CH.1 hp).2, ← TH_gr (mem_CH.1 hq).2, TH_TH (rapid_gr ha _) (rapid_gr hb _) c hp hq]
  --> ⊢ (if p = q then rip (gr p.fst a) (gr q.fst b) else 0) = if p = q then rg p.fst (a + b) else 0
  split_ifs with h
  --> h : p = q  ⊢ rip (gr p.fst a) (gr q.fst b) = rg p.fst (a + b)
  · rw [h, rip_gr (by positivity)]
  --> h : ¬p = q  ⊢ 0 = 0
  · rfl

theorem KI_gauss {ι κ α : Type*} {a : ℝ} (ha : 0 < a) (f : Space → ℝ) (I : Finset α) (h b : α → ℝ) (A : α → ℕ)
    (J : Finset κ) (β : κ → ℝ) (B : κ → ℕ) (p : κ → Ch) (hp : ∀ j ∈ J, (p j).2 < 2 * (p j).1 + 1)
    (u : κ → (ι → ℝ) → ℝ) (hu : ∀ j, IsLinearMap ℝ (u j)) :
    KI (fun x y => f x * f y * (kc a * exp (-a * ‖y - x‖ ^ 2)))
      (fun x => f x * ∑ i ∈ I, h i * kp a (pz (b i)) 0 * gr 0 (kg a (pz (b i))) ‖x - pos (A i)‖)
      (∑ i ∈ I, ∑ j ∈ I, h i * gg (pz (b i)) (pz (b j)) (dsq (A i) (A j)) * h j)
      (fun θ x => ∑ j ∈ J, u j θ * (f x * kp a (pz (β j)) (p j).1 * TH (pos (B j)) (gr (p j).1 (kg a (pz (β j)))) (p j) x))
      fun θ => QF J (fun i j => ∫ z, SG (pos (B i)) (pz (β i)) (p i).1 (p i).2 z * SG (pos (B j)) (pz (β j)) (p j).1 (p j).2 z) (u · θ) := by
  have r : ∀ i, Rapid fun z : Space => exp (-pz (b i) * ‖z - pos (A i)‖ ^ 2) := fun i => by
    --> i : α  ⊢ Rapid fun z => rexp (-pz (b i) * ‖z - pos (A i)‖ ^ 2)
    have := pz_pos (b i); /-> this : 0 < pz (b i) -/ fun_prop (disch := positivity)
  have r2 : ∀ x, Rapid fun z : Space => exp (-(2 * a) * ‖z - x‖ ^ 2) := fun i => by fun_prop (disch := positivity)
  have := KI_gen (fun x z => f x * kn a * exp (-(2 * a) * ‖z - x‖ ^ 2)) (fun x => by fun_prop (disch := positivity))
    (fun z => ∑ i ∈ I, h i * exp (-pz (b i) * ‖z - pos (A i)‖ ^ 2)) (by fun_prop (disch := exact pz_pos _)) J
    (fun j => SG (pos (B j)) (pz (β j)) (p j).1 (p j).2) (fun j => (trial_SG (pz_pos _) _ _ _).rapid) u hu
  convert this using 1
  --> ⊢ … = fun x y => ∫ (z : Space), f x * kn a * rexp (-(2 * a) * ‖z - x‖ ^ 2) * (f y * kn a * rexp (-(2 * a) * ‖z - y‖ ^ 2))
  · ext x y
    --> x y : Space
    --> ⊢ f x * f y * (kc a * rexp (-a * ‖y - x‖ ^ 2)) = ∫ (z : Space), f x * kn a * rexp (-(2 * a) * ‖z - x‖ ^ 2) * (f y * kn a * rexp (-(2 * a) * ‖z - y‖ ^ 2))
    simp only [mul_mul_mul_comm (f x * kn a), integral_const_mul, gg_eq (show 0 < 2 * a + 2 * a by positivity), gg]
    --> ⊢ … = f x * kn a * (f y * kn a) * (√(π / (2 * a + 2 * a)) ^ 3 * rexp (-(2 * a * (2 * a) / (2 * a + 2 * a)) * ‖y - x‖ ^ 2))
    have : kn a ^ 2 * √(π / (2 * a + 2 * a)) ^ 3 = kc a := by
      have := kc_nonneg a
      --> this : 0 ≤ kc a
      rw [kn, sq_sqrt (by positivity), div_mul_cancel₀ _ (by positivity)]
    rw [← this, show 2 * a * (2 * a) / (2 * a + 2 * a) = a by field_simp; ring]; /-> ⊢ f x * f y * (kn a ^ 2 * √(π / (2 * a + 2 * a)) ^ 3 * rexp (-a * ‖y - x‖ ^ 2)) = f x * kn a * (f y * kn a) * (√(π / (2 * a + 2 * a)) ^ 3 * rexp (-a * ‖y - x‖ ^ 2)) -/ ring
  --> ⊢ … = fun x => ∫ (z : Space), (∑ i ∈ I, h i * rexp (-pz (b i) * ‖z - pos (A i)‖ ^ 2)) * (f x * kn a * rexp (-(2 * a) * ‖z - x‖ ^ 2))
  · ext x; simp only [sum_mul, mul_mul_mul_comm _ _ (f x * kn a)]
    --> x : Space
    --> ⊢ … = ∫ (z : Space), ∑ x_1 ∈ I, h x_1 * (f x * kn a) * (rexp (-pz (b x_1) * ‖z - pos (A x_1)‖ ^ 2) * rexp (-(2 * a) * ‖z - x‖ ^ 2))
    rw [integral_finsetSum _ fun i _ => by have := pz_pos (b i); fun_prop (disch := positivity), mul_sum]
    --> ⊢ ∑ i ∈ I, f x * (h i * kp a (pz (b i)) 0 * …) = ∑ i ∈ I, ∫ (a_1 : Space), h i * (f x * kn a) * (rexp (-pz (b i) * ‖a_1 - pos (A i)‖ ^ 2) * rexp (-(2 * a) * ‖a_1 - x‖ ^ 2))
    refine sum_congr rfl fun i _ => ?_
    --> i : α;  x✝ : i ∈ I
    --> ⊢ f x * (h i * kp a (pz (b i)) 0 * gr 0 (kg a (pz (b i))) ‖x - pos (A i)‖) = ∫ (a_1 : Space), h i * (f x * kn a) * (rexp (-pz (b i) * ‖a_1 - pos (A i)‖ ^ 2) * rexp (-(2 * a) * ‖a_1 - x‖ ^ 2))
    have := pz_pos (b i)
    --> this : 0 < pz (b i)
    rw [integral_const_mul, gg_eq (by positivity)]; simp only [gg, kp, kg, gr]; /-> ⊢ f x * (h i * (kn a * √(π / (pz (b i) + 2 * a)) ^ 3 * (2 * a / (pz (b i) + 2 * a)) ^ 0) * (‖x - pos (A i)‖ ^ 0 * rexp (-(pz (b i) * (2 * a) / (pz (b i) + 2 * a)) * ‖x - pos (A i)‖ ^ 2))) = h i * (f x * kn a) * (√(π / (pz (b i) + 2 * a)) ^ 3 * rexp (-(pz (b i) * (2 * a) / (pz (b i) + 2 * a)) * ‖x - pos (A i)‖ ^ 2)) -/ ring
  --> ⊢ ∑ i ∈ I, … = ∫ (z : Space), (∑ i ∈ I, h i * rexp (-pz (b i) * ‖z - pos (A i)‖ ^ 2)) * ∑ i ∈ I, h i * rexp (-pz (b i) * ‖z - pos (A i)‖ ^ 2)
  · rw [integral_sum_mul_sum _ _ _ _ fun i _ j _ => by have := pz_pos (b i); have := pz_pos (b j); /-> i : α;  x✝¹ : i ∈ I;  j : α;  x✝ : j ∈ I;  this✝ : 0 < pz (b i);  this : 0 < pz (b j)  ⊢ Integrable (fun x => rexp (-pz (b i) * ‖x - pos (A i)‖ ^ 2) * rexp (-pz (b j) * ‖x - pos (A j)‖ ^ 2)) volume -/ fun_prop (disch := positivity)]
    --> ⊢ … = ∑ i ∈ I, ∑ j ∈ I, (h i * ∫ (x : Space), rexp (-pz (b i) * ‖x - pos (A i)‖ ^ 2) * rexp (-pz (b j) * ‖x - pos (A j)‖ ^ 2)) * h j
    simp only [gg_eq (add_pos (pz_pos _) (pz_pos _)), dsq_eq]
  --> ⊢ … = fun θ x => ∑ j ∈ J, u j θ * ∫ (z : Space), … * (f x * kn a * rexp (-(2 * a) * ‖z - x‖ ^ 2))
  · ext θ x; refine sum_congr rfl fun j hj => ?_
    --> θ : ι → ℝ;  x : Space;  j : κ;  hj : j ∈ J
    --> ⊢ u j θ * (f x * kp a (pz (β j)) (p j).fst * TH (pos (B j)) (gr (p j).fst (kg a (pz (β j)))) (p j) x) = u j θ * ∫ (z : Space), SG (pos (B j)) (pz (β j)) (p j).fst (p j).snd z * (f x * kn a * rexp (-(2 * a) * ‖z - x‖ ^ 2))
    have := pz_pos (β j)
    --> this : 0 < pz (β j)
    simp only [mul_left_comm _ (f x * kn a), integral_const_mul]
    --> ⊢ … = f x * kn a * (u j θ * ∫ (a_1 : Space), SG (pos (B j)) (pz (β j)) (p j).fst (p j).snd a_1 * rexp (-(2 * a) * ‖a_1 - x‖ ^ 2))
    rw [hecke (by positivity) (hp j hj), TH_gr (hp j hj)]; simp only [kp, kg]; /-> ⊢ u j θ * (f x * (kn a * √(π / (pz (β j) + 2 * a)) ^ 3 * (2 * a / (pz (β j) + 2 * a)) ^ (p j).fst) * SG (pos (B j)) (pz (β j) * (2 * a) / (pz (β j) + 2 * a)) (p j).fst (p j).snd x) = f x * kn a * (u j θ * (√(π / (pz (β j) + 2 * a)) ^ 3 * (2 * a / (pz (β j) + 2 * a)) ^ (p j).fst * SG (pos (B j)) (pz (β j) * (2 * a) / (pz (β j) + 2 * a)) (p j).fst (p j).snd x)) -/ ring

def ff (y k : ℕ) (r : ℝ) : ℝ := fa y k * (gr 0 (pz (fb0 y k)) r * ∑ j ∈ range (fm y k), (1 + -1 * gr 0 (pz (fb0 y k)) r) ^ j)
def phi (y L s : ℕ) (r : ℝ) : ℝ :=
  ∑ k ∈ range 16, ∑ j ∈ range 17, wl y L s k j * (kp (al k) (pz (bl0 y k j)) L * (ff y k r * gr L (kg (al k) (pz (bl0 y k j))) r)) +
  ∑ j ∈ range 4, wg y L s j * ∑ k ∈ range 36, wk k L j * kp (ag k) (pz (bg0 k L j)) L * gr L (kg (ag k) (pz (bg0 k L j))) r
def VH (y : ℕ) (r : ℝ) : ℝ :=
  ∑ k ∈ range 16, ff y k r * ∑ j ∈ range 17, hloc y k j * kp (al k) (pz (bl0 y k j)) 0 * gr 0 (kg (al k) (pz (bl0 y k j))) r +
  ∑ k ∈ range 36, ∑ j ∈ range 10, hglo y k j * kp (ag k) (pz (bh0 k j)) 0 * gr 0 (kg (ag k) (pz (bh0 k j))) r
def Wr (y : ℕ) (r : ℝ) : ℝ := VH y r - az y / r - (∑ k ∈ range 16, kc (al k) * (ff y k r * ff y k r)) / 2
theorem slow_phi (y L s : ℕ) : Slow (phi y L s) := by
  unfold phi ff gr; /-> ⊢ Slow fun r => ∑ k ∈ range 16, ∑ j ∈ range 17, wl y L s k j * (kp (al k) (pz (bl0 y k j)) L * (fa y k * (r ^ 0 * rexp (-pz (fb0 y k) * r ^ 2) * ∑ j ∈ range (fm y k), (1 + -1 * (r ^ 0 * rexp (-pz (fb0 y k) * r ^ 2))) ^ j) * (r ^ L * rexp (-kg (al k) (pz (bl0 y k j)) * r ^ 2)))) + ∑ j ∈ range 4, wg y L s j * ∑ k ∈ range 36, wk k L j * kp (ag k) (pz (bg0 k L j)) L * (r ^ L * rexp (-kg (ag k) (pz (bg0 k L j)) * r ^ 2)) -/ fun_prop (disch := first | exact pz_pos _ | exact kg_pos (al_pos _) _ | exact kg_pos (ag_pos _) _ | exact (pz_pos _).le | exact (kg_pos (al_pos _) _).le | exact (kg_pos (ag_pos _) _).le)
theorem slow_TH {R : ℝ → ℝ} (h : Slow R) (c : Space) (p : Ch) : Slow (TH c R p) :=
  Slow.mul (by fun_prop) (slow_Ydir c p.1 p.2)
def ww (x y : Space) : ℝ :=
  ∑ A ∈ range 17, ∑ k ∈ range 16, ff (aty A) k ‖x - pos A‖ * ff (aty A) k ‖y - pos A‖ * (kc (al k) * exp (-al k * ‖y - x‖ ^ 2)) +
  ∑ k ∈ range 36, 1 * 1 * (kc (ag k) * exp (-ag k * ‖y - x‖ ^ 2))

theorem heavy_sum (F : ℕ → Ch → ℝ) (h : ∀ A L, (∀ s j, wg (aty A) L.1 s j = 0) → F A L = 0) :
    ∑ A ∈ range 5, ∑ L ∈ CH 7, F A L = ∑ A ∈ range 17, ∑ L ∈ CH (nLL (aty A)), F A L := by
  rw [sum_subset (range_mono (show 5 ≤ 17 by omega)) fun A _ hA => sum_eq_zero fun L _ => h _ _ fun s j => if_neg (by
    --> A : ℕ;  x✝¹ : A ∈ range 17;  hA : A ∉ range 5;  L : Ch;  x✝ : L ∈ CH 7;  s j : ℕ
    --> ⊢ ¬(aty A < 2 ∧ L.fst < 7)
    rw [mem_range] at hA; unfold aty; /-> hA : ¬A < 5  ⊢ ¬((if A = 0 then 0 else if A < 5 then 1 else 2) < 2 ∧ L.fst < 7) -/ split_ifs <;> omega)]
  --> ⊢ ∑ x ∈ range 17, ∑ x_1 ∈ CH 7, F x x_1 = ∑ A ∈ range 17, ∑ L ∈ CH (nLL (aty A)), F A L
  refine sum_congr rfl fun A _ => sum_subset (fun L hL => ?_) fun L a b => h _ _ fun s j => if_neg ?_
  --> A : ℕ;  x✝ : A ∈ range 17;  L : Ch;  hL : L ∈ CH 7  ⊢ L ∈ CH (nLL (aty A))
  · rw [mem_CH] at *; unfold nLL; /-> hL : L.fst < 7 ∧ L.snd < 2 * L.fst + 1  ⊢ (L.fst < if aty A = 0 then 21 else 17) ∧ L.snd < 2 * L.fst + 1 -/ split_ifs <;> omega
  --> A : ℕ;  x✝ : A ∈ range 17;  L : Ch;  a : L ∈ CH (nLL (aty A));  b : L ∉ CH 7;  s j : ℕ
  --> ⊢ ¬(aty A < 2 ∧ L.fst < 7)
  · rw [mem_CH] at *; /-> a : L.fst < nLL (aty A) ∧ L.snd < 2 * L.fst + 1;  b : ¬(L.fst < 7 ∧ L.snd < 2 * L.fst + 1) -/ omega
theorem sum_ch7 (F : Ch → ℝ) : ∑ c ∈ range 49, F ⟨chl c, chk c⟩ = ∑ L ∈ CH 7, F L := by
  simp only [sum_CH]; /-> ⊢ ∑ c ∈ range 49, F ⟨chl c, chk c⟩ = ∑ l ∈ range 7, ∑ k ∈ range (2 * l + 1), F ⟨l, k⟩ -/ norm_num [sum_range_succ, chl, chk, add_assoc]
theorem cross_gram (hF : Kern.Facts) (u : (ℕ × Ch) × ℕ → ℝ) :
    ∑ k ∈ range 36, QF ((range 5 ×ˢ CH 7) ×ˢ range 4) (fun i j => ∫ z, SG (pos i.1.1) (pz (bg0 k i.1.2.1 i.2)) i.1.2.1 i.1.2.2 z *
      SG (pos j.1.1) (pz (bg0 k j.1.2.1 j.2)) j.1.2.1 j.1.2.2 z) (fun i => u i * wk k i.1.2.1 i.2) ≤
    ∑ A ∈ range 5, ∑ L ∈ CH 7, QF (range 4) (Dm (aty A) L.1) fun j => u ((A, L), j) := by
  let e : ℕ → (ℕ × Ch) × ℕ := fun i => ((i / 4 / 49, ⟨chl (i / 4 % 49), chk (i / 4 % 49)⟩), i % 4)
  have he : ∀ F : _ → ℝ, ∑ i ∈ (range 5 ×ˢ CH 7) ×ˢ range 4, F i = ∑ i ∈ range 980, F (e i) := fun F => by
    --> F : (ℕ × Ch) × ℕ → ℝ  ⊢ ∑ i ∈ (range 5 ×ˢ CH 7) ×ˢ range 4, F i = ∑ i ∈ range 980, F (e i)
    simp only [sum_product, ← sum_ch7]
    --> ⊢ ∑ x ∈ range 5, ∑ c ∈ range 49, ∑ y ∈ range 4, F ((x, ⟨chl c, chk c⟩), y) = ∑ i ∈ range 980, F (e i)
    exact ((sum_divmod 245 4 fun a j => F ((a / 49, ⟨chl (a % 49), chk (a % 49)⟩), j)).trans
      (sum_divmod 5 49 fun A c => ∑ j ∈ range 4, F ((A, ⟨chl c, chk c⟩), j))).symm
  --> he : ∀ (F : (ℕ × Ch) × ℕ → ℝ), ∑ i ∈ (range 5 ×ˢ CH 7) ×ˢ range 4, F i = ∑ i ∈ range 980, F (e i)
  have : 0 ≤ QF ((range 5 ×ˢ CH 7) ×ˢ range 4) (fun i j => kgm i.1.1 i.1.2.1 i.1.2.2 i.2 j.1.1 j.1.2.1 j.1.2.2 j.2) u := by
    simp only [QF, he]; /-> ⊢ 0 ≤ ∑ i ∈ range 980, ∑ i_1 ∈ range 980, u (e i) * kgm (e i).1.1 (e i).1.2.fst (e i).1.2.snd (e i).2 (e i_1).1.1 (e i_1).1.2.fst (e i_1).1.2.snd (e i_1).2 * u (e i_1) -/ exact hF.1 fun i => u (e i)
  have b := QF_block (range 5 ×ˢ CH 7) (range 4) (fun i => Dm (aty i.1) i.2.1) u
  --> b : QF ((range 5 ×ˢ CH 7) ×ˢ range 4) (fun p q => if p.1 = q.1 then Dm (aty p.1.1) p.1.2.fst p.2 q.2 else 0) u = ∑ i ∈ range 5 ×ˢ CH 7, QF (range 4) (Dm (aty i.1) i.2.fst) fun j => u (i, j)
  rw [sum_product] at b
  --> b : … = ∑ x ∈ range 5, ∑ y ∈ CH 7, QF (range 4) (Dm (aty (x, y).1) (x, y).2.fst) fun j => u ((x, y), j)
  rw [← b, ← sub_nonneg]; refine this.trans_eq ?_
  --> ⊢ QF ((range 5 ×ˢ CH 7) ×ˢ range 4) (fun i j => kgm i.1.1 i.1.2.fst i.1.2.snd i.2 j.1.1 j.1.2.fst j.1.2.snd j.2) u = QF ((range 5 ×ˢ CH 7) ×ˢ range 4) (fun p q => if p.1 = q.1 then Dm (aty p.1.1) p.1.2.fst p.2 q.2 else 0) u - ∑ k ∈ range 36, …
  simp only [QF]; rw [sum_comm (s := range 36), ← sum_sub_distrib]
  refine sum_congr rfl fun i hi => ?_
  --> i : (ℕ × Ch) × ℕ;  hi : i ∈ (range 5 ×ˢ CH 7) ×ˢ range 4  ⊢ (long)
  rw [sum_comm (s := range 36), ← sum_sub_distrib]
  refine sum_congr rfl fun j hj => ?_
  --> j : (ℕ × Ch) × ℕ;  hj : j ∈ (range 5 ×ˢ CH 7) ×ˢ range 4
  --> ⊢ u i * … * u j = (u i * if i.1 = j.1 then Dm (aty i.1.1) i.1.2.fst i.2 j.2 else 0) * u j - ∑ x ∈ range 36, (u i * wk x i.1.2.fst i.2 * ∫ (z : Space), SG (pos i.1.1) (pz (bg0 x i.1.2.fst i.2)) i.1.2.fst i.1.2.snd z * SG (pos j.1.1) (pz (bg0 x j.1.2.fst j.2)) j.1.2.fst j.1.2.snd z) * (u j * wk x j.1.2.fst j.2)
  obtain ⟨⟨A, l, k⟩, i⟩ := i; obtain ⟨⟨B, m, k2⟩, j⟩ := j
  --> i A l k : ℕ;  hi : ((A, ⟨l, k⟩), i) ∈ (range 5 ×ˢ CH 7) ×ˢ range 4;  j B m k2 : ℕ
  --> hj : ((B, ⟨m, k2⟩), j) ∈ (range 5 ×ˢ CH 7) ×ˢ range 4  ⊢ (long)
  simp only [mem_product, mem_CH] at hi hj
  --> hi : (A ∈ range 5 ∧ l < 7 ∧ k < 2 * l + 1) ∧ i ∈ range 4
  --> hj : (B ∈ range 5 ∧ m < 7 ∧ k2 < 2 * m + 1) ∧ j ∈ range 4  ⊢ (long)
  simp only [kgm, mul_sub, sub_mul, SG_SG (add_pos (pz_pos _) (pz_pos _)) hi.1.2.2 hj.1.2.2 (show m ≤ 6 by omega)]
  refine congrArg₂ (· - ·) (by simp) ?_
  --> ⊢ (u ((A, ⟨l, k⟩), i) * ∑ x ∈ range (m + 1), kov A B l m i j x * ktn A B l k m k2 x) * u ((B, ⟨m, k2⟩), j) = ∑ x ∈ range 36, (u ((A, ⟨l, k⟩), i) * wk x l i * ∑ n ∈ range (m + 1), ovr (pz (bg0 x l i)) (pz (bg0 x m j)) l m (dsq A B) n * tn A B l k m k2 n 0 0 0) * (u ((B, ⟨m, k2⟩), j) * wk x m j)
  simp only [kov, mul_sum, sum_mul]; rw [sum_comm]
  --> ⊢ ∑ y ∈ range 36, ∑ x ∈ range (m + 1), u ((A, ⟨l, k⟩), i) * (wk y l i * ovr (pz (bg0 y l i)) (pz (bg0 y m j)) l m (dsq A B) x * wk y m j * ktn A B l k m k2 x) * u ((B, ⟨m, k2⟩), j) = ∑ x ∈ range 36, ∑ i_1 ∈ range (m + 1), u ((A, ⟨l, k⟩), i) * wk x l i * (ovr (pz (bg0 x l i)) (pz (bg0 x m j)) l m (dsq A B) i_1 * tn A B l k m k2 i_1 0 0 0) * (u ((B, ⟨m, k2⟩), j) * wk x m j)
  refine sum_congr rfl fun _ _ => sum_congr rfl fun n hn => ?_
  --> x✝ : x✝¹ ∈ range 36;  n : ℕ;  hn : n ∈ range (m + 1)
  --> ⊢ u ((A, ⟨l, k⟩), i) * (wk x✝¹ l i * ovr (pz (bg0 x✝¹ l i)) (pz (bg0 x✝¹ m j)) l m (dsq A B) n * wk x✝¹ m j * ktn A B l k m k2 n) * u ((B, ⟨m, k2⟩), j) = u ((A, ⟨l, k⟩), i) * wk x✝¹ l i * (ovr (pz (bg0 x✝¹ l i)) (pz (bg0 x✝¹ m j)) l m (dsq A B) n * tn A B l k m k2 n 0 0 0) * (u ((B, ⟨m, k2⟩), j) * wk x✝¹ m j)
  rw [ktn, if_pos ⟨mem_range.1 hn, hi.1.2.2, hj.1.2.2⟩]; /-> ⊢ u ((A, ⟨l, k⟩), i) * (… * tn A B l k m k2 n 0 0 0) * u ((B, ⟨m, k2⟩), j) = … -/ ring

theorem kern_main (hF : Kern.Facts) : ∃ sh : ℕ → Ch → ℕ → ℝ, ∀ x : Fin 68 → Space,
    2 * ∑ j, ∑ A ∈ range 17, VH (aty A) ‖x j - pos A‖ - (∑ A ∈ range 17, ∑ k ∈ range 16, hB1 A k + ∑ k ∈ range 36, hB2 k) +
    ∑ A ∈ range 17, ∑ L ∈ CH (nLL (aty A)), ∑ s ∈ range (nT (aty A)), (∑ j, TH (pos A) (phi (aty A) L.1 s) L (x j) - sh A L s) ^ 2 ≤
    ∑ i, ∑ j, ww (x i) (x j) := by
  have a := KI.sum (range 17) fun A => KI.sum (range 16) fun k =>
    KI_gauss (ι := (_ : ℕ) × Ch × ℕ) (al_pos k) (fun x => ff (aty A) k ‖x - pos A‖) (range 17) (hloc (aty A) k) (bl0 (aty A) k) (fun _ => A)
    (CH (nLL (aty A)) ×ˢ range 17) (fun j => bl0 (aty A) k j.2) (fun _ => A) (fun j => j.1) (fun j hj => (mem_CH.1 (mem_product.1 hj).1).2)
    (fun j θ => ∑ s ∈ range (nT (aty A)), θ ⟨A, j.1, s⟩ * wl (aty A) j.1.1 s k j.2)
    (fun j => ⟨by simp [add_mul, sum_add_distrib], by simp [mul_sum, mul_assoc]⟩)
  have b := KI.sum (range 36) fun k =>
    KI_gauss (ι := (_ : ℕ) × Ch × ℕ) (ag_pos k) (fun x => 1) (range 17 ×ˢ range 10) (fun i => hglo (aty i.1) k i.2) (fun i => bh0 k i.2) (fun i => i.1)
    ((range 5 ×ˢ CH 7) ×ˢ range 4) (fun j => bg0 k j.1.2.1 j.2) (fun j => j.1.1) (fun j => j.1.2)
    (fun j hj => (mem_CH.1 (mem_product.1 (mem_product.1 hj).1).2).2)
    (fun j θ => (∑ s ∈ range (nT (aty j.1.1)), θ ⟨j.1.1, j.1.2, s⟩ * wg (aty j.1.1) j.1.2.1 s j.2) * wk k j.1.2.1 j.2)
    (fun j => ⟨by simp [add_mul, sum_add_distrib], by simp [← mul_sum, mul_assoc]⟩)
  have c := (a.add b).final ((range 17).sigma fun A => CH (nLL (aty A)) ×ˢ range (nT (aty A)))
    (fun i => TH (pos i.1) (phi (aty i.1) i.2.1.1 i.2.2) i.2.1)
  clear a b
  obtain ⟨sh, h⟩ := c (fun θ x => by
    --> θ : (_ : ℕ) × Ch × ℕ → ℝ;  x : Space  ⊢ (long)
    rw [sum_comm (s := range 36)]
    simp only [sum_sigma, sum_product]
    rw [heavy_sum _ fun A L h => by simp [h], ← sum_add_distrib]
    refine sum_congr rfl fun A _ => ?_
    --> A : ℕ;  x✝ : A ∈ range 17  ⊢ (long)
    rw [sum_comm, ← sum_add_distrib]; refine sum_congr rfl fun L _ => ?_
    --> L : Ch;  x✝ : L ∈ CH (nLL (aty A))  ⊢ (long)
    simp only [TH, phi, add_mul, mul_add, sum_add_distrib, sum_mul, mul_sum]
    refine congrArg₂ (· + ·) ?_ ?_
    all_goals
      rw [sum_comm (s := range (nT _))]; refine sum_congr rfl fun _ _ => ?_
      rw [sum_comm]; exact sum_congr rfl fun _ _ => sum_congr rfl fun _ _ => by ring) (fun θ => by
    --> θ : (_ : ℕ) × Ch × ℕ → ℝ  ⊢ (long)
    refine (add_le_add le_rfl (cross_gram hF _)).trans ?_
    rw [heavy_sum _ fun A L h => by simp [h, QF], ← sum_add_distrib, sum_sigma]
    refine sum_le_sum fun A _ => ?_
    --> A : ℕ;  x✝ : A ∈ range 17  ⊢ (long)
    rw [sum_congr rfl fun k _ => (QF_congr _ fun i hi j hj => SG_same (pz_pos _) (pz_pos _) _ (mem_product.1 hi).1 (mem_product.1 hj).1).trans
      (QF_block _ _ (fun L : Ch => krg (aty A) L.1 k) _), sum_comm, ← sum_add_distrib, sum_product]
    refine sum_le_sum fun L hL => ?_
    --> L : Ch;  hL : L ∈ CH (nLL (aty A))
    --> ⊢ ((∑ x ∈ range 16, QF (range 17) (krg (aty A) L.fst x) fun j => ∑ s ∈ range (nT (aty A)), θ ⟨A, ((L, j).1, s)⟩ * wl (aty A) (L, j).1.fst s x (L, j).2) + QF (range 4) (Dm (aty A) L.fst) fun j => ∑ s ∈ range (nT (aty ((A, L), j).1.1)), θ ⟨((A, L), j).1.1, (((A, L), j).1.2, s)⟩ * wg (aty ((A, L), j).1.1) ((A, L), j).1.2.fst s ((A, L), j).2) ≤ ∑ y ∈ range (nT (aty A)), θ ⟨A, (L, y)⟩ ^ 2
    have := psd_QF (hF.2.1 L.1 (by have := (mem_CH.1 hL).1; unfold nLL at this; split_ifs at this <;> omega) _ (aty_lt A)) fun s => θ ⟨A, L, s⟩
    --> this : 0 ≤ QF (range (nT (aty A))) (fun s t => (if s = t then 1 else 0) - ∑ k ∈ range 16, ∑ i ∈ range 17, ∑ j ∈ range 17, wl (aty A) L.fst s k i * krg (aty A) L.fst k i j * wl (aty A) L.fst t k j - ∑ i ∈ range 4, ∑ j ∈ range 4, wg (aty A) L.fst s i * Dm (aty A) L.fst i j * wg (aty A) L.fst t j) fun s => θ ⟨A, (L, s)⟩
    rw [QF_sub, QF_sub, QF_diag, QF_sum] at this
    --> this : 0 ≤ (∑ i ∈ range (nT (aty A)), 1 * θ ⟨A, (L, i)⟩ ^ 2 - ∑ k ∈ range 16, QF (range (nT (aty A))) (fun s t => …) fun s => θ ⟨A, (L, s)⟩) - QF (range (nT (aty A))) (fun s t => …) fun s => θ ⟨A, (L, s)⟩
    simp only [QF_comp, one_mul] at this ⊢; linarith)
  --> sh : (_ : ℕ) × Ch × ℕ → ℝ
  refine ⟨fun A L s => sh ⟨A, L, s⟩, fun x => le_trans (le_of_eq ?_) (h x)⟩
  --> x : Fin 68 → Space  ⊢ (long)
  simp only [sum_sigma, sum_product, one_mul, hB1, hB2]
  refine congrArg (fun t => 2 * t - _ + _) (sum_congr rfl fun j _ => ?_)
  --> j : Fin 68;  x✝ : j ∈ univ
  --> ⊢ … = ∑ k ∈ range 17, ∑ k_1 ∈ range 16, ff (aty k) k_1 ‖x j - pos k‖ * ∑ i ∈ range 17, hloc (aty k) k_1 i * kp (al k_1) (pz (bl0 (aty k) k_1 i)) 0 * gr 0 (kg (al k_1) (pz (bl0 (aty k) k_1 i))) ‖x j - pos k‖ + ∑ x_1 ∈ range 36, ∑ x_2 ∈ range 17, ∑ x_3 ∈ range 10, hglo (aty x_2) x_1 x_3 * kp (ag x_1) (pz (bh0 x_1 x_3)) 0 * gr 0 (kg (ag x_1) (pz (bh0 x_1 x_3))) ‖x j - pos x_2‖
  rw [sum_comm (s := range 36), ← sum_add_distrib]; /-> ⊢ … = ∑ x_1 ∈ range 17, (∑ k ∈ range 16, ff (aty x_1) k ‖x j - pos x_1‖ * ∑ i ∈ range 17, hloc (aty x_1) k i * kp (al k) (pz (bl0 (aty x_1) k i)) 0 * gr 0 (kg (al k) (pz (bl0 (aty x_1) k i))) ‖x j - pos x_1‖ + ∑ x_2 ∈ range 36, ∑ x_3 ∈ range 10, hglo (aty x_1) x_2 x_3 * kp (ag x_2) (pz (bh0 x_2 x_3)) 0 * gr 0 (kg (ag x_2) (pz (bh0 x_2 x_3))) ‖x j - pos x_1‖) -/ simp only [VH]

theorem nuclei_eq : nuclei = nucleiOf 17 (fun a => az (aty (apm a))) fun a => ax (apm a) := by
  simp [nuclei, nucleiOf, List.range_succ, az, aty, apm, ax]
theorem nuclei_sum (f : ℝ × Space → ℝ) : (nuclei.map f).sum = ∑ A ∈ range 17, f (az (aty A), pos A) := by
  have e : ∀ A, !₂[ax A 0, ax A 1, ax A 2] = pos A := fun A => by ext k; /-> A : ℕ;  k : Fin 3  ⊢ !₂[ax A 0, ax A 1, ax A 2].ofLp k = (pos A).ofLp k -/ fin_cases k <;> simp [pos]
  have s : ∀ F : ℕ → ℝ, ∑ a ∈ range 17, F (apm a) = ∑ a ∈ range 17, F a := fun F => by simp [sum_range_succ, apm]; /-> F : ℕ → ℝ  ⊢ F 0 + F 1 + F 5 + F 6 + F 7 + F 2 + F 8 + F 9 + F 10 + F 3 + F 11 + F 12 + F 13 + F 4 = F 0 + F 1 + F 2 + F 3 + F 4 + F 5 + F 6 + F 7 + F 8 + F 9 + F 10 + F 11 + F 12 + F 13 -/ ring
  rw [nuclei_eq, sum_nucleiOf]; simp only [e]; /-> ⊢ ∑ x ∈ range 17, f (az (aty (apm x)), pos (apm x)) = ∑ A ∈ range 17, f (az (aty A), pos A) -/ exact s fun A => f (az (aty A), pos A)
theorem enuc_eq : nuclearRepulsion nuclei = enuc := by rw [nuclei_eq, nuclearRepulsion_nucleiOf, enuc]

theorem sum_pairs {N : ℕ} (w : Fin N → Fin N → ℝ) : ∑ i, ∑ j, w i j = ∑ i, (w i i + ∑ j ∈ Iio i, (w i j + w j i)) := by
  have : ∑ i, ∑ j ∈ Iio i, w j i = ∑ i, ∑ j ∈ Ioi i, w i j := sum_comm' (by simp)
  simp only [sum_add_distrib, this]; simp only [← sum_add_distrib]
  --> ⊢ ∑ i, ∑ j, w i j = ∑ x, (w x x + (∑ x_1 < x, w x x_1 + ∑ x_1 > x, w x x_1))
  refine sum_congr rfl fun i _ => ?_
  --> i : Fin N;  x✝ : i ∈ univ  ⊢ ∑ j, w i j = w i i + (∑ x < i, w i x + ∑ x > i, w i x)
  rw [← sum_union (by simp +contextual [disjoint_left, le_of_lt]), ← sum_insert (f := w i) (by simp)]
  --> ⊢ ∑ j, w i j = ∑ x ∈ insert i (Iio i ∪ Ioi i), w i x
  exact sum_congr (by ext j; simp only [mem_univ, mem_insert, mem_union, mem_Iio, mem_Ioi, true_iff]; omega) fun _ _ => rfl

theorem stage1 (hF : Kern.Facts)
    (hK : ∀ r > 0, ∑ k ∈ range 16, kc (al k) * gr 0 (al k) r + ∑ k ∈ range 36, kc (ag k) * gr 0 (ag k) r ≤ 1 / r)
    (hB : ∀ k < 16, ∀ x : Space, ∑ A ∈ range 17, ff (aty A) k ‖x - pos A‖ ^ 2 ≤ 1)
    {v : Space → ℝ} (hv : Weight v) (hW : ∀ᵐ y, v y ≤ ∑ A ∈ range 17, Wr (aty A) ‖y - pos A‖)
    {ψ : Config 68 → ℝ} (hψ : Test ψ) : ∃ sh : ℕ → Ch → ℕ → ℝ,
    LB ψ (fun f => 1 / 2 * (∫ y, gradSq f y) + ∫ y, v y * f y ^ 2) ((molecule 68 34 nuclei).energy ψ - const1 * (∫ x, ψ x ^ 2) -
      1 / 2 * ∑ A ∈ range 17, ∑ L ∈ CH (nLL (aty A)), ∑ s ∈ range (nT (aty A)),
        ∫ x, ((∑ i, TH (pos A) (phi (aty A) L.1 s) L (x i) - sh A L s) * ψ x) ^ 2) := by
  obtain ⟨sh, h⟩ := kern_main hF
  --> sh : ℕ → Ch → ℕ → ℝ
  --> h : ∀ (x : Fin 68 → Space), 2 * ∑ j, ∑ A ∈ range 17, VH (aty A) ‖x j - pos A‖ - (∑ A ∈ range 17, ∑ k ∈ range 16, hB1 A k + ∑ k ∈ range 36, hB2 k) + ∑ A ∈ range 17, ∑ L ∈ CH (nLL (aty A)), ∑ s ∈ range (nT (aty A)), (∑ j, TH (pos A) (phi (aty A) L.fst s) L (x j) - sh A L s) ^ 2 ≤ ∑ i, ∑ j, ww (x i) (x j)
  have hr := hψ.rapid
  --> hr : Rapid ψ
  have hw := (regular_molecule 68 34 nuclei).weight
  --> hw : Weight (molecule 68 34 nuclei).potential
  refine ⟨sh, (((LB_kin hψ).smul (c := 1 / 2) (by norm_num)).add (LB_pot hr hv)).mono (fun _ _ => le_rfl) ?_⟩
  --> ⊢ (1 / 2 * ∑ i, ∫ (x : Config 68), gradSqOf i ψ x) + ∑ i, ∫ (x : Config 68), v (x i) * ψ x ^ 2 ≤ … - …
  have w1 : ∀ x y, x ≠ y → ww x y ≤ 1 / ‖y - x‖ := fun x y n => by
    --> x y : Space;  n : x ≠ y  ⊢ ww x y ≤ 1 / ‖y - x‖
    refine le_trans ?_ (hK _ (norm_pos_iff.2 (sub_ne_zero.2 n.symm)))
    --> ⊢ ww x y ≤ ∑ k ∈ range 16, kc (al k) * gr 0 (al k) ‖y - x‖ + ∑ k ∈ range 36, kc (ag k) * gr 0 (ag k) ‖y - x‖
    simp only [ww, gr, pow_zero, one_mul]; rw [sum_comm]
    --> ⊢ ∑ y_1 ∈ range 16, ∑ x_1 ∈ range 17, ff (aty x_1) y_1 ‖x - pos x_1‖ * ff (aty x_1) y_1 ‖y - pos x_1‖ * (kc (al y_1) * rexp (-al y_1 * ‖y - x‖ ^ 2)) + ∑ x_1 ∈ range 36, kc (ag x_1) * rexp (-ag x_1 * ‖y - x‖ ^ 2) ≤ ∑ x_1 ∈ range 16, kc (al x_1) * rexp (-al x_1 * ‖y - x‖ ^ 2) + ∑ x_1 ∈ range 36, kc (ag x_1) * rexp (-ag x_1 * ‖y - x‖ ^ 2)
    refine add_le_add (sum_le_sum fun k hk => ?_) le_rfl
    --> k : ℕ;  hk : k ∈ range 16
    --> ⊢ ∑ x_1 ∈ range 17, ff (aty x_1) k ‖x - pos x_1‖ * ff (aty x_1) k ‖y - pos x_1‖ * (kc (al k) * rexp (-al k * ‖y - x‖ ^ 2)) ≤ kc (al k) * rexp (-al k * ‖y - x‖ ^ 2)
    rw [← sum_mul]; refine mul_le_of_le_one_left (mul_nonneg (kc_nonneg _) (exp_nonneg _)) ?_
    --> ⊢ ∑ i ∈ range 17, ff (aty i) k ‖x - pos i‖ * ff (aty i) k ‖y - pos i‖ ≤ 1
    have := sum_le_sum (s := range 17) fun A _ => two_mul_le_add_sq (ff (aty A) k ‖x - pos A‖) (ff (aty A) k ‖y - pos A‖)
    --> this : ∑ i ∈ range 17, 2 * ff (aty i) k ‖x - pos i‖ * ff (aty i) k ‖y - pos i‖ ≤ ∑ i ∈ range 17, (ff (aty i) k ‖x - pos i‖ ^ 2 + ff (aty i) k ‖y - pos i‖ ^ 2)
    simp only [mul_assoc, ← mul_sum, sum_add_distrib] at this
    --> this : 2 * ∑ i ∈ range 17, ff (aty i) k ‖x - pos i‖ * ff (aty i) k ‖y - pos i‖ ≤ ∑ x_1 ∈ range 17, ff (aty x_1) k ‖x - pos x_1‖ ^ 2 + ∑ x ∈ range 17, ff (aty x) k ‖y - pos x‖ ^ 2
    linarith [hB k (mem_range.1 hk) x, hB k (mem_range.1 hk) y]
  have w2 : ∀ y, ∑ A ∈ range 17, Wr (aty A) ‖y - pos A‖ = ∑ A ∈ range 17, VH (aty A) ‖y - pos A‖ -
      (nuclei.map fun n => n.1 / ‖y - n.2‖).sum - ww y y / 2 + (∑ k ∈ range 36, kc (ag k)) / 2 := fun y => by
    --> y : Space
    --> ⊢ ∑ A ∈ range 17, Wr (aty A) ‖y - pos A‖ = ∑ A ∈ range 17, VH (aty A) ‖y - pos A‖ - (List.map (fun n => n.1 / ‖y - n.2‖) nuclei).sum - ww y y / 2 + (∑ k ∈ range 36, kc (ag k)) / 2
    simp only [Wr, ww, nuclei_sum, sum_sub_distrib, ← sum_div, sub_self, norm_zero, zero_pow two_ne_zero, mul_zero, exp_zero, mul_one, one_mul, mul_comm (kc _)]
    ring
  have p : ∀ᵐ x : Config 68, (const1 + ∑ i, v (x i) + 1 / 2 * ∑ A ∈ range 17, ∑ L ∈ CH (nLL (aty A)), ∑ s ∈ range (nT (aty A)),
      (∑ j, TH (pos A) (phi (aty A) L.1 s) L (x j) - sh A L s) ^ 2) * ψ x ^ 2 ≤ (molecule 68 34 nuclei).potential x * ψ x ^ 2 := by
    filter_upwards [ae_distinct, ae_all_iff.2 (ae_particle (N := 68) hW)] with x d e
    --> x : Config 68;  d : ∀ (i j : Fin 68), i ≠ j → x i ≠ x j
    --> e : ∀ (i : Fin 68), v (x i) ≤ ∑ A ∈ range 17, Wr (aty A) ‖x i - pos A‖
    refine mul_le_mul_of_nonneg_right ?_ (sq_nonneg _)
    --> ⊢ const1 + ∑ i, v (x i) + … ≤ (molecule 68 34 nuclei).potential x
    have a := h x
    --> a : 2 * ∑ j, ∑ A ∈ range 17, VH (aty A) ‖x j - pos A‖ - (∑ A ∈ range 17, ∑ k ∈ range 16, hB1 A k + ∑ k ∈ range 36, hB2 k) + ∑ A ∈ range 17, ∑ L ∈ CH (nLL (aty A)), ∑ s ∈ range (nT (aty A)), (∑ j, TH (pos A) (phi (aty A) L.fst s) L (x j) - sh A L s) ^ 2 ≤ ∑ i, ∑ j, ww (x i) (x j)
    rw [sum_pairs fun i j => ww (x i) (x j)] at a
    --> a : … ≤ ∑ i, (ww (x i) (x i) + ∑ j < i, (ww (x i) (x j) + ww (x j) (x i)))
    have b : ∑ i, (v (x i) - ∑ A ∈ range 17, VH (aty A) ‖x i - pos A‖ - (∑ k ∈ range 36, kc (ag k)) / 2 +
        (ww (x i) (x i) + ∑ j ∈ Iio i, (ww (x i) (x j) + ww (x j) (x i))) / 2) ≤ coulomb nuclei x := sum_le_sum fun i _ => by
      --> i : Fin 68;  x✝ : i ∈ univ
      --> ⊢ v (x i) - ∑ A ∈ range 17, VH (aty A) ‖x i - pos A‖ - (∑ k ∈ range 36, kc (ag k)) / 2 + (ww (x i) (x i) + ∑ j < i, (ww (x i) (x j) + ww (x j) (x i))) / 2 ≤ ∑ j < i, 1 / ‖x i - x j‖ - (List.map (fun n => n.1 / ‖x i - n.2‖) nuclei).sum
      have : ∑ j ∈ Iio i, (ww (x i) (x j) + ww (x j) (x i)) ≤ ∑ j ∈ Iio i, 2 * (1 / ‖x i - x j‖) := sum_le_sum fun j hj => by
        --> j : Fin 68;  hj : j ∈ Iio i  ⊢ ww (x i) (x j) + ww (x j) (x i) ≤ 2 * (1 / ‖x i - x j‖)
        have n := d j i (mem_Iio.1 hj).ne
        --> n : x j ≠ x i
        have := w1 _ _ n.symm; rw [norm_sub_rev] at this; /-> this : ww (x i) (x j) ≤ 1 / ‖x i - x j‖ -/ linarith [w1 _ _ n]
      rw [← mul_sum] at this
      --> this : ∑ j < i, (ww (x i) (x j) + ww (x j) (x i)) ≤ 2 * ∑ i_1 < i, 1 / ‖x i - x i_1‖
      linarith [e i, w2 (x i)]
    rw [sum_add_distrib, sum_sub_distrib, sum_sub_distrib, sum_const, ← sum_div, card_univ, Fintype.card_fin, nsmul_eq_mul] at b
    --> b : ∑ x_1, v (x x_1) - ∑ x_1, ∑ A ∈ range 17, VH (aty A) ‖x x_1 - pos A‖ - ↑68 * ((∑ k ∈ range 36, kc (ag k)) / 2) + (∑ i, …) / 2 ≤ coulomb nuclei x
    simp only [molecule, enuc_eq, const1]; push_cast at b; /-> b : … - 68 * ((∑ k ∈ range 36, kc (ag k)) / 2) + … ≤ coulomb nuclei x  ⊢ enuc - (∑ A ∈ range 17, ∑ k ∈ range 16, hB1 A k + ∑ k ∈ range 36, hB2 k) / 2 - 34 * ∑ k ∈ range 36, kc (ag k) + ∑ i, v (x i) + … ≤ coulomb nuclei x + enuc -/ linarith
  have hT := fun A (L : Ch) s => slow_TH (slow_phi (aty A) L.1 s) (pos A) L
  --> hT : ∀ (A : ℕ) (L : Ch) (s : ℕ), Slow (TH (pos A) (phi (aty A) L.fst s) L)
  obtain ⟨T, eT⟩ : ∃ T : ℕ → Ch → ℕ → Space → ℝ, ∀ A L s, TH (pos A) (phi (aty A) L.1 s) L = T A L s := ⟨_, fun _ _ _ => rfl⟩
  simp only [eT] at p hT ⊢
  --> p : ∀ᵐ (x : Config 68), (const1 + ∑ i, v (x i) + 1 / 2 * ∑ x_1 ∈ range 17, ∑ x_2 ∈ CH (nLL (aty x_1)), ∑ x_3 ∈ range (nT (aty x_1)), (∑ x_4, T x_1 x_2 x_3 (x x_4) - sh x_1 x_2 x_3) ^ 2) * ψ x ^ 2 ≤ …
  --> hT : ∀ (A : ℕ) (L : Ch) (s : ℕ), Slow (T A L s)
  --> ⊢ … ≤ … - 1 / 2 * ∑ x ∈ range 17, ∑ x_1 ∈ CH (nLL (aty x)), ∑ x_2 ∈ range (nT (aty x)), ∫ (x_3 : Config 68), ((∑ x_4, T x x_1 x_2 (x_3 x_4) - sh x x_1 x_2) * ψ x_3) ^ 2
  have i1 : ∀ A L s, Integrable fun x : Config 68 => ((∑ j, T A L s (x j) - sh A L s) * ψ x) ^ 2 := fun A L s => by
    --> A : ℕ;  L : Ch;  s : ℕ  ⊢ Integrable (fun x => ((∑ j, T A L s (x j) - sh A L s) * ψ x) ^ 2) volume
    have := hT A L s; /-> this : Slow (T A L s) -/ fun_prop
  have i2 : ∀ i, Integrable fun x : Config 68 => v (x i) * ψ x ^ 2 := fun i => by fun_prop
  have i3 := fun A L => integrable_finsetSum (range (nT (aty A))) fun s _ => i1 A L s
  --> i3 : ∀ (A : ℕ) (L : Ch), Integrable (fun a => ∑ i ∈ range (nT (aty A)), ((∑ j, T A L i (a j) - sh A L i) * ψ a) ^ 2) volume
  have i4 := fun A => integrable_finsetSum (CH (nLL (aty A))) fun L _ => i3 A L
  --> i4 : ∀ (A : ℕ), Integrable (fun a => ∑ i ∈ CH (nLL (aty A)), ∑ i_1 ∈ range (nT (aty A)), ((∑ j, T A i i_1 (a j) - sh A i i_1) * ψ a) ^ 2) volume
  have i5 := (integrable_finsetSum (range 17) fun A _ => i4 A).const_mul (1 / 2)
  --> i5 : Integrable (fun x => 1 / 2 * ∑ i ∈ range 17, ∑ i_1 ∈ CH (nLL (aty i)), ∑ i_2 ∈ range (nT (aty i)), ((∑ j, T i i_1 i_2 (x j) - sh i i_1 i_2) * ψ x) ^ 2) volume
  have i6 := integrable_finsetSum univ fun i _ => i2 i
  --> i6 : Integrable (fun a => ∑ i, v (a i) * ψ a ^ 2) volume
  have i7 : Integrable fun x => const1 * ψ x ^ 2 := by fun_prop
  simp only [add_mul, mul_assoc, sum_mul, ← mul_pow] at p
  --> p : ∀ᵐ (x : Config 68), const1 * ψ x ^ 2 + ∑ i, v (x i) * ψ x ^ 2 + 1 / 2 * ∑ x_1 ∈ range 17, ∑ x_2 ∈ CH (nLL (aty x_1)), ∑ x_3 ∈ range (nT (aty x_1)), (… * ψ x) ^ 2 ≤ …
  have q := integral_mono_ae ((i7.fun_add i6).fun_add i5) (by fun_prop) p
  --> q : ∫ (x : Config 68), const1 * ψ x ^ 2 + ∑ i, v (x i) * ψ x ^ 2 + 1 / 2 * ∑ i ∈ range 17, ∑ i_1 ∈ CH (nLL (aty i)), ∑ i_2 ∈ range (nT (aty i)), ((∑ j, T i i_1 i_2 (x j) - sh i i_1 i_2) * ψ x) ^ 2 ≤ ∫ (x : Config 68), (molecule 68 34 nuclei).potential x * ψ x ^ 2
  rw [integral_add (i7.fun_add i6) i5, integral_add i7 i6, integral_const_mul, integral_const_mul,
    integral_finsetSum _ fun i _ => i2 i, integral_finsetSum _ fun A _ => i4 A] at q
  --> q : (const1 * ∫ (a : Config 68), ψ a ^ 2) + ∑ i, ∫ (a : Config 68), v (a i) * ψ a ^ 2 ∂volume + 1 / 2 * ∑ i ∈ range 17, ∫ (a : Config 68), ∑ i_1 ∈ CH (nLL (aty i)), ∑ i_2 ∈ range (nT (aty i)), ((∑ j, T i i_1 i_2 (a j) - sh i i_1 i_2) * ψ a) ^ 2 ∂volume ≤ …
  simp only [fun A => integral_finsetSum (CH (nLL (aty A))) fun L _ => i3 A L,
    fun A L => integral_finsetSum (range (nT (aty A))) fun s _ => i1 A L s] at q
  --> q : … + 1 / 2 * ∑ x ∈ range 17, ∑ x_1 ∈ CH (nLL (aty x)), ∑ i ∈ range (nT (aty x)), ∫ (a : Config 68), ((∑ j, T x x_1 i (a j) - sh x x_1 i) * ψ a) ^ 2 ∂volume ≤ …
  rw [energy_eq hw hψ.trial]
  --> ⊢ … ≤ ((∑ i, (∫ (x : Config 68), gradSqOf i ψ x) / (2 * (molecule 68 34 nuclei).mass i) + ∫ (x : Fin 68 → Space), (molecule 68 34 nuclei).potential x * ψ x ^ 2) - const1 * ∫ (x : Config 68), ψ x ^ 2) - …
  simp only [show ∀ i, (molecule 68 34 nuclei).mass i = 1 from fun _ => rfl, ← sum_div]; /-> ⊢ … ≤ (((∑ i, ∫ (x : Config 68), gradSqOf i ψ x) / (2 * 1) + …) - const1 * ∫ (x : Config 68), ψ x ^ 2) - … -/ linarith

end Cu
end
end

-- Module GL
section
noncomputable section
namespace Cu
open QM Finset Real Numerics

def glX (i : ℕ) : ℕ := List.getD [199921012322743602203422…(106 characters)… (a table of numbers)
def glW (i : ℕ) : ℕ := List.getD [202681196887375849643171…(106 characters)… (a table of numbers)

theorem glx_eq {i : ℕ} (h : i < 60) : glx i = glX i / 10 ^ 115 := by
  interval_cases i <;> (simp only [glx, glX, Nat.reduceLT, ↓reduceIte, List.getD_cons_succ, List.getD_cons_zero]; norm_num)
theorem glw_eq {i : ℕ} (h : i < 60) : glw i = glW i / 10 ^ 115 := by
  interval_cases i <;> (simp only [glw, glW, Nat.reduceLT, ↓reduceIte, List.getD_cons_succ, List.getD_cons_zero]; norm_num)
theorem gl_range : ∀ i < 60, glX i ≤ 2 * 10 ^ 115 ∧ glW i ≤ 10 ^ 115 := by decide +kernel
theorem gl_int : ∀ k : ℕ, k < 180 → |(∑ i ∈ range 60, (glW i : ℤ) * ((glX i : ℤ) - 10 ^ 115) ^ k) * ((k : ℤ) + 1)
    - (10 ^ 115) ^ (k + 1) * (1 - (-1) ^ (k + 1))| * 10 ^ 106 ≤ 4 ^ k * ((10 ^ 115) ^ (k + 1) * ((k : ℤ) + 1)) := by
  decide +kernel

theorem gl_bd {i : ℕ} (h : i < 60) : |glx i - 1| ≤ 1 ∧ |glw i| ≤ 1 := by
  have a : (glX i : ℝ) ≤ 2 * 10 ^ 115 := by exact_mod_cast (gl_range i h).1
  have b : (glW i : ℝ) ≤ 10 ^ 115 := by exact_mod_cast (gl_range i h).2
  have c : (0 : ℝ) ≤ glX i := Nat.cast_nonneg _
  have d : (0 : ℝ) ≤ glW i := Nat.cast_nonneg _
  rw [glx_eq h, glw_eq h, abs_le, abs_le]
  --> ⊢ (-1 ≤ ↑(glX i) / 10 ^ 115 - 1 ∧ ↑(glX i) / 10 ^ 115 - 1 ≤ 1) ∧ -1 ≤ ↑(glW i) / 10 ^ 115 ∧ ↑(glW i) / 10 ^ 115 ≤ 1
  refine ⟨⟨?_, ?_⟩, ?_, ?_⟩ <;> linarith

theorem gl_gen (D E : ℝ) (hD : 0 < D) (hE : 0 < E) (X W : ℕ → ℝ) (n k : ℕ)
    (h : |(∑ i ∈ range n, W i * (X i - D) ^ k) * ((k : ℝ) + 1) - D ^ (k + 1) * (1 - (-1) ^ (k + 1))| * E
      ≤ 4 ^ k * (D ^ (k + 1) * ((k : ℝ) + 1))) :
    |∑ i ∈ range n, W i / D * (X i / D - 1) ^ k - (1 - (-1) ^ (k + 1)) / ((k : ℝ) + 1)| ≤ 4 ^ k / E := by
  have e : ∀ i, W i / D * (X i / D - 1) ^ k = W i * (X i - D) ^ k / D ^ (k + 1) := fun i => by
    --> i : ℕ  ⊢ W i / D * (X i / D - 1) ^ k = W i * (X i - D) ^ k / D ^ (k + 1)
    rw [div_sub_one hD.ne', div_pow]; /-> ⊢ W i / D * ((X i - D) ^ k / D ^ k) = W i * (X i - D) ^ k / D ^ (k + 1) -/ ring
  simp only [e, ← sum_div]
  --> ⊢ |(∑ i ∈ range n, W i * (X i - D) ^ k) / D ^ (k + 1) - (1 - (-1) ^ (k + 1)) / (↑k + 1)| ≤ 4 ^ k / E
  rwa [div_sub_div _ _ (by positivity) (by positivity), abs_div,
    abs_of_pos (show 0 < D ^ (k + 1) * ((k : ℝ) + 1) by positivity), div_le_div_iff₀ (by positivity) hE]

theorem gl_mono {k : ℕ} (h : k < 180) :
    |∑ i ∈ range 60, glw i * (glx i - 1) ^ k - ∫ x in (-1 : ℝ)..1, x ^ k| ≤ 4 ^ k / 10 ^ 106 := by
  rw [integral_pow, one_pow, sum_congr rfl fun i hi => by rw [glx_eq (mem_range.1 hi), glw_eq (mem_range.1 hi)]]
  --> ⊢ |∑ i ∈ range 60, ↑(glW i) / 10 ^ 115 * (↑(glX i) / 10 ^ 115 - 1) ^ k - (1 - (-1) ^ (k + 1)) / (↑k + 1)| ≤ 4 ^ k / 10 ^ 106
  refine gl_gen _ _ (by positivity) (by positivity) (fun i => glX i) (fun i => glW i) 60 k ?_
  --> ⊢ |(∑ i ∈ range 60, ↑(glW i) * (↑(glX i) - 10 ^ 115) ^ k) * (↑k + 1) - (10 ^ 115) ^ (k + 1) * (1 - (-1) ^ (k + 1))| * 10 ^ 106 ≤ 4 ^ k * ((10 ^ 115) ^ (k + 1) * (↑k + 1))
  have := (Int.cast_le (R := ℝ)).2 (gl_int k h)
  --> this : ↑(|(∑ i ∈ range 60, ↑(glW i) * (↑(glX i) - 10 ^ 115) ^ k) * (↑k + 1) - (10 ^ 115) ^ (k + 1) * (1 - (-1) ^ (k + 1))| * 10 ^ 106) ≤ ↑(4 ^ k * ((10 ^ 115) ^ (k + 1) * (↑k + 1)))
  simpa only [Int.cast_mul, Int.cast_abs, Int.cast_sub, Int.cast_sum, Int.cast_pow, Int.cast_natCast, Int.cast_ofNat,
    Int.cast_add, Int.cast_one, Int.cast_neg] using this

end Cu
end
end

-- Module Good
section
noncomputable section
namespace Cu
open QM Finset Real Numerics MeasureTheory

def Good (d : ℤ) (F : ℝ → ℝ) (M : ℝ) : Prop := ∃ g : ℂ → ℂ, Differentiable ℂ g ∧ (∀ x : ℝ, g x = F x) ∧
  ∀ z : ℂ, |z.im| ≤ 0.6 * (z.re + 1e-7) → ‖g z‖ ≤ M * exp (-(d / 8) * (z.re + 1e-7))

variable {d e : ℤ} {F G : ℝ → ℝ} {M K : ℝ}

theorem Good.cont (h : Good d F M) : Continuous F := by
  obtain ⟨g, a, b, -⟩ := h
  --> g : ℂ → ℂ;  a : Differentiable ℂ g;  b : ∀ (x : ℝ), g ↑x = ↑(F x)
  have := Complex.continuous_re.comp (a.continuous.comp Complex.continuous_ofReal)
  --> this : Continuous (Complex.re ∘ g ∘ Complex.ofReal)
  simpa [Function.comp_def, b] using this

theorem Good.bd (h : Good d F M) {r : ℝ} (hr : 0 ≤ r) : |F r| ≤ M * exp (-(d / 8) * (r + 1e-7)) := by
  obtain ⟨g, -, b, c⟩ := h
  --> g : ℂ → ℂ;  b : ∀ (x : ℝ), g ↑x = ↑(F x)
  --> c : ∀ (z : ℂ), |z.im| ≤ 0.6 * (z.re + 1e-7) → ‖g z‖ ≤ M * rexp (-(↑d / 8) * (z.re + 1e-7))
  simpa [b] using c r (by simp; /-> ⊢ 0 ≤ 0.6 * (r + 1e-7) -/ positivity)

theorem Good.nonneg (h : Good d F M) : 0 ≤ M :=
  nonneg_of_mul_nonneg_left ((abs_nonneg _).trans (h.bd le_rfl)) (exp_pos _)

theorem Good.mono (h : Good d F M) (he : e ≤ d) : Good e F M := by
  have h0 := h.nonneg
  --> h0 : 0 ≤ M
  obtain ⟨g, a, b, c⟩ := h
  --> g : ℂ → ℂ;  a : Differentiable ℂ g;  b : ∀ (x : ℝ), g ↑x = ↑(F x)
  --> c : ∀ (z : ℂ), |z.im| ≤ 0.6 * (z.re + 1e-7) → ‖g z‖ ≤ M * rexp (-(↑d / 8) * (z.re + 1e-7))
  refine ⟨g, a, b, fun z hz => (c z hz).trans ?_⟩
  --> z : ℂ;  hz : |z.im| ≤ 0.6 * (z.re + 1e-7)
  --> ⊢ M * rexp (-(↑d / 8) * (z.re + 1e-7)) ≤ M * rexp (-(↑e / 8) * (z.re + 1e-7))
  have : 0 ≤ z.re + 1e-7 := by linarith [abs_nonneg z.im]
  gcongr

theorem Good.const (c : ℝ) : Good 0 (fun _ => c) |c| := ⟨fun _ => c, by fun_prop, fun _ => rfl, by simp⟩
theorem Good.zero : Good d (fun _ => 0) 0 := ⟨fun _ => 0, by fun_prop, fun _ => rfl, by simp⟩

theorem Good.add (h : Good d F M) (h' : Good d G K) : Good d (fun r => F r + G r) (M + K) := by
  obtain ⟨g, a, b, c⟩ := h; obtain ⟨g', a', b', c'⟩ := h'
  --> g : ℂ → ℂ;  a : Differentiable ℂ g;  b : ∀ (x : ℝ), g ↑x = ↑(F x)
  --> c : ∀ (z : ℂ), |z.im| ≤ 0.6 * (z.re + 1e-7) → ‖g z‖ ≤ M * rexp (-(↑d / 8) * (z.re + 1e-7))
  --> g' : ℂ → ℂ;  a' : Differentiable ℂ g';  b' : ∀ (x : ℝ), g' ↑x = ↑(G x)
  --> c' : ∀ (z : ℂ), |z.im| ≤ 0.6 * (z.re + 1e-7) → ‖g' z‖ ≤ K * rexp (-(↑d / 8) * (z.re + 1e-7))
  refine ⟨fun z => g z + g' z, a.add a', by simp [b, b'], fun z hz => (norm_add_le _ _).trans ?_⟩
  --> z : ℂ;  hz : |z.im| ≤ 0.6 * (z.re + 1e-7)
  --> ⊢ ‖g z‖ + ‖g' z‖ ≤ (M + K) * rexp (-(↑d / 8) * (z.re + 1e-7))
  linarith [c z hz, c' z hz]

theorem Good.mul (h : Good d F M) (h' : Good e G K) : Good (d + e) (fun r => F r * G r) (M * K) := by
  obtain ⟨g, a, b, c⟩ := h; obtain ⟨g', a', b', c'⟩ := h'
  --> g : ℂ → ℂ;  a : Differentiable ℂ g;  b : ∀ (x : ℝ), g ↑x = ↑(F x)
  --> c : ∀ (z : ℂ), |z.im| ≤ 0.6 * (z.re + 1e-7) → ‖g z‖ ≤ M * rexp (-(↑d / 8) * (z.re + 1e-7))
  --> g' : ℂ → ℂ;  a' : Differentiable ℂ g';  b' : ∀ (x : ℝ), g' ↑x = ↑(G x)
  --> c' : ∀ (z : ℂ), |z.im| ≤ 0.6 * (z.re + 1e-7) → ‖g' z‖ ≤ K * rexp (-(↑e / 8) * (z.re + 1e-7))
  refine ⟨fun z => g z * g' z, a.mul a', by simp [b, b'], fun z hz => (norm_mul_le_of_le (c z hz) (c' z hz)).trans_eq ?_⟩
  --> z : ℂ;  hz : |z.im| ≤ 0.6 * (z.re + 1e-7)
  --> ⊢ M * rexp (-(↑d / 8) * (z.re + 1e-7)) * (K * rexp (-(↑e / 8) * (z.re + 1e-7))) = M * K * rexp (-(↑(d + e) / 8) * (z.re + 1e-7))
  rw [mul_mul_mul_comm, ← exp_add]; congr 2; push_cast; /-> ⊢ -(↑d / 8) * (z.re + 1e-7) + -(↑e / 8) * (z.re + 1e-7) = -((↑d + ↑e) / 8) * (z.re + 1e-7) -/ ring

theorem sector_norm {z : ℂ} (hz : |z.im| ≤ 0.6 * (z.re + 1e-7)) : ‖z‖ ≤ 1.6 * (z.re + 1e-7) + 1e-7 := by
  have := Complex.norm_le_abs_re_add_abs_im z
  --> this : ‖z‖ ≤ |z.re| + |z.im|
  have := abs_nonneg z.im
  --> this : 0 ≤ |z.im|
  rcases abs_cases z.re with h | h <;> linarith [h.1]

theorem Good.id : Good (-1) (fun r => r) 13 := by
  refine ⟨fun z => z, by fun_prop, fun _ => rfl, fun z hz => (sector_norm hz).trans ?_⟩
  --> z : ℂ;  hz : |z.im| ≤ 0.6 * (z.re + 1e-7)
  --> ⊢ 1.6 * (z.re + 1e-7) + 1e-7 ≤ 13 * rexp (-(↑(-1) / 8) * (z.re + 1e-7))
  have := add_one_le_exp (-(((-1 : ℤ) : ℝ) / 8) * (z.re + 1e-7))
  --> this : -(↑(-1) / 8) * (z.re + 1e-7) + 1 ≤ rexp (-(↑(-1) / 8) * (z.re + 1e-7))
  push_cast at *; /-> this : -(-1 / 8) * (z.re + 1e-7) + 1 ≤ rexp (-(-1 / 8) * (z.re + 1e-7))  ⊢ 1.6 * (z.re + 1e-7) + 1e-7 ≤ 13 * rexp (-(-1 / 8) * (z.re + 1e-7)) -/ linarith [abs_nonneg z.im]

theorem pow_exp_bd {z : ℂ} (w : ℂ) (hz : |z.im| ≤ 0.6 * (z.re + 1e-7)) (l : ℕ) {s A B : ℝ} (hs : 0 < s)
    (h : s * (1.6 * (z.re + 1e-7) + 1e-7) + w.re ≤ A + B) : ‖z ^ l * Complex.exp w‖ ≤ l.factorial / s ^ l * exp A * exp B := by
  have a := pow_div_factorial_le_exp (s * ‖z‖) (by positivity) l
  --> a : (s * ‖z‖) ^ l / ↑l.factorial ≤ rexp (s * ‖z‖)
  have b : ‖z‖ ^ l = l.factorial / s ^ l * ((s * ‖z‖) ^ l / l.factorial) := by rw [mul_pow]; /-> ⊢ ‖z‖ ^ l = ↑l.factorial / s ^ l * (s ^ l * ‖z‖ ^ l / ↑l.factorial) -/ field_simp
  rw [norm_mul, norm_pow, Complex.norm_exp, b, mul_assoc, mul_assoc]
  --> ⊢ ↑l.factorial / s ^ l * ((s * ‖z‖) ^ l / ↑l.factorial * rexp w.re) ≤ ↑l.factorial / s ^ l * (rexp A * rexp B)
  refine mul_le_mul_of_nonneg_left ((mul_le_mul_of_nonneg_right a (exp_pos _).le).trans ?_) (by positivity)
  --> ⊢ rexp (s * ‖z‖) * rexp w.re ≤ rexp A * rexp B
  rw [← exp_add, ← exp_add, exp_le_exp]
  --> ⊢ s * ‖z‖ + w.re ≤ A + B
  nlinarith [sector_norm hz]

theorem Good.gauss (d l : ℕ) {a : ℝ} (ha : 0 < a) (x : ℝ) : Good d (fun r => r ^ l * exp (-a * r ^ 2)) (gs 0 x d l a) := by
  refine ⟨fun z => z ^ l * Complex.exp (-a * z ^ 2), by fun_prop, by simp, fun z hz => ?_⟩
  --> z : ℂ;  hz : |z.im| ≤ 0.6 * (z.re + 1e-7)
  --> ⊢ ‖(fun z => z ^ l * Complex.exp (-↑a * z ^ 2)) z‖ ≤ gs 0 x d l a * rexp (-(↑↑d / 8) * (z.re + 1e-7))
  simp only [gs, ↓reduceIte]
  --> ⊢ ‖z ^ l * Complex.exp (-↑a * z ^ 2)‖ ≤ ↑l.factorial / √a ^ l * rexp ((1.6 * √a + ↑d / 8) ^ 2 / (2 * a) + √a * 1e-7 + 7e-14 * a) * rexp (-(↑↑d / 8) * (z.re + 1e-7))
  refine pow_exp_bd _ hz l (sqrt_pos.2 ha) ?_
  --> ⊢ √a * (1.6 * (z.re + 1e-7) + 1e-7) + (-↑a * z ^ 2).re ≤ … + 7e-14 * a + -(↑↑d / 8) * (z.re + 1e-7)
  have h1 : (-(a : ℂ) * z ^ 2).re = -a * (z.re ^ 2 - z.im ^ 2) := by simp [sq]
  have h2 : z.im ^ 2 ≤ (0.6 * (z.re + 1e-7)) ^ 2 := by rw [← sq_abs]; /-> ⊢ |z.im| ^ 2 ≤ (0.6 * (z.re + 1e-7)) ^ 2 -/ gcongr
  have h3 : (z.re + 1e-7) ^ 2 / 2 - 7e-14 ≤ z.re ^ 2 - z.im ^ 2 := by nlinarith [sq_nonneg (0.14 * (z.re + 1e-7) - 1e-7)]
  have h4 : ∀ u c : ℝ, c * u - a * u ^ 2 / 2 ≤ c ^ 2 / (2 * a) := fun u c => by
    --> u c : ℝ  ⊢ c * u - a * u ^ 2 / 2 ≤ c ^ 2 / (2 * a)
    rw [le_div_iff₀ (by positivity)]; /-> ⊢ (c * u - a * u ^ 2 / 2) * (2 * a) ≤ c ^ 2 -/ nlinarith [sq_nonneg (c - a * u)]
  have h5 := h4 (z.re + 1e-7) (1.6 * √a + d / 8)
  --> h5 : (1.6 * √a + ↑d / 8) * (z.re + 1e-7) - a * (z.re + 1e-7) ^ 2 / 2 ≤ (1.6 * √a + ↑d / 8) ^ 2 / (2 * a)
  rw [h1]; push_cast
  --> ⊢ √a * (1.6 * (z.re + 1e-7) + 1e-7) + -a * (z.re ^ 2 - z.im ^ 2) ≤ … + -(↑d / 8) * (z.re + 1e-7)
  linarith [mul_le_mul_of_nonneg_left h3 ha.le]

theorem Good.expo (d l : ℕ) {k : ℝ} (hk : d / 4 < k) (x : ℝ) : Good d (fun r => r ^ l * exp (-k * r)) (es 0 x l k) := by
  refine ⟨fun z => z ^ l * Complex.exp (-k * z), by fun_prop, by simp, fun z hz => ?_⟩
  --> z : ℂ;  hz : |z.im| ≤ 0.6 * (z.re + 1e-7)
  --> ⊢ ‖(fun z => z ^ l * Complex.exp (-↑k * z)) z‖ ≤ es 0 x l k * rexp (-(↑↑d / 8) * (z.re + 1e-7))
  have h0 : 0 < k := lt_of_le_of_lt (by positivity) hk
  simp only [es, ↓reduceIte]
  --> ⊢ ‖z ^ l * Complex.exp (-↑k * z)‖ ≤ ↑l.factorial / (k / 4) ^ l * rexp (2e-7 * k) * rexp (-(↑↑d / 8) * (z.re + 1e-7))
  refine pow_exp_bd _ hz l (by positivity) ?_
  --> ⊢ k / 4 * (1.6 * (z.re + 1e-7) + 1e-7) + (-↑k * z).re ≤ 2e-7 * k + -(↑↑d / 8) * (z.re + 1e-7)
  have h1 : (-(k : ℂ) * z).re = -k * z.re := by simp
  have : 0 ≤ z.re + 1e-7 := by linarith [abs_nonneg z.im]
  rw [h1]; push_cast
  --> ⊢ k / 4 * (1.6 * (z.re + 1e-7) + 1e-7) + -k * z.re ≤ 2e-7 * k + -(↑d / 8) * (z.re + 1e-7)
  linarith [mul_le_mul_of_nonneg_left hk.le this, mul_nonneg this h0.le]

theorem an_taylor {g : ℂ → ℂ} (hg : Differentiable ℂ g) (hF : ∀ x : ℝ, g x = F x) (hM : ∀ z, ‖z‖ = 1 → ‖g z‖ ≤ M) :
    ∃ a : ℕ → ℝ, (∀ k, |a k| ≤ M) ∧ ∀ (n : ℕ) (q x : ℝ), q ≤ 1 / 2 → |x| ≤ q → |F x - ∑ k ∈ range n, a k * x ^ k| ≤ 2 * M * q ^ n := by
  have b : ∀ k : ℕ, |(iteratedDeriv k g 0 / k.factorial).re| ≤ M := fun k => by
    --> k : ℕ  ⊢ |(iteratedDeriv k g 0 / ↑k.factorial).re| ≤ M
    have := Complex.norm_iteratedDeriv_le_of_forall_mem_sphere_norm_le (c := 0) (C := M) k one_pos hg.diffContOnCl (by simpa using hM)
    --> this : ‖iteratedDeriv k g 0‖ ≤ ↑k.factorial * M / 1 ^ k
    refine (Complex.abs_re_le_norm _).trans ?_
    --> ⊢ ‖iteratedDeriv k g 0 / ↑k.factorial‖ ≤ M
    rw [norm_div, Complex.norm_natCast, div_le_iff₀' (by positivity)]; /-> ⊢ ‖iteratedDeriv k g 0‖ ≤ ↑k.factorial * M -/ simpa using this
  refine ⟨_, b, fun n q x hq hx => ?_⟩
  --> n : ℕ;  q x : ℝ;  hq : q ≤ 1 / 2;  hx : |x| ≤ q
  --> ⊢ |F x - ∑ k ∈ range n, (iteratedDeriv k g 0 / ↑k.factorial).re * x ^ k| ≤ 2 * M * q ^ n
  have h0 : 0 ≤ M := (abs_nonneg _).trans (b 0)
  have q0 : 0 ≤ q := (abs_nonneg _).trans hx
  have s : HasSum (fun k : ℕ => (iteratedDeriv k g 0 / k.factorial).re * x ^ k) (F x) := by
    have := Complex.hasSum_re (Complex.hasSum_taylorSeries_of_entire hg 0 x)
    --> this : HasSum (fun x_1 => ((↑x_1.factorial)⁻¹ • (↑x - 0) ^ x_1 • iteratedDeriv x_1 g 0).re) (g ↑x).re
    rw [hF, Complex.ofReal_re] at this
    --> this : HasSum (fun x_1 => ((↑x_1.factorial)⁻¹ • (↑x - 0) ^ x_1 • iteratedDeriv x_1 g 0).re) (F x)
    refine this.congr_fun fun k => ?_
    --> k : ℕ
    --> ⊢ (iteratedDeriv k g 0 / ↑k.factorial).re * x ^ k = ((↑k.factorial)⁻¹ • (↑x - 0) ^ k • iteratedDeriv k g 0).re
    rw [← Complex.re_mul_ofReal]; congr 1; simp; /-> ⊢ iteratedDeriv k g 0 / ↑k.factorial * ↑x ^ k = (↑k.factorial)⁻¹ * (↑x ^ k * iteratedDeriv k g 0) -/ ring
  have := norm_sub_le_of_geometric_bound_of_hasSum (r := q) (C := M) (by linarith) (fun k => by
    --> k : ℕ  ⊢ ‖(iteratedDeriv k g 0 / ↑k.factorial).re * x ^ k‖ ≤ M * q ^ k
    rw [norm_mul, norm_pow]; exact mul_le_mul (b k) (pow_le_pow_left₀ (norm_nonneg _) hx _) (by positivity) h0) s n
  --> this : ‖∑ x_1 ∈ range n, (iteratedDeriv x_1 g 0 / ↑x_1.factorial).re * x ^ x_1 - F x‖ ≤ M * q ^ n / (1 - q)
  rw [abs_sub_comm]; refine le_trans this ?_
  --> ⊢ M * q ^ n / (1 - q) ≤ 2 * M * q ^ n
  rw [div_le_iff₀ (by linarith)]; /-> ⊢ M * q ^ n ≤ 2 * M * q ^ n * (1 - q) -/ nlinarith [show 0 ≤ M * q ^ n by positivity]

theorem gl_taylor (hF : Continuous F) (a : ℕ → ℝ) (ha : ∀ k, |a k| ≤ M) {n : ℕ} (hn : n ≤ 180)
    (h : ∀ x, |x| ≤ 1 → |F x - ∑ k ∈ range n, a k / 4 ^ k * x ^ k| ≤ K) :
    |∑ i ∈ range 60, glw i * F (glx i - 1) - ∫ x in (-1 : ℝ)..1, F x| ≤ n * (M / 10 ^ 106) + 62 * K := by
  set P : ℝ → ℝ := fun x => ∑ k ∈ range n, a k / 4 ^ k * x ^ k with hP
  have cP : Continuous P := by fun_prop
  have h1 : |∑ i ∈ range 60, glw i * (F (glx i - 1) - P (glx i - 1))| ≤ ∑ i ∈ range 60, 1 * K :=
    (abs_sum_le_sum_abs _ _).trans (sum_le_sum fun i hi => by
      --> i : ℕ;  hi : i ∈ range 60  ⊢ |glw i * (F (glx i - 1) - P (glx i - 1))| ≤ 1 * K
      have := gl_bd (mem_range.1 hi)
      --> this : |glx i - 1| ≤ 1 ∧ |glw i| ≤ 1
      rw [abs_mul]; /-> ⊢ |glw i| * |F (glx i - 1) - P (glx i - 1)| ≤ 1 * K -/ exact mul_le_mul this.2 (h _ this.1) (abs_nonneg _) zero_le_one)
  have h2 := intervalIntegral.norm_integral_le_of_norm_le_const (a := -1) (b := 1) (C := K) (f := fun x => F x - P x)
    (fun x hx => by rw [Set.uIoc_of_le (by norm_num)] at hx; /-> x : ℝ;  hx : x ∈ Set.Ioc (-1) 1  ⊢ ‖F x - P x‖ ≤ K -/ exact h x (abs_le.2 ⟨hx.1.le, hx.2⟩))
  --> h2 : ‖∫ (x : ℝ) in -1..1, F x - P x‖ ≤ K * |1 - -1|
  have h3 : |∑ i ∈ range 60, glw i * P (glx i - 1) - ∫ x in (-1 : ℝ)..1, P x| ≤ ∑ k ∈ range n, M / 10 ^ 106 := by
    simp only [hP, mul_sum]
    --> ⊢ |∑ x ∈ range 60, ∑ i ∈ range n, glw x * (a i / 4 ^ i * (glx x - 1) ^ i) - ∫ (x : ℝ) in -1..1, ∑ k ∈ range n, a k / 4 ^ k * x ^ k| ≤ ∑ k ∈ range n, M / 10 ^ 106
    rw [sum_comm, intervalIntegral.integral_finsetSum fun k _ => Continuous.intervalIntegrable (by fun_prop) _ _, ← sum_sub_distrib]
    --> ⊢ |∑ x ∈ range n, (∑ x_1 ∈ range 60, glw x_1 * (a x / 4 ^ x * (glx x_1 - 1) ^ x) - ∫ (x_1 : ℝ) in -1..1, a x / 4 ^ x * x_1 ^ x)| ≤ ∑ k ∈ range n, M / 10 ^ 106
    refine (abs_sum_le_sum_abs _ _).trans (sum_le_sum fun k hk => ?_)
    --> k : ℕ;  hk : k ∈ range n
    --> ⊢ |∑ x ∈ range 60, glw x * (a k / 4 ^ k * (glx x - 1) ^ k) - ∫ (x : ℝ) in -1..1, a k / 4 ^ k * x ^ k| ≤ M / 10 ^ 106
    simp only [mul_left_comm (glw _), ← mul_sum]
    --> ⊢ |a k / 4 ^ k * ∑ i ∈ range 60, glw i * (glx i - 1) ^ k - …| ≤ M / 10 ^ 106
    rw [intervalIntegral.integral_const_mul, ← mul_sub, abs_mul, abs_div, abs_of_pos (show (0 : ℝ) < 4 ^ k by positivity)]
    --> ⊢ |a k| / 4 ^ k * |∑ i ∈ range 60, glw i * (glx i - 1) ^ k - ∫ (x : ℝ) in -1..1, x ^ k| ≤ M / 10 ^ 106
    refine (mul_le_mul_of_nonneg_left (gl_mono ((mem_range.1 hk).trans_le hn)) (by positivity)).trans ?_
    --> ⊢ |a k| / 4 ^ k * (4 ^ k / 10 ^ 106) ≤ M / 10 ^ 106
    rw [div_mul_div_cancel₀ (by positivity)]; gcongr; /-> ⊢ |a k| ≤ M -/ exact ha k
  rw [intervalIntegral.integral_sub (hF.intervalIntegrable _ _) (cP.intervalIntegrable _ _), norm_eq_abs,
    show |(1 : ℝ) - -1| = 2 by norm_num] at h2
  --> h2 : |(∫ (x : ℝ) in -1..1, F x) - ∫ (x : ℝ) in -1..1, P x| ≤ K * 2
  simp only [mul_sub, sum_sub_distrib, sum_const, card_range, nsmul_eq_mul, Nat.cast_ofNat] at h1 h3
  --> h1 : |∑ x ∈ range 60, glw x * F (glx x - 1) - ∑ x ∈ range 60, glw x * P (glx x - 1)| ≤ 60 * (1 * K)
  --> h3 : |∑ i ∈ range 60, glw i * P (glx i - 1) - ∫ (x : ℝ) in -1..1, P x| ≤ ↑n * (M / 10 ^ 106)
  rw [abs_le] at *; constructor <;> linarith [h1.1, h1.2, h2.1, h2.2, h3.1, h3.2]

theorem Good.panel (h : Good 0 F M) {u : ℝ} (hu : 0 < u) :
    |∑ i ∈ range 60, u / 7 * glw i * F (u * (7 + glx i) / 7 - 1e-7) - ∫ x in u - 1e-7..u * (9 / 7) - 1e-7, F x| ≤ u / 7 * (2e-104 * M) := by
  have cF := h.cont; have h0 := h.nonneg
  --> cF : Continuous F;  h0 : 0 ≤ M
  obtain ⟨g, a, b, c⟩ := h
  --> g : ℂ → ℂ;  a : Differentiable ℂ g;  b : ∀ (x : ℝ), g ↑x = ↑(F x)
  --> c : ∀ (z : ℂ), |z.im| ≤ 0.6 * (z.re + 1e-7) → ‖g z‖ ≤ M * rexp (-(↑0 / 8) * (z.re + 1e-7))
  obtain ⟨t, ht, H⟩ := an_taylor (g := fun z => g ((4 * u / 7 : ℝ) * z + (8 * u / 7 - 1e-7 : ℝ))) (M := M)
    (F := fun x => F (4 * u / 7 * x + (8 * u / 7 - 1e-7))) (by fun_prop) (fun x => by rw [← b]; push_cast; rfl) (fun z hz => by
      --> z : ℂ;  hz : ‖z‖ = 1  ⊢ ‖g (↑(4 * u / 7) * z + ↑(8 * u / 7 - 1e-7))‖ ≤ M
      refine (c _ ?_).trans (by simp)
      --> ⊢ |(↑(4 * u / 7) * z + ↑(8 * u / 7 - 1e-7)).im| ≤ 0.6 * ((↑(4 * u / 7) * z + ↑(8 * u / 7 - 1e-7)).re + 1e-7)
      simp only [Complex.add_im, Complex.add_re, Complex.re_ofReal_mul, Complex.im_ofReal_mul, Complex.ofReal_re, Complex.ofReal_im]
      --> ⊢ |4 * u / 7 * z.im + 0| ≤ 0.6 * (4 * u / 7 * z.re + (8 * u / 7 - 1e-7) + 1e-7)
      have e : z.re * z.re + z.im * z.im = 1 := by rw [← Complex.normSq_apply, ← Complex.sq_norm, hz, one_pow]
      have e1 : z.im ≤ 0.6 * (z.re + 2) := by nlinarith [sq_nonneg (z.re + 0.5), sq_nonneg (z.im - 5 / 6)]
      have e2 : -z.im ≤ 0.6 * (z.re + 2) := by nlinarith [sq_nonneg (z.re + 0.5), sq_nonneg (z.im + 5 / 6)]
      rw [abs_le]; /-> ⊢ -(0.6 * …) ≤ 4 * u / 7 * z.im + 0 ∧ 4 * u / 7 * z.im + 0 ≤ 0.6 * (4 * u / 7 * z.re + (8 * u / 7 - 1e-7) + 1e-7) -/ constructor <;> linarith [mul_le_mul_of_nonneg_left e1 hu.le, mul_le_mul_of_nonneg_left e2 hu.le])
  --> t : ℕ → ℝ;  ht : ∀ (k : ℕ), |t k| ≤ M
  --> H : ∀ (n : ℕ) (q x : ℝ), q ≤ 1 / 2 → |x| ≤ q → |F (4 * u / 7 * x + (8 * u / 7 - 1e-7)) - ∑ k ∈ range n, t k * x ^ k| ≤ 2 * M * q ^ n
  have := gl_taylor (F := fun x => F (u / 7 * x + (8 * u / 7 - 1e-7))) (K := 2 * M * (1 / 4) ^ 180) (by fun_prop) t ht le_rfl fun x hx => by
    --> x : ℝ;  hx : |x| ≤ 1
    --> ⊢ |F (u / 7 * x + (8 * u / 7 - 1e-7)) - ∑ k ∈ range 180, t k / 4 ^ k * x ^ k| ≤ 2 * M * (1 / 4) ^ 180
    refine le_of_eq_of_le ?_ (H 180 (1 / 4) (x / 4) (by norm_num) (by rw [abs_le] at *; /-> hx : -1 ≤ x ∧ x ≤ 1  ⊢ -(1 / 4) ≤ x / 4 ∧ x / 4 ≤ 1 / 4 -/ constructor <;> linarith [hx.1, hx.2]))
    --> ⊢ … = |F (4 * u / 7 * (x / 4) + (8 * u / 7 - 1e-7)) - ∑ k ∈ range 180, t k * (x / 4) ^ k|
    refine congrArg _ (congrArg₂ _ (congrArg F (by ring)) (sum_congr rfl fun k _ => by rw [div_pow]; /-> k : ℕ;  x✝ : k ∈ range 180  ⊢ t k / 4 ^ k * x ^ k = t k * (x ^ k / 4 ^ k) -/ ring))
  --> this : |∑ i ∈ range 60, glw i * F (u / 7 * (glx i - 1) + (8 * u / 7 - 1e-7)) - ∫ (x : ℝ) in -1..1, F (u / 7 * x + (8 * u / 7 - 1e-7))| ≤ ↑180 * (M / 10 ^ 106) + 62 * (2 * M * (1 / 4) ^ 180)
  have e : ∫ x in u - 1e-7..u * (9 / 7) - 1e-7, F x = u / 7 * ∫ x in (-1 : ℝ)..1, F (u / 7 * x + (8 * u / 7 - 1e-7)) := by
    rw [intervalIntegral.mul_integral_comp_mul_add]; /-> ⊢ … = ∫ (x : ℝ) in u / 7 * -1 + (8 * u / 7 - 1e-7)..u / 7 * 1 + (8 * u / 7 - 1e-7), F x -/ congr 1 <;> ring
  simp only [mul_assoc (u / 7), ← mul_sum, show ∀ y, u * (7 + y) / 7 - 1e-7 = u / 7 * (y - 1) + (8 * u / 7 - 1e-7) from fun y => by ring]
  --> ⊢ |u / 7 * ∑ i ∈ range 60, glw i * F (u / 7 * (glx i - 1) + (8 * u / 7 - 1e-7)) - …| ≤ u / 7 * (2e-104 * M)
  rw [e, ← mul_sub, abs_mul, abs_of_pos (show 0 < u / 7 by positivity)]
  --> ⊢ u / 7 * |… - ∫ (x : ℝ) in -1..1, F (u / 7 * x + (8 * u / 7 - 1e-7))| ≤ u / 7 * (2e-104 * M)
  refine mul_le_mul_of_nonneg_left (this.trans ?_) (by positivity)
  --> ⊢ ↑180 * (M / 10 ^ 106) + 62 * (2 * M * (1 / 4) ^ 180) ≤ 2e-104 * M
  norm_num; linarith

theorem Good.panels (h : Good 0 F M) (n : ℕ) :
    |∑ q ∈ range (60 * n), qw (q + 1) * F (qx (q + 1)) - ∫ x in 0..1e-7 * (9 / 7) ^ n - 1e-7, F x| ≤ 1e-7 * (9 / 7) ^ n * (1e-104 * M) := by
  induction n with
  --> ⊢ |∑ q ∈ range (60 * 0), qw (q + 1) * F (qx (q + 1)) - ∫ (x : ℝ) in 0..1e-7 * (9 / 7) ^ 0 - 1e-7, F x| ≤ 1e-7 * (9 / 7) ^ 0 * (1e-104 * M)
  | zero => have := h.nonneg; simp; /-> this : 0 ≤ M  ⊢ 0 ≤ 1e-7 * (1e-104 * M) -/ positivity
  | succ n ih =>
    --> ih : |∑ q ∈ range (60 * n), qw (q + 1) * F (qx (q + 1)) - ∫ (x : ℝ) in 0..1e-7 * (9 / 7) ^ n - 1e-7, F x| ≤ 1e-7 * (9 / 7) ^ n * (1e-104 * M)
    --> ⊢ |∑ q ∈ range (60 * (n + 1)), qw (q + 1) * F (qx (q + 1)) - ∫ (x : ℝ) in 0..1e-7 * (9 / 7) ^ (n + 1) - 1e-7, F x| ≤ 1e-7 * (9 / 7) ^ (n + 1) * (1e-104 * M)
    have p := h.panel (u := 1e-7 * (9 / 7) ^ n) (by positivity)
    --> p : |∑ i ∈ range 60, 1e-7 * (9 / 7) ^ n / 7 * glw i * F (1e-7 * (9 / 7) ^ n * (7 + glx i) / 7 - 1e-7) - ∫ (x : ℝ) in 1e-7 * (9 / 7) ^ n - 1e-7..1e-7 * (9 / 7) ^ n * (9 / 7) - 1e-7, F x| ≤ 1e-7 * (9 / 7) ^ n / 7 * (2e-104 * M)
    have e : ∀ i ∈ range 60, qw (60 * n + i + 1) * F (qx (60 * n + i + 1))
        = 1e-7 * (9 / 7) ^ n / 7 * glw i * F (1e-7 * (9 / 7) ^ n * (7 + glx i) / 7 - 1e-7) := fun i hi => by
      --> i : ℕ;  hi : i ∈ range 60
      --> ⊢ qw (60 * n + i + 1) * F (qx (60 * n + i + 1)) = 1e-7 * (9 / 7) ^ n / 7 * glw i * F (1e-7 * (9 / 7) ^ n * (7 + glx i) / 7 - 1e-7)
      have := mem_range.1 hi
      --> this : i < 60
      simp only [qw, qx, Nat.add_sub_cancel, show (60 * n + i) / 60 = n by omega, show (60 * n + i) % 60 = i by omega,
        Nat.succ_ne_zero, ↓reduceIte, Nat.cast_ofNat]
    rw [Nat.mul_succ, sum_range_add, sum_congr rfl e, pow_succ, ← mul_assoc _ _ (9 / 7 : ℝ),
      ← intervalIntegral.integral_add_adjacent_intervals (b := 1e-7 * (9 / 7) ^ n - 1e-7) (h.cont.intervalIntegrable _ _) (h.cont.intervalIntegrable _ _)]
    --> ⊢ |∑ x ∈ range (60 * n), qw (x + 1) * F (qx (x + 1)) + ∑ x ∈ range 60, 1e-7 * (9 / 7) ^ n / 7 * glw x * F (1e-7 * (9 / 7) ^ n * (7 + glx x) / 7 - 1e-7) - ((∫ (x : ℝ) in 0..1e-7 * (9 / 7) ^ n - 1e-7, F x) + ∫ (x : ℝ) in 1e-7 * (9 / 7) ^ n - 1e-7..1e-7 * (9 / 7) ^ n * (9 / 7) - 1e-7, F x)| ≤ 1e-7 * (9 / 7) ^ n * (9 / 7) * (1e-104 * M)
    rw [abs_le] at *; constructor <;> linarith [ih.1, ih.2, p.1, p.2]

theorem Good.bd1 (h : Good 1 F M) {r : ℝ} (hr : 0 ≤ r) : ‖F r‖ ≤ M * exp (-(1 / 8) * r) :=
  (h.bd hr).trans (mul_le_mul_of_nonneg_left (exp_le_exp.2 (by push_cast; linarith)) h.nonneg)

theorem Good.int (h : Good 1 F M) {R : ℝ} (hR : 0 ≤ R) : IntegrableOn F (Set.Ioi R) :=
  ((integrableOn_exp_mul_Ioi (a := -(1 / 8)) (by norm_num) R).const_mul M).mono' h.cont.aestronglyMeasurable
    (ae_restrict_of_forall_mem measurableSet_Ioi fun r hr => h.bd1 (hR.trans (le_of_lt hr)))

theorem Good.quad (h : Good 1 F M) : |(∫ x in Set.Ioi 0, F x) - ∑ q ∈ range 5700, qw (q + 1) * F (qx (q + 1))| ≤ 1e-100 * M := by
  have p := (h.mono zero_le_one).panels 95
  --> p : |∑ q ∈ range (60 * 95), qw (q + 1) * F (qx (q + 1)) - ∫ (x : ℝ) in 0..1e-7 * (9 / 7) ^ 95 - 1e-7, F x| ≤ 1e-7 * (9 / 7) ^ 95 * (1e-104 * M)
  have h0 := h.nonneg
  --> h0 : 0 ≤ M
  have r1 : (2000 : ℝ) ≤ 1e-7 * (9 / 7) ^ 95 - 1e-7 := by norm_num
  have r2 : 1e-7 * (9 / 7) ^ 95 ≤ (3000 : ℝ) := by norm_num
  generalize (1e-7 : ℝ) * (9 / 7) ^ 95 = R at *
  --> R : ℝ
  --> p : |∑ q ∈ range (60 * 95), qw (q + 1) * F (qx (q + 1)) - ∫ (x : ℝ) in 0..R - 1e-7, F x| ≤ R * (1e-104 * M)
  --> r1 : 2000 ≤ R - 1e-7;  r2 : R ≤ 3000
  have t := norm_integral_le_of_norm_le (f := F) ((integrableOn_exp_mul_Ioi (a := -(1 / 8)) (by norm_num) (R - 1e-7)).const_mul M)
    (ae_restrict_of_forall_mem measurableSet_Ioi fun r (hr : _ < r) => h.bd1 (by linarith))
  --> t : ‖∫ (x : ℝ) in Set.Ioi (R - 1e-7), F x‖ ≤ ∫ (x : ℝ) in Set.Ioi (R - 1e-7), M * rexp (-(1 / 8) * x)
  rw [integral_const_mul, integral_exp_mul_Ioi (by norm_num), norm_eq_abs] at t
  --> t : |∫ (x : ℝ) in Set.Ioi (R - 1e-7), F x| ≤ M * (-rexp (-(1 / 8) * (R - 1e-7)) / -(1 / 8))
  have e : exp (-(1 / 8) * (R - 1e-7)) ≤ 1e-102 := by
    refine (exp_le_exp.2 (show _ ≤ ((250 : ℕ) : ℝ) * -1 by push_cast; linarith)).trans ?_
    --> ⊢ rexp (↑250 * -1) ≤ 1e-102
    rw [exp_nat_mul]; /-> ⊢ rexp (-1) ^ 250 ≤ 1e-102 -/ exact (pow_le_pow_left₀ (exp_pos _).le exp_neg_one_lt_d9.le _).trans (by norm_num)
  rw [← intervalIntegral.integral_interval_add_Ioi (h.int le_rfl) (h.int (R := R - 1e-7) (by linarith))]
  --> ⊢ |(∫ (x : ℝ) in 0..R - 1e-7, F x) + ∫ (x : ℝ) in Set.Ioi (R - 1e-7), F x ∂volume - …| ≤ 1e-100 * M
  rw [show 60 * 95 = 5700 from rfl] at p
  --> p : |∑ q ∈ range 5700, qw (q + 1) * F (qx (q + 1)) - ∫ (x : ℝ) in 0..R - 1e-7, F x| ≤ R * (1e-104 * M)
  rw [abs_le] at *; constructor <;> linarith [t.1, t.2, p.1, p.2, mul_le_mul_of_nonneg_left e h0, mul_le_mul_of_nonneg_left r2 h0]

/-- `t 0` is a bound for `F` on the sector, the other `t q` are its values at the nodes. -/
def Tab (x : ℕ → ℝ) (d : ℤ) (F : ℝ → ℝ) (t : ℕ → ℝ) : Prop := Good d F (t 0) ∧ ∀ q, t (q + 1) = F (x (q + 1))

variable {x t s : ℕ → ℝ}
theorem Tab.mono (h : Tab x d F t) (he : e ≤ d := by decide) : Tab x e F t := ⟨h.1.mono he, h.2⟩
theorem Tab.congr (h : Tab x d F t) (he : ∀ r, G r = F r) : Tab x d G t := by rwa [funext he]
theorem Tab.const (c : ℝ) : Tab x 0 (fun _ => c) (fun q => ab q c) := ⟨Good.const c, fun _ => rfl⟩
theorem Tab.one : Tab x 0 (fun _ => 1) (fun _ => 1) := ⟨by simpa using Good.const 1, fun _ => rfl⟩
theorem Tab.id : Tab x (-1) (fun r => r) (fun q => rr q (x q)) := ⟨by simpa [rr] using Good.id, fun _ => rfl⟩
theorem Tab.gauss (d l : ℕ) {a : ℝ} (ha : 0 < a) : Tab x d (fun r => r ^ l * exp (-a * r ^ 2)) (fun q => gs q (x q) d l a) :=
  ⟨Good.gauss d l ha _, fun _ => rfl⟩
theorem Tab.expo (d l : ℕ) {k : ℝ} (ha : d / 4 < k) : Tab x d (fun r => r ^ l * exp (-k * r)) (fun q => es q (x q) l k) :=
  ⟨Good.expo d l ha _, fun _ => rfl⟩
theorem Tab.add (h : Tab x d F t) (h' : Tab x e G s) : Tab x (min d e) (fun r => F r + G r) (fun q => t q + s q) :=
  ⟨(h.1.mono (min_le_left _ _)).add (h'.1.mono (min_le_right _ _)), fun q => by simp only [h.2, h'.2]⟩
theorem Tab.mul (h : Tab x d F t) (h' : Tab x e G s) : Tab x (d + e) (fun r => F r * G r) (fun q => t q * s q) :=
  ⟨h.1.mul h'.1, fun q => by simp only [h.2, h'.2]⟩
theorem Tab.smul (h : Tab x d F t) (c : ℝ) : Tab x d (fun r => c * F r) (fun q => ab q c * t q) :=
  ((Tab.const c).mul h).mono (by simp)
theorem Tab.pow (h : Tab x 0 F t) (n : ℕ) : Tab x 0 (fun r => F r ^ n) (fun q => t q ^ n) := by
  induction n with
  --> ⊢ Tab x 0 (fun r => F r ^ 0) fun q => t q ^ 0
  | zero => simpa using Tab.one
  --> ih : Tab x 0 (fun r => F r ^ n) fun q => t q ^ n
  --> ⊢ Tab x 0 (fun r => F r ^ (n + 1)) fun q => t q ^ (n + 1)
  | succ n ih => simpa [pow_succ] using ih.mul h
theorem Tab.sum {n : ℕ} {F : ℕ → ℝ → ℝ} {t : ℕ → ℕ → ℝ} (h : ∀ i < n, Tab x d (F i) (t i)) :
    Tab x d (fun r => ∑ i ∈ range n, F i r) (fun q => ∑ i ∈ range n, t i q) := by
  induction n with
  --> h : ∀ i < 0, Tab x d (F i) (t i)
  --> ⊢ Tab x d (fun r => ∑ i ∈ range 0, F i r) fun q => ∑ i ∈ range 0, t i q
  | zero => exact ⟨Good.zero, fun _ => rfl⟩
  --> ih : (∀ i < n, Tab x d (F i) (t i)) → Tab x d (fun r => ∑ i ∈ range n, F i r) fun q => ∑ i ∈ range n, t i q
  --> h : ∀ i < n + 1, Tab x d (F i) (t i)
  --> ⊢ Tab x d (fun r => ∑ i ∈ range (n + 1), F i r) fun q => ∑ i ∈ range (n + 1), t i q
  | succ n ih => simpa [sum_range_succ] using (ih fun i hi => h i (by omega)).add (h n (by omega))
theorem Tab.lin {n : ℕ} {F : ℕ → ℝ → ℝ} {t : ℕ → ℕ → ℝ} (h : ∀ i < n, Tab x d (F i) (t i)) (c : ℕ → ℝ) :
    Tab x d (fun r => ∑ i ∈ range n, c i * F i r) (fun q => ∑ i ∈ range n, ab q (c i) * t i q) :=
  Tab.sum fun i hi => (h i hi).smul (c i)
theorem Tab.int (h : Tab x d F t) (hd : 1 ≤ d := by decide) : IntegrableOn F (Set.Ioi 0) := (h.1.mono hd).int le_rfl
theorem Tab.quad (h : Tab qx d F t) (hd : 1 ≤ d := by decide) :
    |(∫ r in Set.Ioi 0, F r) - ∑ q ∈ range 5701, qw q * t q| ≤ 1e-100 * t 0 := by
  rw [sum_range_succ' _ 5700, show qw 0 = 0 by simp [qw], zero_mul, add_zero]; simp only [h.2]
  --> ⊢ |(∫ (r : ℝ) in Set.Ioi 0, F r) - ∑ x ∈ range 5700, qw (x + 1) * F (qx (x + 1))| ≤ 1e-100 * t 0
  exact (h.1.mono hd).quad

def dif (k : ℕ) (v : ℕ → ℝ) : ℝ := ∑ i ∈ range (k + 1), sbin k i * v i

theorem dif_newton (v : ℕ → ℝ) (n : ℕ) : v n = ∑ k ∈ range (n + 1), n.choose k * dif k v := by
  simpa [fwdDiff_iter_eq_sum_shift, dif, sbin] using shift_eq_sum_fwdDiff_iter 1 v n 0

theorem poly_newton {n : ℕ} (p : Polynomial ℝ) (hp : p.natDegree ≤ n) {s : ℝ} (h0 : 0 ≤ s) (h1 : s ≤ 1) :
    p.eval 0 - ∑ k ∈ range n, |dif (k + 1) fun i => p.eval (i : ℝ)| ≤ p.eval s := by
  set v : ℕ → ℝ := fun i => p.eval (i : ℝ) with hv
  --> ⊢ Polynomial.eval 0 p - ∑ k ∈ range n, |dif (k + 1) v| ≤ Polynomial.eval s p
  have e : p = ∑ k ∈ range (n + 1), Polynomial.C (dif k v / k.factorial) * descPochhammer ℝ k := by
    refine Polynomial.eq_of_natDegree_lt_card_of_eval_eq _ _ (f := fun i : Fin (n + 1) => ((i : ℕ) : ℝ))
      (Nat.cast_injective.comp Fin.val_injective) (fun i => ?_) ?_
    --> i : Fin (n + 1)  ⊢ Polynomial.eval (↑↑i) p = Polynomial.eval (↑↑i) (∑ k ∈ range (n + 1), …)
    · refine (dif_newton v i).trans ?_
      --> ⊢ ∑ k ∈ range (↑i + 1), ↑((↑i).choose k) * dif k v = …
      rw [sum_subset (range_mono (show (i : ℕ) + 1 ≤ n + 1 from i.2)) fun k _ hk => by
        --> k : ℕ;  x✝ : k ∈ range (n + 1);  hk : k ∉ range (↑i + 1)  ⊢ ↑((↑i).choose k) * dif k v = 0
        rw [Nat.choose_eq_zero_of_lt (by simpa using hk)]; simp, Polynomial.eval_finsetSum]
      --> ⊢ ∑ x ∈ range (n + 1), ↑((↑i).choose x) * dif x v = ∑ i_1 ∈ range (n + 1), Polynomial.eval (↑↑i) (Polynomial.C (dif i_1 v / ↑i_1.factorial) * descPochhammer ℝ i_1)
      refine sum_congr rfl fun k _ => ?_
      --> k : ℕ;  x✝ : k ∈ range (n + 1)
      --> ⊢ ↑((↑i).choose k) * dif k v = Polynomial.eval (↑↑i) (Polynomial.C (dif k v / ↑k.factorial) * descPochhammer ℝ k)
      rw [Polynomial.eval_C_mul, descPochhammer_eval_eq_descFactorial, Nat.descFactorial_eq_factorial_mul_choose]
      --> ⊢ ↑((↑i).choose k) * dif k v = dif k v / ↑k.factorial * ↑(k.factorial * (↑i).choose k)
      push_cast; /-> ⊢ ↑((↑i).choose k) * dif k v = dif k v / ↑k.factorial * (↑k.factorial * ↑((↑i).choose k)) -/ field_simp
    --> ⊢ max p.natDegree (∑ k ∈ range (n + 1), …).natDegree < Fintype.card (Fin (n + 1))
    · rw [Fintype.card_fin, Nat.lt_succ_iff]
      --> ⊢ max p.natDegree (∑ k ∈ range (n + 1), Polynomial.C (dif k v / ↑k.factorial) * descPochhammer ℝ k).natDegree ≤ n
      exact max_le hp (Polynomial.natDegree_sum_le_of_forall_le _ _ fun k hk => (Polynomial.natDegree_C_mul_le _ _).trans
        (by rw [descPochhammer_natDegree]; /-> k : ℕ;  hk : k ∈ range (n + 1)  ⊢ k ≤ n -/ exact Nat.lt_succ_iff.1 (mem_range.1 hk)))
  have b : ∀ k : ℕ, |(descPochhammer ℝ k).eval s| ≤ k.factorial := fun k => by
    --> k : ℕ  ⊢ |Polynomial.eval s (descPochhammer ℝ k)| ≤ ↑k.factorial
    induction k with
    --> ⊢ |Polynomial.eval s (descPochhammer ℝ 0)| ≤ ↑(Nat.factorial 0)
    | zero => simp
    | succ k ih =>
      --> ih : |Polynomial.eval s (descPochhammer ℝ k)| ≤ ↑k.factorial
      --> ⊢ |Polynomial.eval s (descPochhammer ℝ (k + 1))| ≤ ↑(k + 1).factorial
      rw [descPochhammer_succ_eval, abs_mul, Nat.factorial_succ, mul_comm]; push_cast
      --> ⊢ |s - ↑k| * |Polynomial.eval s (descPochhammer ℝ k)| ≤ (↑k + 1) * ↑k.factorial
      have : (0 : ℝ) ≤ k := k.cast_nonneg
      gcongr; rw [abs_le]; /-> ⊢ -(↑k + 1) ≤ s - ↑k ∧ s - ↑k ≤ ↑k + 1 -/ constructor <;> linarith
  have := congrArg (Polynomial.eval s) e
  --> this : Polynomial.eval s p = Polynomial.eval s (∑ k ∈ range (n + 1), Polynomial.C (dif k v / ↑k.factorial) * descPochhammer ℝ k)
  rw [Polynomial.eval_finsetSum, sum_range_succ'] at this
  --> this : Polynomial.eval s p = ∑ k ∈ range n, Polynomial.eval s (Polynomial.C (dif (k + 1) v / ↑(k + 1).factorial) * descPochhammer ℝ (k + 1)) + Polynomial.eval s (Polynomial.C (dif 0 v / ↑(Nat.factorial 0)) * descPochhammer ℝ 0)
  rw [this, sub_eq_neg_add, ← sum_neg_distrib]
  --> ⊢ ∑ x ∈ range n, -|dif (x + 1) v| + Polynomial.eval 0 p ≤ ∑ k ∈ range n, Polynomial.eval s (Polynomial.C (dif (k + 1) v / ↑(k + 1).factorial) * descPochhammer ℝ (k + 1)) + Polynomial.eval s (Polynomial.C (dif 0 v / ↑(Nat.factorial 0)) * descPochhammer ℝ 0)
  refine add_le_add (sum_le_sum fun k _ => neg_le_of_abs_le ?_) (by simp [dif, sbin, hv])
  --> k : ℕ;  x✝ : k ∈ range n  ⊢ |…| ≤ |dif (k + 1) v|
  rw [Polynomial.eval_C_mul, abs_mul, abs_div, Nat.abs_cast]
  --> ⊢ |dif (k + 1) v| / ↑(k + 1).factorial * |Polynomial.eval s (descPochhammer ℝ (k + 1))| ≤ |dif (k + 1) v|
  exact (mul_le_mul_of_nonneg_left (b _) (by positivity)).trans_eq (by field_simp)

theorem approx_newton {n : ℕ} (a : ℕ → ℝ) (h : ∀ y : ℝ, 0 ≤ y → y ≤ n + 1 → |F y - ∑ k ∈ range (n + 1), a k * y ^ k| ≤ K)
    {s : ℝ} (h0 : 0 ≤ s) (h1 : s ≤ 1) : F 0 - ∑ k ∈ range n, |dif (k + 1) fun i => F i| - 2 ^ (n + 1) * K ≤ F s := by
  obtain ⟨p, hp, e⟩ : ∃ p : Polynomial ℝ, p.natDegree ≤ n ∧ ∀ y, ∑ k ∈ range (n + 1), a k * y ^ k = p.eval y :=
    ⟨∑ k ∈ range (n + 1), Polynomial.monomial k (a k), Polynomial.natDegree_sum_le_of_forall_le _ _ fun k hk =>
      (Polynomial.natDegree_monomial_le _).trans (Nat.lt_succ_iff.1 (mem_range.1 hk)), by simp [Polynomial.eval_finsetSum]⟩
  simp only [e] at h
  --> h : ∀ (y : ℝ), 0 ≤ y → y ≤ ↑n + 1 → |F y - Polynomial.eval y p| ≤ K
  have n0 : (0 : ℝ) ≤ n := n.cast_nonneg
  have A := poly_newton p hp h0 h1
  --> A : Polynomial.eval 0 p - ∑ k ∈ range n, |dif (k + 1) fun i => Polynomial.eval (↑i) p| ≤ Polynomial.eval s p
  have B : ∑ k ∈ range n, (|dif (k + 1) fun i => p.eval (i : ℝ)| - |dif (k + 1) fun i => F i|) ≤ ∑ k ∈ range n, 2 ^ (k + 1) * K := by
    refine sum_le_sum fun k hk => (abs_sub_abs_le_abs_sub _ _).trans ?_
    --> k : ℕ;  hk : k ∈ range n
    --> ⊢ |(dif (k + 1) fun i => Polynomial.eval (↑i) p) - dif (k + 1) fun i => F ↑i| ≤ 2 ^ (k + 1) * K
    have : (2 : ℝ) ^ (k + 1) = ∑ i ∈ range (k + 1 + 1), ((k + 1).choose i : ℝ) := by exact_mod_cast (Nat.sum_range_choose _).symm
    rw [abs_sub_comm, dif, dif, ← sum_sub_distrib, this, sum_mul]
    --> ⊢ |∑ x ∈ range (k + 1 + 1), (sbin (k + 1) x * F ↑x - sbin (k + 1) x * Polynomial.eval (↑x) p)| ≤ ∑ i ∈ range (k + 1 + 1), ↑((k + 1).choose i) * K
    refine (abs_sum_le_sum_abs _ _).trans (sum_le_sum fun i hi => ?_)
    --> i : ℕ;  hi : i ∈ range (k + 1 + 1)
    --> ⊢ |sbin (k + 1) i * F ↑i - sbin (k + 1) i * Polynomial.eval (↑i) p| ≤ ↑((k + 1).choose i) * K
    rw [← mul_sub, abs_mul, show |sbin (k + 1) i| = (k + 1).choose i by simp [sbin, abs_mul]]
    --> ⊢ ↑((k + 1).choose i) * |F ↑i - Polynomial.eval (↑i) p| ≤ ↑((k + 1).choose i) * K
    gcongr; refine h _ i.cast_nonneg ?_
    --> ⊢ ↑i ≤ ↑n + 1
    rw [mem_range] at hi hk; /-> hk : k < n;  hi : i < k + 1 + 1 -/ exact_mod_cast (by omega : i ≤ n + 1)
  have C : ∀ n : ℕ, ∑ k ∈ range n, 2 ^ (k + 1) * K = (2 ^ (n + 1) - 2) * K := fun n => by
    --> hp : p.natDegree ≤ n✝;  e : ∀ (y : ℝ), ∑ k ∈ range (n✝ + 1), a k * y ^ k = Polynomial.eval y p
    --> h : ∀ (y : ℝ), 0 ≤ y → y ≤ ↑n✝ + 1 → |F y - Polynomial.eval y p| ≤ K;  n0 : 0 ≤ ↑n✝
    --> A : Polynomial.eval 0 p - ∑ k ∈ range n✝, |dif (k + 1) fun i => Polynomial.eval (↑i) p| ≤ Polynomial.eval s p
    --> B : ∑ k ∈ range n✝, … ≤ ∑ k ∈ range n✝, 2 ^ (k + 1) * K
    --> ⊢ ∑ k ∈ range n, 2 ^ (k + 1) * K = (2 ^ (n + 1) - 2) * K
    induction n with
    --> hp : p.natDegree ≤ n;  e : ∀ (y : ℝ), ∑ k ∈ range (n + 1), a k * y ^ k = Polynomial.eval y p
    --> h : ∀ (y : ℝ), 0 ≤ y → y ≤ ↑n + 1 → |F y - Polynomial.eval y p| ≤ K;  n0 : 0 ≤ ↑n
    --> A : Polynomial.eval 0 p - ∑ k ∈ range n, |dif (k + 1) fun i => Polynomial.eval (↑i) p| ≤ Polynomial.eval s p
    --> B : ∑ k ∈ range n, … ≤ ∑ k ∈ range n, 2 ^ (k + 1) * K
    --> ⊢ ∑ k ∈ range 0, 2 ^ (k + 1) * K = (2 ^ (0 + 1) - 2) * K
    | zero => simp
    --> ih : ∑ k ∈ range n, 2 ^ (k + 1) * K = (2 ^ (n + 1) - 2) * K
    --> ⊢ ∑ k ∈ range (n + 1), 2 ^ (k + 1) * K = (2 ^ (n + 1 + 1) - 2) * K
    | succ n ih => rw [sum_range_succ, ih]; /-> ⊢ (2 ^ (n + 1) - 2) * K + 2 ^ (n + 1) * K = (2 ^ (n + 1 + 1) - 2) * K -/ ring
  rw [sum_sub_distrib, C] at B
  --> B : ∑ x ∈ range n, |dif (x + 1) fun i => Polynomial.eval (↑i) p| - ∑ x ∈ range n, |dif (x + 1) fun i => F ↑i| ≤ (2 ^ (n + 1) - 2) * K
  linarith [(abs_le.1 (h 0 le_rfl (by linarith))).2, (abs_le.1 (h s h0 (by linarith))).1]

theorem Good.step (h : Good 0 G M) (a b c : ℝ) {u s : ℝ} (hu : 0 < u) (h0 : 0 ≤ s) (h1 : s ≤ 1)
    (hF : ∀ y, F y = G (u * exp (y / 2000) - 1e-7) + pwpoly a b c (u * exp (y / 2000) - 1e-7)) :
    F 0 - ∑ k ∈ range 39, |dif (k + 1) fun i => F i| - 1e-43 * (M + pwpoly |a| |b| |c| (3 * (u - 1e-7) + 1)) ≤ F s := by
  obtain ⟨g, ga, gb, gc⟩ := h
  --> g : ℂ → ℂ;  ga : Differentiable ℂ g;  gb : ∀ (x : ℝ), g ↑x = ↑(G x)
  --> gc : ∀ (z : ℂ), |z.im| ≤ 0.6 * (z.re + 1e-7) → ‖g z‖ ≤ M * rexp (-(↑0 / 8) * (z.re + 1e-7))
  set w : ℂ → ℂ := fun z => u * Complex.exp (z / 2) - (1e-7 : ℝ) with hw
  obtain ⟨t, ht, H⟩ := an_taylor (g := fun z => g (w z) + w z * (a + w z * (b + c * w z ^ 2)))
    (M := M + pwpoly |a| |b| |c| (3 * (u - 1e-7) + 1)) (F := fun x => F (1000 * x)) (by fun_prop) (fun x => by
      --> x : ℝ  ⊢ g (w ↑x) + w ↑x * (↑a + w ↑x * (↑b + ↑c * w ↑x ^ 2)) = ↑(F (1000 * x))
      have : w x = (u * exp (x / 2) - 1e-7 : ℝ) := by simp only [hw]; push_cast; /-> ⊢ ↑u * Complex.exp (↑x / 2) - 1e-7 = ↑u * Complex.exp (↑x / 2) - 1e-7 -/ rfl
      rw [hF, this, gb, show 1000 * x / 2000 = x / 2 by ring, pwpoly]; push_cast; rfl) (fun z hz => by
      --> z : ℂ;  hz : ‖z‖ = 1
      --> ⊢ ‖g (w z) + w z * (↑a + w z * (↑b + ↑c * w z ^ 2))‖ ≤ M + pwpoly |a| |b| |c| (3 * (u - 1e-7) + 1)
      refine norm_add_le_of_le ((gc _ ?_).trans (by simp)) ?_
      --> ⊢ |(w z).im| ≤ 0.6 * ((w z).re + 1e-7)
      · have i1 : |z.im / 2| ≤ 1 / 2 := by rw [abs_div, abs_two]; /-> ⊢ |z.im| / 2 ≤ 1 / 2 -/ linarith [Complex.abs_im_le_norm z]
        have i2 : |sin (z.im / 2)| ≤ 0.6 * cos (z.im / 2) := by
          nlinarith [abs_sin_le_abs (x := z.im / 2), one_sub_sq_div_two_le_cos (x := z.im / 2), sq_abs (z.im / 2), abs_nonneg (z.im / 2)]
        simp only [hw, Complex.sub_im, Complex.sub_re, Complex.re_ofReal_mul, Complex.im_ofReal_mul, Complex.ofReal_re,
          Complex.ofReal_im, Complex.exp_re, Complex.exp_im, Complex.div_ofNat_im, sub_zero, ← mul_assoc]
        --> ⊢ |u * rexp (z / 2).re * sin (z.im / 2)| ≤ 0.6 * (u * rexp (z / 2).re * cos (z.im / 2) - 1e-7 + 1e-7)
        have p : 0 < u * exp (z / 2).re := by positivity
        rw [abs_mul, abs_of_pos p]; /-> ⊢ u * rexp (z / 2).re * |sin (z.im / 2)| ≤ 0.6 * (u * rexp (z / 2).re * cos (z.im / 2) - 1e-7 + 1e-7) -/ linarith [mul_le_mul_of_nonneg_left i2 p.le]
      --> ⊢ ‖w z * (↑a + w z * (↑b + ↑c * w z ^ 2))‖ ≤ pwpoly |a| |b| |c| (3 * (u - 1e-7) + 1)
      · have W : ‖w z‖ ≤ 3 * (u - 1e-7) + 1 := by
          refine (norm_sub_le _ _).trans ?_
          --> ⊢ ‖↑u * Complex.exp (z / 2)‖ + ‖↑1e-7‖ ≤ 3 * (u - 1e-7) + 1
          rw [norm_mul, Complex.norm_exp, Complex.norm_of_nonneg hu.le, Complex.norm_of_nonneg (by norm_num), Complex.div_ofNat_re]
          --> ⊢ u * rexp (z.re / 2) + 1e-7 ≤ 3 * (u - 1e-7) + 1
          have : exp (z.re / 2) ≤ 3 := (exp_le_exp.2 (by linarith [Complex.re_le_norm z])).trans exp_one_lt_three.le
          nlinarith
        have n : ∀ a : ℝ, ‖(a : ℂ)‖ ≤ |a| := by simp
        exact norm_mul_le_of_le W (norm_add_le_of_le (n a) (norm_mul_le_of_le W (norm_add_le_of_le (n b)
          (norm_mul_le_of_le (n c) (by rw [norm_pow]; /-> ⊢ ‖w z‖ ^ 2 ≤ (3 * (u - 1e-7) + 1) ^ 2 -/ gcongr))))))
  --> t : ℕ → ℝ;  ht : ∀ (k : ℕ), |t k| ≤ M + pwpoly |a| |b| |c| (3 * (u - 1e-7) + 1)
  --> H : ∀ (n : ℕ) (q x : ℝ), q ≤ 1 / 2 → |x| ≤ q → |F (1000 * x) - ∑ k ∈ range n, t k * x ^ k| ≤ 2 * (M + pwpoly |a| |b| |c| (3 * (u - 1e-7) + 1)) * q ^ n
  generalize M + pwpoly |a| |b| |c| (3 * (u - 1e-7) + 1) = K at *
  --> K : ℝ;  ht : ∀ (k : ℕ), |t k| ≤ K
  --> H : ∀ (n : ℕ) (q x : ℝ), q ≤ 1 / 2 → |x| ≤ q → |F (1000 * x) - ∑ k ∈ range n, t k * x ^ k| ≤ 2 * K * q ^ n
  --> ⊢ F 0 - ∑ k ∈ range 39, |dif (k + 1) fun i => F ↑i| - 1e-43 * K ≤ F s
  have k0 := (abs_nonneg _).trans (ht 0)
  --> k0 : 0 ≤ K
  refine le_trans ?_ (approx_newton (F := F) (n := 39) (K := 2 * K * 0.04 ^ 40) (fun k => t k / 1000 ^ k) (fun y y0 y1 => ?_) h0 h1)
  --> ⊢ … ≤ F 0 - ∑ k ∈ range 39, |dif (k + 1) fun i => F ↑i| - 2 ^ (39 + 1) * (2 * K * 4e-2 ^ 40)
  · refine sub_le_sub_left ?_ _; norm_num; /-> ⊢ 1099511627776 * (2 * K * (1 / 82718061255302767487140869206996285356581211090087890625)) ≤ 1 / 10000000000000000000000000000000000000000000 * K -/ linarith
  --> y : ℝ;  y0 : 0 ≤ y;  y1 : y ≤ ↑39 + 1
  --> ⊢ |F y - ∑ k ∈ range (39 + 1), t k / 1000 ^ k * y ^ k| ≤ 2 * K * 4e-2 ^ 40
  · refine le_of_eq_of_le ?_ (H 40 0.04 (y / 1000) (by norm_num) (by rw [abs_le]; push_cast at y1; /-> y1 : y ≤ 39 + 1  ⊢ -4e-2 ≤ y / 1000 ∧ y / 1000 ≤ 4e-2 -/ constructor <;> linarith))
    --> ⊢ … = |F (1000 * (y / 1000)) - ∑ k ∈ range 40, t k * (y / 1000) ^ k|
    exact congrArg _ (congrArg₂ _ (congrArg F (by ring)) (sum_congr rfl fun k _ => by rw [div_pow]; /-> k : ℕ;  x✝ : k ∈ range 40  ⊢ t k / 1000 ^ k * y ^ k = t k * (y ^ k / 1000 ^ k) -/ ring))

theorem Tab.pointwise (h : Tab px 0 G t) (a b c : ℝ) (n : ℕ) (v : ℕ → ℝ) (hv : ∀ j, v j = t (j + 1) + pwpoly a b c (px (j + 1)))
    (h1 : ∀ j < n, 0 < v j - ∑ k ∈ range 39, |∑ i ∈ range (k + 2), sbin (k + 1) i * v (j + i)|
      - 1e-43 * (t 0 + pwpoly |a| |b| |c| (3 * px (j + 1) + 1)))
    (h2 : 0 ≤ c) (h3 : 0 < b + c * px (n + 1) ^ 2) (h4 : t 0 < pwpoly a b c (px (n + 1))) {r : ℝ} (hr : 0 ≤ r) :
    0 ≤ G r + pwpoly a b c r := by
  have P : ∀ j : ℕ, px (j + 1) = 1e-7 * exp (j / 2000) - 1e-7 := by simp [px]
  obtain ⟨y, y0, rfl⟩ : ∃ y : ℝ, 0 ≤ y ∧ r = 1e-7 * exp (y / 2000) - 1e-7 :=
    ⟨log (1e7 * r + 1) * 2000, mul_nonneg (log_nonneg (by linarith)) (by norm_num), by
      --> ⊢ r = 1e-7 * rexp (log (1e7 * r + 1) * 2000 / 2000) - 1e-7
      rw [mul_div_cancel_right₀ _ (by norm_num), exp_log (by linarith)]; /-> ⊢ r = 1e-7 * (1e7 * r + 1) - 1e-7 -/ linarith⟩
  --> ⊢ 0 ≤ G (1e-7 * rexp (y / 2000) - 1e-7) + pwpoly a b c (1e-7 * rexp (y / 2000) - 1e-7)
  rcases lt_or_ge y n with hy | hy
  --> hy : y < ↑n
  · have A := h1 ⌊y⌋₊ ((Nat.floor_lt y0).2 hy)
    --> A : 0 < v ⌊y⌋₊ - ∑ k ∈ range 39, |∑ i ∈ range (k + 2), sbin (k + 1) i * v (⌊y⌋₊ + i)| - 1e-43 * (t 0 + pwpoly |a| |b| |c| (3 * px (⌊y⌋₊ + 1) + 1))
    have f1 := Nat.floor_le y0; have f2 := Nat.lt_floor_add_one y
    --> f1 : ↑⌊y⌋₊ ≤ y;  f2 : y < ↑⌊y⌋₊ + 1
    generalize ⌊y⌋₊ = j at *
    --> j : ℕ
    --> A : 0 < v j - ∑ k ∈ range 39, |∑ i ∈ range (k + 2), sbin (k + 1) i * v (j + i)| - 1e-43 * (t 0 + pwpoly |a| |b| |c| (3 * px (j + 1) + 1))
    --> f1 : ↑j ≤ y;  f2 : y < ↑j + 1
    have B := h.1.step (F := fun s => G (1e-7 * exp ((j + s) / 2000) - 1e-7) + pwpoly a b c (1e-7 * exp ((j + s) / 2000) - 1e-7))
      a b c (u := 1e-7 * exp (j / 2000)) (s := y - j) (by positivity) (by linarith) (by linarith)
      (fun s => by simp only [add_div, exp_add, mul_assoc])
    simp only [hv, h.2, P, Nat.cast_add] at A
    --> A : 0 < G (1e-7 * rexp (↑j / 2000) - 1e-7) + pwpoly a b c (1e-7 * rexp (↑j / 2000) - 1e-7) - ∑ x ∈ range 39, |∑ x_1 ∈ range (x + 2), sbin (x + 1) x_1 * (G (1e-7 * rexp ((↑j + ↑x_1) / 2000) - 1e-7) + pwpoly a b c (1e-7 * rexp ((↑j + ↑x_1) / 2000) - 1e-7))| - 1e-43 * (t 0 + pwpoly |a| |b| |c| (3 * (1e-7 * rexp (↑j / 2000) - 1e-7) + 1))
    simp only [dif, add_zero, add_sub_cancel] at B
    --> B : G (1e-7 * rexp (↑j / 2000) - 1e-7) + pwpoly a b c (1e-7 * rexp (↑j / 2000) - 1e-7) - ∑ x ∈ range 39, |∑ x_1 ∈ range (x + 1 + 1), sbin (x + 1) x_1 * (G (1e-7 * rexp ((↑j + ↑x_1) / 2000) - 1e-7) + pwpoly a b c (1e-7 * rexp ((↑j + ↑x_1) / 2000) - 1e-7))| - 1e-43 * (t 0 + pwpoly |a| |b| |c| (3 * (1e-7 * rexp (↑j / 2000) - 1e-7) + 1)) ≤ G (1e-7 * rexp (y / 2000) - 1e-7) + pwpoly a b c (1e-7 * rexp (y / 2000) - 1e-7)
    exact A.le.trans B
  --> hy : ↑n ≤ y
  · have R0 : 0 ≤ px (n + 1) := by rw [P]; /-> ⊢ 0 ≤ 1e-7 * rexp (↑n / 2000) - 1e-7 -/ linarith [one_le_exp (show 0 ≤ (n : ℝ) / 2000 by positivity)]
    have R1 : px (n + 1) ≤ 1e-7 * exp (y / 2000) - 1e-7 := by rw [P]; /-> ⊢ 1e-7 * rexp (↑n / 2000) - 1e-7 ≤ 1e-7 * rexp (y / 2000) - 1e-7 -/ gcongr
    generalize 1e-7 * exp (y / 2000) - 1e-7 = r at *
    --> hr : 0 ≤ r;  R1 : px (n + 1) ≤ r  ⊢ 0 ≤ G r + pwpoly a b c r
    generalize px (n + 1) = R at *
    --> R : ℝ;  h3 : 0 < b + c * R ^ 2;  h4 : t 0 < pwpoly a b c R;  R0 : 0 ≤ R;  R1 : R ≤ r
    have g : |G r| ≤ t 0 := by simpa using h.1.bd hr
    have p : 0 < a + R * (b + c * R ^ 2) := pos_of_mul_pos_right (h.1.nonneg.trans_lt h4) R0
    have : pwpoly a b c R ≤ pwpoly a b c r := by unfold pwpoly; /-> ⊢ R * (a + R * (b + c * R ^ 2)) ≤ r * (a + r * (b + c * r ^ 2)) -/ gcongr
    linarith [(abs_le.1 g).1]

end Cu
end
end

-- Module Rad
section
noncomputable section
namespace Cu
open QM Finset Real Numerics MeasureTheory

theorem sector_gauss {a : ℝ} (ha : 0 < a) {z : ℂ} (hz : |z.im| ≤ 0.6 * (z.re + 1e-7)) :
    ‖Complex.exp (-(a : ℂ) * z ^ 2)‖ ≤ exp (4e-14 * a) * exp (-(0.4 * a * ‖z‖ ^ 2)) := by
  rw [Complex.norm_exp, ← exp_add, exp_le_exp, Complex.sq_norm, Complex.normSq_apply]
  --> ⊢ (-↑a * z ^ 2).re ≤ 4e-14 * a + -(0.4 * a * (z.re * z.re + z.im * z.im))
  have h : z.im ^ 2 ≤ (0.6 * (z.re + 1e-7)) ^ 2 := by rw [← sq_abs z.im]; gcongr
  have e : (-(a : ℂ) * z ^ 2).re = -a * (z.re ^ 2 - z.im ^ 2) := by simp [sq]
  have : 0 ≤ 4e-14 + 0.6 * z.re ^ 2 - 1.4 * z.im ^ 2 := by nlinarith [sq_nonneg (z.re - 5.25e-7)]
  rw [e]; /-> ⊢ -a * (z.re ^ 2 - z.im ^ 2) ≤ 4e-14 * a + -(0.4 * a * (z.re * z.re + z.im * z.im)) -/ nlinarith [mul_nonneg ha.le this]

theorem Tab.g0 {x : ℕ → ℝ} {a : ℝ} (ha : 0 < a) : Tab x 0 (gr 0 a) (fun q => g0 q (x q) a) := by
  refine ⟨⟨fun z => Complex.exp (-(a : ℂ) * z ^ 2), by fun_prop, fun r => by simp [gr], fun z hz => ?_⟩, fun q => by simp [Numerics.g0, gr]⟩
  --> z : ℂ;  hz : |z.im| ≤ 0.6 * (z.re + 1e-7)
  --> ⊢ ‖(fun z => Complex.exp (-↑a * z ^ 2)) z‖ ≤ (fun q => Numerics.g0 q (x q) a) 0 * rexp (-(↑0 / 8) * (z.re + 1e-7))
  refine (sector_gauss ha hz).trans ?_
  --> ⊢ rexp (4e-14 * a) * rexp (-(0.4 * a * ‖z‖ ^ 2)) ≤ …
  simp only [Numerics.g0, if_true]
  --> ⊢ rexp (4e-14 * a) * rexp (-(0.4 * a * ‖z‖ ^ 2)) ≤ rexp (4e-14 * a) * rexp (-(↑0 / 8) * (z.re + 1e-7))
  gcongr
  --> ⊢ -(0.4 * a * ‖z‖ ^ 2) ≤ -(↑0 / 8) * (z.re + 1e-7)
  simp; /-> ⊢ 0 ≤ 0.4 * a * ‖z‖ ^ 2 -/ positivity

theorem Good.g1 {a : ℝ} (ha : 0 < a) : Good 0 (gr 1 a) (0.8 / √a * exp (4e-14 * a)) := by
  refine ⟨fun z => z * Complex.exp (-(a : ℂ) * z ^ 2), by fun_prop, fun r => by simp [gr], fun z hz => ?_⟩
  --> z : ℂ;  hz : |z.im| ≤ 0.6 * (z.re + 1e-7)
  --> ⊢ ‖(fun z => z * Complex.exp (-↑a * z ^ 2)) z‖ ≤ 0.8 / √a * rexp (4e-14 * a) * rexp (-(↑0 / 8) * (z.re + 1e-7))
  rw [norm_mul]
  --> ⊢ ‖z‖ * ‖Complex.exp (-↑a * z ^ 2)‖ ≤ 0.8 / √a * rexp (4e-14 * a) * rexp (-(↑0 / 8) * (z.re + 1e-7))
  refine (mul_le_mul_of_nonneg_left (sector_gauss ha hz) (norm_nonneg _)).trans ?_
  --> ⊢ ‖z‖ * (rexp (4e-14 * a) * rexp (-(0.4 * a * ‖z‖ ^ 2))) ≤ …
  have : ‖z‖ * exp (-(0.4 * a * ‖z‖ ^ 2)) ≤ 0.8 / √a := by
    rw [exp_neg, ← div_eq_mul_inv, div_le_div_iff₀ (exp_pos _) (sqrt_pos.2 ha)]
    --> ⊢ ‖z‖ * √a ≤ 0.8 * rexp (0.4 * a * ‖z‖ ^ 2)
    have e : (‖z‖ * √a) ^ 2 = a * ‖z‖ ^ 2 := by rw [mul_pow, sq_sqrt ha.le]; /-> ⊢ ‖z‖ ^ 2 * a = a * ‖z‖ ^ 2 -/ ring
    nlinarith [add_one_le_exp (0.4 * a * ‖z‖ ^ 2), sq_nonneg (‖z‖ * √a - 1.5625)]
  simp only [Int.cast_zero, zero_div, neg_zero, zero_mul, exp_zero, mul_one]
  --> ⊢ ‖z‖ * (rexp (4e-14 * a) * rexp (-(0.4 * a * ‖z‖ ^ 2))) ≤ 0.8 / √a * rexp (4e-14 * a)
  nlinarith [mul_le_mul_of_nonneg_left this (exp_pos (4e-14 * a)).le]

theorem Tab.gtb {x : ℕ → ℝ} (d l : ℕ) {a : ℝ} (ha : 0 < a) : Tab x d (gr l a) (fun q => gtb q (x q) d l a) := by
  have hb : 0 < a / (l + 1) := by positivity
  have h1 : Tab (fun _ => 0) 0 (gr 1 (a / (l + 1))) (fun q => if q = 0 then 0.8 / √(a / (l + 1)) * exp (4e-14 * (a / (l + 1))) else 0) :=
    ⟨Good.g1 hb, fun q => by simp [gr]⟩
  --> h1 : Tab (fun x => 0) 0 (gr 1 (a / (↑l + 1))) fun q => if q = 0 then 0.8 / √(a / (↑l + 1)) * rexp (4e-14 * (a / (↑l + 1))) else 0
  have h2 := (((h1.pow l).mul (Tab.gauss d 0 hb)).congr (G := gr l a) fun r => by
    --> r : ℝ  ⊢ gr l a r = gr 1 (a / (↑l + 1)) r ^ l * (r ^ 0 * rexp (-(a / (↑l + 1)) * r ^ 2))
    simp only [gr, pow_one, pow_zero, one_mul, mul_pow, ← exp_nat_mul, mul_assoc, ← exp_add]
    --> ⊢ r ^ l * rexp (-a * r ^ 2) = r ^ l * rexp (↑l * (-(a / (↑l + 1)) * r ^ 2) + -(a / (↑l + 1)) * r ^ 2)
    congr 2; field_simp; ring).1
  --> h2 : Good (0 + ↑d) (gr l a) ((fun q => (if q = 0 then 0.8 / √(a / (↑l + 1)) * rexp (4e-14 * (a / (↑l + 1))) else 0) ^ l * gs q 0 d 0 (a / (↑l + 1))) 0)
  exact ⟨by simpa [Numerics.gtb] using h2, fun q => by simp [Numerics.gtb, gr]⟩

theorem ff_eq (y k : ℕ) (r : ℝ) : ff y k r = fa y k * (1 - (1 - exp (-pz (fb0 y k) * r ^ 2)) ^ fm y k) := by
  rw [ff, ← mul_neg_geom_sum]; /-> ⊢ fa y k * (gr 0 (pz (fb0 y k)) r * ∑ j ∈ range (fm y k), (1 + -1 * gr 0 (pz (fb0 y k)) r) ^ j) = fa y k * ((1 - (1 - rexp (-pz (fb0 y k) * r ^ 2))) * ∑ i ∈ range (fm y k), (1 - rexp (-pz (fb0 y k) * r ^ 2)) ^ i) -/ simp [gr, sub_eq_add_neg]

theorem Tab.ff {x : ℕ → ℝ} (y k : ℕ) : Tab x 0 (ff y k) (fun q => ffv q (x q) y k) := by
  have g := Tab.g0 (x := x) (pz_pos (fb0 y k))
  --> g : Tab x 0 (gr 0 (pz (fb0 y k))) fun q => Numerics.g0 q (x q) (pz (fb0 y k))
  have h := ((g.mul (Tab.sum (n := fm y k) fun j _ => (Tab.one.add (g.smul (-1))).pow j)).smul (fa y k)).1
  --> h : Good (0 + 0) (fun r => fa y k * (gr 0 (pz (fb0 y k)) r * ∑ i ∈ range (fm y k), (1 + -1 * gr 0 (pz (fb0 y k)) r) ^ i)) ((fun q => ab q (fa y k) * (Numerics.g0 q (x q) (pz (fb0 y k)) * ∑ i ∈ range (fm y k), (1 + ab q (-1) * Numerics.g0 q (x q) (pz (fb0 y k))) ^ i)) 0)
  refine ⟨?_, fun q => by simp [ffv, ffe, ff_eq, Numerics.g0]⟩
  --> ⊢ Good 0 (Cu.ff y k) ((fun q => ffv q (x q) y k) 0)
  simp only [ffv, ffe, if_true]
  --> ⊢ Good 0 (Cu.ff y k) (ab 0 (fa y k) * (Numerics.g0 0 (x 0) (pz (fb0 y k)) * ∑ j ∈ range (fm y k), (1 + ab 0 (-1) * Numerics.g0 0 (x 0) (pz (fb0 y k))) ^ j))
  exact h

theorem Tab.rip {d e : ℤ} {R S : ℝ → ℝ} {t s : ℕ → ℝ} (h : Tab qx d R t) (h' : Tab qx e S s) (hd : 3 ≤ d + e) :
    |rip R S - ∑ q ∈ range 5701, q2 q * (t q * s q)| ≤ 2e-98 * (|t 0| * |s 0|) := by
  have := ((Tab.id.mul Tab.id).mul (h.mul h')).quad (by omega)
  --> this : |(∫ (r : ℝ) in Set.Ioi 0, r * r * (R r * S r)) - ∑ q ∈ range 5701, qw q * (rr q (qx q) * rr q (qx q) * (t q * s q))| ≤ 1e-100 * (rr 0 (qx 0) * rr 0 (qx 0) * (t 0 * s 0))
  simp only [Cu.rip, q2, sq, mul_assoc] at this ⊢
  --> this : |(∫ (r : ℝ) in Set.Ioi 0, r * (r * (R r * S r))) - ∑ x ∈ range 5701, qw x * (rr x (qx x) * (rr x (qx x) * (t x * s x)))| ≤ 1e-100 * (rr 0 (qx 0) * (rr 0 (qx 0) * (t 0 * s 0)))
  --> ⊢ |(∫ (r : ℝ) in Set.Ioi 0, r * (r * (R r * S r))) - ∑ q ∈ range 5701, qw q * (rr q (qx q) * (rr q (qx q) * (t q * s q)))| ≤ 2e-98 * (|t 0| * |s 0|)
  refine this.trans ?_
  --> ⊢ 1e-100 * (rr 0 (qx 0) * (rr 0 (qx 0) * (t 0 * s 0))) ≤ 2e-98 * (|t 0| * |s 0|)
  simp only [rr, if_true, ← abs_mul]
  --> ⊢ 1e-100 * (13 * (13 * (t 0 * s 0))) ≤ 2e-98 * |t 0 * s 0|
  linarith [le_abs_self (t 0 * s 0), abs_nonneg (t 0 * s 0)]

theorem Tab.ripInt {x : ℕ → ℝ} {d e : ℤ} {R S : ℝ → ℝ} {t s : ℕ → ℝ} (h : Tab x d R t) (h' : Tab x e S s) (hd : 3 ≤ d + e) :
    IntegrableOn (fun r => r ^ 2 * (R r * S r)) (Set.Ioi 0) := by
  simpa only [sq] using ((Tab.id.mul Tab.id).mul (h.mul h')).int (by omega)

theorem rip_lin {ι κ : Type*} (s : Finset ι) (t : Finset κ) {R : ι → ℝ → ℝ} {S : κ → ℝ → ℝ}
    (h : ∀ i ∈ s, ∀ j ∈ t, IntegrableOn (fun r => r ^ 2 * (R i r * S j r)) (Set.Ioi 0)) (a : ι → ℝ) (b : κ → ℝ) :
    rip (fun r => ∑ i ∈ s, a i * R i r) (fun r => ∑ j ∈ t, b j * S j r) = ∑ i ∈ s, ∑ j ∈ t, a i * rip (R i) (S j) * b j := by
  have e (r : ℝ) : r ^ 2 * ((∑ i ∈ s, a i * R i r) * ∑ j ∈ t, b j * S j r) = ∑ i ∈ s, ∑ j ∈ t, a i * (r ^ 2 * (R i r * S j r)) * b j := by
    rw [sum_mul_sum]; simp only [mul_sum]; /-> ⊢ ∑ x ∈ s, ∑ i ∈ t, r ^ 2 * (a x * R x r * (b i * S i r)) = … -/ exact sum_congr rfl fun _ _ => sum_congr rfl fun _ _ => by ring
  simp only [rip, e]
  --> ⊢ ∫ (r : ℝ) in Set.Ioi 0, ∑ i ∈ s, ∑ j ∈ t, a i * (r ^ 2 * (R i r * S j r)) * b j = ∑ i ∈ s, ∑ j ∈ t, (a i * ∫ (r : ℝ) in Set.Ioi 0, r ^ 2 * (R i r * S j r)) * b j
  rw [integral_finset_sum _ fun i hi => integrable_finset_sum _ fun j hj => ((h i hi j hj).const_mul _).mul_const _]
  --> ⊢ ∑ i ∈ s, ∫ (a_1 : ℝ) in Set.Ioi 0, ∑ i_1 ∈ t, a i * (a_1 ^ 2 * (R i a_1 * S i_1 a_1)) * b i_1 ∂volume = …
  refine sum_congr rfl fun i hi => ?_
  --> i : ι;  hi : i ∈ s
  --> ⊢ ∫ (a_1 : ℝ) in Set.Ioi 0, ∑ i_1 ∈ t, a i * (a_1 ^ 2 * (R i a_1 * S i_1 a_1)) * b i_1 ∂volume = ∑ j ∈ t, (a i * ∫ (r : ℝ) in Set.Ioi 0, r ^ 2 * (R i r * S j r)) * b j
  rw [integral_finset_sum _ fun j hj => ((h i hi j hj).const_mul _).mul_const _]
  --> ⊢ ∑ i_1 ∈ t, ∫ (a_1 : ℝ) in Set.Ioi 0, … ∂volume = …
  exact sum_congr rfl fun j _ => by rw [integral_mul_const, integral_const_mul]

/-- Quadrature of a bilinear form. -/
theorem rip_quad {d e : ℤ} {n : ℕ} {R S : ℕ → ℝ → ℝ} {t s : ℕ → ℕ → ℝ} (h : ∀ i < n, Tab qx d (R i) (t i)) (h' : ∀ i < n, Tab qx e (S i) (s i))
    (hd : 3 ≤ d + e) (z : ℕ → ℝ) : rip (fun r => ∑ i ∈ range n, z i * R i r) (fun r => ∑ i ∈ range n, z i * S i r) ≤
    QF (range n) (fun i j => ∑ q ∈ range 5701, q2 q * (t i q * s j q) + if i = j then 1e-98 * ∑ k ∈ range n, (t k 0 ^ 2 + s k 0 ^ 2) else 0) z := by
  rw [rip_lin _ _ fun i hi j hj => (h i (mem_range.1 hi)).ripInt (h' j (mem_range.1 hj)) hd, QF_add, QF_diag]
  --> ⊢ ∑ i ∈ range n, ∑ j ∈ range n, z i * rip (R i) (S j) * z j ≤ QF (range n) (fun i j => …) z + ∑ i ∈ range n, (1e-98 * …) * z i ^ 2
  have hq := fun i hi j hj => (h i (mem_range.1 hi)).rip (h' j (mem_range.1 hj)) hd
  --> hq : ∀ i ∈ range n, ∀ j ∈ range n, |rip (R i) (S j) - ∑ q ∈ range 5701, q2 q * (t i q * s j q)| ≤ 2e-98 * (|t i 0| * |s j 0|)
  generalize 5701 = m at hq ⊢
  --> m : ℕ
  --> hq : ∀ i ∈ range n, ∀ j ∈ range n, |rip (R i) (S j) - ∑ q ∈ range m, q2 q * (t i q * s j q)| ≤ 2e-98 * (|t i 0| * |s j 0|)
  --> ⊢ … ≤ QF (range n) (fun i j => ∑ q ∈ range m, q2 q * (t i q * s j q)) z + …
  have h1 : ∑ i ∈ range n, ∑ j ∈ range n, z i * rip (R i) (S j) * z j ≤ QF (range n) (fun i j => ∑ q ∈ range m, q2 q * (t i q * s j q)) z +
      2e-98 * ((∑ i ∈ range n, |t i 0| * |z i|) * ∑ i ∈ range n, |s i 0| * |z i|) := by
    rw [sum_mul_sum, QF, mul_sum, ← sum_add_distrib]
    --> ⊢ … ≤ ∑ x ∈ range n, (∑ j ∈ range n, (z x * ∑ q ∈ range m, q2 q * (t x q * s j q)) * z j + 2e-98 * ∑ j ∈ range n, |t x 0| * |z x| * (|s j 0| * |z j|))
    refine sum_le_sum fun i hi => ?_
    --> i : ℕ;  hi : i ∈ range n
    --> ⊢ … ≤ ∑ j ∈ range n, (z i * ∑ q ∈ range m, q2 q * (t i q * s j q)) * z j + 2e-98 * ∑ j ∈ range n, |t i 0| * |z i| * (|s j 0| * |z j|)
    rw [mul_sum, ← sum_add_distrib]
    --> ⊢ … ≤ ∑ x ∈ range n, ((z i * ∑ q ∈ range m, q2 q * (t i q * s x q)) * z x + 2e-98 * (|t i 0| * |z i| * (|s x 0| * |z x|)))
    refine sum_le_sum fun j hj => ?_
    --> j : ℕ;  hj : j ∈ range n
    --> ⊢ z i * rip (R i) (S j) * z j ≤ (z i * ∑ q ∈ range m, q2 q * (t i q * s j q)) * z j + 2e-98 * (|t i 0| * |z i| * (|s j 0| * |z j|))
    have a := mul_le_mul_of_nonneg_left (hq i hi j hj) (abs_nonneg (z i * z j))
    --> a : |z i * z j| * |rip (R i) (S j) - ∑ q ∈ range m, q2 q * (t i q * s j q)| ≤ |z i * z j| * (2e-98 * (|t i 0| * |s j 0|))
    rw [← abs_mul] at a
    --> a : |z i * z j * (rip (R i) (S j) - …)| ≤ …
    have b := (le_abs_self _).trans a
    --> b : z i * z j * (rip (R i) (S j) - ∑ q ∈ range m, q2 q * (t i q * s j q)) ≤ |z i * z j| * (2e-98 * (|t i 0| * |s j 0|))
    rw [abs_mul] at b; /-> b : … ≤ |z i| * |z j| * (2e-98 * (|t i 0| * |s j 0|)) -/ linarith
  have a := sum_mul_sq_le_sq_mul_sq (range n) (fun i => |t i 0|) fun i => |z i|
  --> a : (∑ i ∈ range n, |t i 0| * |z i|) ^ 2 ≤ (∑ i ∈ range n, |t i 0| ^ 2) * ∑ i ∈ range n, |z i| ^ 2
  have b := sum_mul_sq_le_sq_mul_sq (range n) (fun i => |s i 0|) fun i => |z i|
  --> b : (∑ i ∈ range n, |s i 0| * |z i|) ^ 2 ≤ (∑ i ∈ range n, |s i 0| ^ 2) * ∑ i ∈ range n, |z i| ^ 2
  simp only [sq_abs] at a b
  --> a : (∑ i ∈ range n, |t i 0| * |z i|) ^ 2 ≤ (∑ x ∈ range n, t x 0 ^ 2) * ∑ x ∈ range n, z x ^ 2
  --> b : (∑ i ∈ range n, |s i 0| * |z i|) ^ 2 ≤ (∑ x ∈ range n, s x 0 ^ 2) * ∑ x ∈ range n, z x ^ 2
  rw [← mul_sum, sum_add_distrib]
  --> ⊢ … ≤ … + 1e-98 * (∑ x ∈ range n, t x 0 ^ 2 + ∑ x ∈ range n, s x 0 ^ 2) * ∑ i ∈ range n, z i ^ 2
  linarith [sq_nonneg (∑ i ∈ range n, |t i 0| * |z i| - ∑ i ∈ range n, |s i 0| * |z i|)]

theorem rapid_lin {E : Type*} [NormedAddCommGroup E] [NormedSpace ℝ E] [MeasurableSpace E] [BorelSpace E] {ι : Type*} (s : Finset ι) {R : ι → E → ℝ} (h : ∀ i, Rapid (R i)) (a : ι → ℝ) : Rapid fun r => ∑ i ∈ s, a i * R i r := by
  fun_prop

/-- The radial functional of a channel. -/
def ell (c : Space) (p : Ch) (f : Space → ℝ) (R : ℝ → ℝ) : ℝ := ∫ x, TH c R p x * f x

theorem ell_lin {ι : Type*} (s : Finset ι) {R : ι → ℝ → ℝ} (h : ∀ i, Rapid (R i)) (a : ι → ℝ) (c : Space) (p : Ch) {f : Space → ℝ} (hf : Rapid f) :
    ell c p f (fun r => ∑ i ∈ s, a i * R i r) = ∑ i ∈ s, a i * ell c p f (R i) := by
  simp only [ell, ← integral_const_mul]
  --> ⊢ ∫ (x : Space), TH c (fun r => ∑ i ∈ s, a i * R i r) p x * f x = ∑ i ∈ s, ∫ (a_1 : Space), a i * (TH c (R i) p a_1 * f a_1)
  rw [← integral_finset_sum _ fun i _ => by have := rapid_TH (h i) c p; /-> i : ι;  x✝ : i ∈ s;  this : Rapid (TH c (R i) p)  ⊢ Integrable (fun a_1 => a i * (TH c (R i) p a_1 * f a_1)) volume -/ fun_prop]
  --> ⊢ … = ∫ (a_1 : Space), ∑ i ∈ s, a i * (TH c (R i) p a_1 * f a_1)
  simp only [TH, sum_mul, mul_assoc]

theorem ell_add {R S : ℝ → ℝ} (h : Rapid R) (h' : Rapid S) (a : ℝ) (c : Space) (p : Ch) {f : Space → ℝ} (hf : Rapid f) :
    ell c p f (fun r => R r + a * S r) = ell c p f R + a * ell c p f S := by
  have := rapid_TH h c p; have := rapid_TH h' c p
  --> this✝ : Rapid (TH c R p);  this : Rapid (TH c S p)
  simp only [ell, ← integral_const_mul]
  --> ⊢ ∫ (x : Space), TH c (fun r => R r + a * S r) p x * f x = (∫ (x : Space), TH c R p x * f x) + ∫ (a_1 : Space), a * (TH c S p a_1 * f a_1)
  rw [← integral_add (by fun_prop) (by fun_prop)]
  --> ⊢ … = ∫ (a_1 : Space), TH c R p a_1 * f a_1 + a * (TH c S p a_1 * f a_1)
  simp only [TH, add_mul, mul_assoc]

theorem ell_bessel {R : Ch → ℝ → ℝ} (h : ∀ p, Rapid (R p)) (c : Space) (n : ℕ) {f : Space → ℝ} (hf : Rapid f) {e : ℝ} (he : 0 < e) :
    ∑ p ∈ CH n, (ell c p f (R p) - 1 / (4 * e) * rip (R p) (R p)) ≤ e * ∫ x, f x ^ 2 := by
  have hT := fun p => rapid_TH (h p) c p
  --> hT : ∀ (p : Ch), Rapid (TH c (R p) p)
  have a : ∫ x, (∑ p ∈ CH n, TH c (R p) p x) * f x = ∑ p ∈ CH n, ell c p f (R p) := by
    simp only [sum_mul]; /-> ⊢ ∫ (x : Space), ∑ i ∈ CH n, TH c (R i) i x * f x = ∑ p ∈ CH n, ell c p f (R p) -/ exact integral_finset_sum _ fun p _ => by have := hT p; /-> p : Ch;  x✝ : p ∈ CH n;  this : Rapid (TH c (R p) p)  ⊢ Integrable (fun x => TH c (R p) p x * f x) volume -/ fun_prop
  have b : ∫ x, (∑ p ∈ CH n, TH c (R p) p x) * ∑ p ∈ CH n, TH c (R p) p x = ∑ p ∈ CH n, rip (R p) (R p) := by
    have i (p q) : Integrable fun x => TH c (R p) p x * TH c (R q) q x := by have := hT p; have := hT q; /-> this✝ : Rapid (TH c (R p) p);  this : Rapid (TH c (R q) q) -/ fun_prop
    simp only [sum_mul_sum]
    --> ⊢ ∫ (x : Space), ∑ i ∈ CH n, ∑ j ∈ CH n, TH c (R i) i x * TH c (R j) j x = ∑ p ∈ CH n, rip (R p) (R p)
    rw [integral_finset_sum _ fun p _ => integrable_finset_sum _ fun q _ => i p q]
    --> ⊢ ∑ i ∈ CH n, ∫ (a : Space), ∑ i_1 ∈ CH n, TH c (R i) i a * TH c (R i_1) i_1 a = ∑ p ∈ CH n, rip (R p) (R p)
    refine sum_congr rfl fun p hp => ?_
    --> p : Ch;  hp : p ∈ CH n
    --> ⊢ ∫ (a : Space), ∑ i ∈ CH n, TH c (R p) p a * TH c (R i) i a = rip (R p) (R p)
    rw [integral_finset_sum _ fun q _ => i p q, sum_congr rfl fun q hq => TH_TH (h p) (h q) c hp hq]; /-> ⊢ (∑ q ∈ CH n, if p = q then rip (R p) (R q) else 0) = rip (R p) (R p) -/ simp [hp]
  have hg : Rapid fun x => ∑ p ∈ CH n, TH c (R p) p x := by simpa using rapid_lin (CH n) hT 1
  rw [sum_sub_distrib, ← mul_sum, ← a, ← b]
  --> ⊢ (∫ (x : Space), (∑ p ∈ CH n, TH c (R p) p x) * f x) - 1 / (4 * e) * ∫ (x : Space), (∑ p ∈ CH n, TH c (R p) p x) * ∑ p ∈ CH n, TH c (R p) p x ≤ e * ∫ (x : Space), f x ^ 2
  obtain ⟨g, hg, e1⟩ : ∃ g, Rapid g ∧ ∀ x, ∑ p ∈ CH n, TH c (R p) p x = g x := ⟨_, hg, fun _ => rfl⟩
  simp only [e1, ← integral_const_mul]
  --> ⊢ (∫ (x : Space), g x * f x) - ∫ (a : Space), 1 / (4 * e) * (g a * g a) ≤ ∫ (a : Space), e * f a ^ 2
  rw [← integral_sub (by fun_prop) (by fun_prop)]
  --> ⊢ ∫ (a : Space), g a * f a - 1 / (4 * e) * (g a * g a) ≤ ∫ (a : Space), e * f a ^ 2
  refine integral_mono (by fun_prop) (by fun_prop) fun x => ?_
  --> x : Space  ⊢ g x * f x - 1 / (4 * e) * (g x * g x) ≤ e * f x ^ 2
  have : e * f x ^ 2 - (g x * f x - 1 / (4 * e) * (g x * g x)) = (2 * e * f x - g x) ^ 2 / (4 * e) := by field_simp; /-> ⊢ e ^ 2 * f x ^ 2 * 4 - g x * (e * f x * 4 - g x) = (e * f x * 2 - g x) ^ 2 -/ ring
  exact sub_nonneg.1 (this ▸ by positivity)

def gf (y l j : ℕ) (r : ℝ) : ℝ := ∑ i ∈ range (ng y l), gcf y l j i * gr l (pz (ge0 y l i)) r
theorem rapid_gf (y l j : ℕ) : Rapid (gf y l j) := rapid_lin _ (fun _ => rapid_gr (pz_pos _) l) _
end Cu
end
end

-- Module Xi
section
noncomputable section
namespace Cu
open QM Finset Real Numerics MeasureTheory

def HI (f : Space → ℝ) (v : ℝ) : Prop := Integrable f ∧ ∫ x, f x = v
theorem HI.of {f : Space → ℝ} (h : Integrable f) : HI f (∫ x, f x) := ⟨h, rfl⟩
theorem HI.add {f g : Space → ℝ} {a b : ℝ} (h : HI f a) (k : HI g b) : HI (fun x => f x + g x) (a + b) :=
  ⟨h.1.add k.1, by rw [integral_add h.1 k.1, h.2, k.2]⟩
theorem HI.smul {f : Space → ℝ} {a : ℝ} (h : HI f a) (c : ℝ) : HI (fun x => c * f x) (c * a) :=
  ⟨h.1.const_mul c, by rw [integral_const_mul, h.2]⟩
theorem HI.sum {ι : Type*} {s : Finset ι} {f : ι → Space → ℝ} {a : ι → ℝ} (h : ∀ i ∈ s, HI (f i) (a i)) :
    HI (fun x => ∑ i ∈ s, f i x) (∑ i ∈ s, a i) := …  -- left out, as it's much like another proof
theorem HI.ae {f g : Space → ℝ} {a : ℝ} (h : HI f a) (k : ∀ᵐ x, f x = g x) : HI g a :=
  ⟨h.1.congr k, (integral_congr_ae k).symm.trans h.2⟩
theorem HI.congr {f g : Space → ℝ} {a : ℝ} (h : HI f a) (k : ∀ x, f x = g x) : HI g a := h.ae (.of_forall k)
theorem HI.nonneg {f : Space → ℝ} {a : ℝ} (h : HI f a) (k : ∀ᵐ x, 0 ≤ f x) : 0 ≤ a := h.2 ▸ integral_nonneg_of_ae k

theorem ae_rpos (c : Space) : ∀ᵐ x : Space, 0 < ‖x - c‖ := by
  filter_upwards [volume.ae_ne c] with x hx
  exact norm_pos_iff.2 (sub_ne_zero.2 hx)

def DI (f g : Space → ℝ) : ℝ := ∫ x, ∑ k, pd (unit k) f x * pd (unit k) g x
theorem HI_DI {f g : Space → ℝ} (hf : Trial f) (hg : Trial g) :
    HI (fun x => ∑ k, pd (unit k) f x * pd (unit k) g x) (DI f g) := .of (by fun_prop)
theorem HI_grad {f : Space → ℝ} (hf : Trial f) : HI (gradSq f) (∫ x, gradSq f x) := .of (by unfold gradSq; /-> ⊢ Integrable (fun x => ∑ k, pd (unit k) f x ^ 2) volume -/ fun_prop)

structure WL (f g : Space → ℝ) : Prop where
  trial : Trial f
  diff : Differentiable ℝ f
  rapid : Rapid g
  eq : ∀ w, Trial w → DI f w = ∫ x, g x * w x

theorem WL.congr {f g f' g' : Space → ℝ} (h : WL f g) (h1 : ∀ x, f x = f' x) (h2 : ∀ x, g x = g' x) : WL f' g' := by
  rwa [← funext h1, ← funext h2]

theorem WL.zero : WL (fun _ => 0) (fun _ => 0) := by
  have t : Test (fun _ : Space => (0:ℝ)) := ⟨contDiff_const, HasCompactSupport.zero⟩
  --> t : Test fun x => 0
  exact ⟨t.trial, by fun_prop, t.trial.rapid, fun w _ => by simp [DI, pd]⟩

theorem WL.add {f g f' g' : Space → ℝ} (h : WL f g) (h' : WL f' g') (a : ℝ) :
    WL (fun x => a * f x + f' x) (fun x => a * g x + g' x) := by
  obtain ⟨h1, h2, h3, h4⟩ := h
  --> h1 : Trial f;  h2 : Differentiable ℝ f;  h3 : Rapid g
  --> h4 : ∀ (w : Space → ℝ), Trial w → DI f w = ∫ (x : Space), g x * w x
  obtain ⟨k1, k2, k3, k4⟩ := h'
  --> k1 : Trial f';  k2 : Differentiable ℝ f';  k3 : Rapid g'
  --> k4 : ∀ (w : Space → ℝ), Trial w → DI f' w = ∫ (x : Space), g' x * w x
  refine ⟨by fun_prop, by fun_prop, by fun_prop, fun w hw => ?_⟩
  --> w : Space → ℝ;  hw : Trial w
  --> ⊢ DI (fun x => a * f x + f' x) w = ∫ (x : Space), (a * g x + g' x) * w x
  have A : DI (fun x => a * f x + f' x) w = a * DI f w + DI f' w := by
    refine ((((HI_DI h1 hw).smul a).add (HI_DI k1 hw)).congr fun x => ?_).2
    --> x : Space
    --> ⊢ a * ∑ k, pd (unit k) f x * pd (unit k) w x + ∑ k, pd (unit k) f' x * pd (unit k) w x = ∑ k, pd (unit k) (fun x => a * f x + f' x) x * pd (unit k) w x
    simp (disch := fun_prop) only [pd_add, pd_const_mul, Fin.sum_univ_three]; /-> ⊢ a * (pd (unit 0) f x * pd (unit 0) w x + pd (unit 1) f x * pd (unit 1) w x + pd (unit 2) f x * pd (unit 2) w x) + (pd (unit 0) f' x * pd (unit 0) w x + pd (unit 1) f' x * pd (unit 1) w x + pd (unit 2) f' x * pd (unit 2) w x) = (a * pd (unit 0) f x + pd (unit 0) f' x) * pd (unit 0) w x + (a * pd (unit 1) f x + pd (unit 1) f' x) * pd (unit 1) w x + (a * pd (unit 2) f x + pd (unit 2) f' x) * pd (unit 2) w x -/ ring
  rw [A, h4 w hw, k4 w hw]
  --> ⊢ (a * ∫ (x : Space), g x * w x) + ∫ (x : Space), g' x * w x = ∫ (x : Space), (a * g x + g' x) * w x
  exact ((((HI.of (by fun_prop)).smul a).add (HI.of (by fun_prop))).congr fun x => by ring).2.symm

theorem WL.lin {ι : Type*} {s : Finset ι} {f g : ι → Space → ℝ} (h : ∀ i ∈ s, WL (f i) (g i)) (a : ι → ℝ) :
    WL (fun x => ∑ i ∈ s, a i * f i x) (fun x => ∑ i ∈ s, a i * g i x) := by
  classical
  induction s using Finset.induction_on with
  --> h : ∀ i ∈ ∅, WL (f i) (g i)  ⊢ WL (fun x => ∑ i ∈ ∅, a i * f i x) fun x => ∑ i ∈ ∅, a i * g i x
  | empty => simpa using WL.zero
  | insert i s hi ih =>
    --> i : ι;  hi : i ∉ s
    --> ih : (∀ i ∈ s, WL (f i) (g i)) → WL (fun x => ∑ i ∈ s, a i * f i x) fun x => ∑ i ∈ s, a i * g i x
    --> h : ∀ i_1 ∈ insert i s, WL (f i_1) (g i_1)
    --> ⊢ WL (fun x => ∑ i ∈ insert i s, a i * f i x) fun x => ∑ i ∈ insert i s, a i * g i x
    simp only [sum_insert hi]
    --> ⊢ WL (fun x => a i * f i x + ∑ i ∈ s, a i * f i x) fun x => a i * g i x + ∑ i ∈ s, a i * g i x
    exact (h i (mem_insert_self _ _)).add (ih fun j hj => h j (mem_insert_of_mem hj)) _

theorem WL.grad_sub {f g w : Space → ℝ} (h : WL f g) (hw : Trial w) (dw : Differentiable ℝ w) :
    ∫ x, gradSq (fun x => w x - f x) x = (∫ x, gradSq w x) + -2 * (∫ x, g x * w x) + ∫ x, g x * f x := by
  have := h.diff
  --> this : Differentiable ℝ f
  rw [← h.eq w hw, ← h.eq f h.trial]
  --> ⊢ ∫ (x : Space), gradSq (fun x => w x - f x) x = (∫ (x : Space), gradSq w x) + -2 * DI f w + DI f f
  refine ((((HI_grad hw).add ((HI_DI h.trial hw).smul (-2))).add (HI_DI h.trial h.trial)).congr fun x => ?_).2
  --> x : Space
  --> ⊢ gradSq w x + -2 * ∑ k, pd (unit k) f x * pd (unit k) w x + ∑ k, pd (unit k) f x * pd (unit k) f x = gradSq (fun x => w x - f x) x
  simp (disch := fun_prop) only [gradSq, pd_sub, Fin.sum_univ_three]; /-> ⊢ pd (unit 0) w x ^ 2 + pd (unit 1) w x ^ 2 + pd (unit 2) w x ^ 2 + -2 * (pd (unit 0) f x * pd (unit 0) w x + pd (unit 1) f x * pd (unit 1) w x + pd (unit 2) f x * pd (unit 2) w x) + (pd (unit 0) f x * pd (unit 0) f x + pd (unit 1) f x * pd (unit 1) f x + pd (unit 2) f x * pd (unit 2) f x) = (pd (unit 0) w x - pd (unit 0) f x) ^ 2 + (pd (unit 1) w x - pd (unit 1) f x) ^ 2 + (pd (unit 2) w x - pd (unit 2) f x) ^ 2 -/ ring

theorem pd_gs (a : ℝ) (c x : Space) (k : Fin 3) :
    pd (unit k) (fun x => exp (-a * ‖x - c‖ ^ 2)) x = -2 * a * (x k - c k) * exp (-a * ‖x - c‖ ^ 2) := by
  have : Differentiable ℝ fun x : Space => ‖x - c‖ ^ 2 := (differentiable_id.sub_const c).norm_sq ℝ
  rw [pd_exp ((this.const_mul _) x), pd_const_mul, pd_norm_sq]; ring

theorem diff_gs (a : ℝ) (c : Space) : Differentiable ℝ fun x : Space => exp (-a * ‖x - c‖ ^ 2) :=
  (((differentiable_id.sub_const c).norm_sq ℝ).const_mul _).exp

open MvPolynomial in
theorem WL_HH {l : ℕ} {P : Pl} (h : HH l P) {a : ℝ} (ha : 0 < a) (c : Space) :
    WL (fun x => evs P c x * exp (-a * ‖x - c‖ ^ 2))
      (fun x => (2 * a * (2 * l + 3) - 4 * a ^ 2 * ‖x - c‖ ^ 2) * (evs P c x * exp (-a * ‖x - c‖ ^ 2))) := by
  have te : Trial fun x : Space => exp (-a * ‖x - c‖ ^ 2) := by fun_prop (disch := positivity)
  obtain ⟨G, hG⟩ : ∃ G : Pl → Space → ℝ, G = fun P x => evs P c x * exp (-a * ‖x - c‖ ^ 2) := ⟨_, rfl⟩
  have hT (P) : Trial (G P) := by have := temp_evs P c; subst hG; /-> this : Tempered (evs P c)  ⊢ Trial ((fun P x => evs P c x * rexp (-a * ‖x - c‖ ^ 2)) P) -/ fun_prop (disch := positivity)
  have hd (P k) : pd (unit k) (G P) = G (pderiv k P - C (2 * a) * (X k * P)) := by
    funext x; subst hG
    --> x : Space;  hT : ∀ (P : Pl), Trial ((fun P x => evs P c x * rexp (-a * ‖x - c‖ ^ 2)) P)
    --> ⊢ pd (unit k) ((fun P x => evs P c x * rexp (-a * ‖x - c‖ ^ 2)) P) x = (fun P x => evs P c x * rexp (-a * ‖x - c‖ ^ 2)) … x
    rw [pd_mul (by fun_prop) (diff_gs a c x), pd_gs, pd_evs]
    --> ⊢ evs ((pderiv k) P) c x * rexp (-a * ‖x - c‖ ^ 2) + evs P c x * (-2 * a * (x.ofLp k - c.ofLp k) * rexp (-a * ‖x - c‖ ^ 2)) = …
    simp only [evs, ev_sub, ev_mul, ev_C, ev_X, PiLp.sub_apply]; /-> ⊢ ev ((pderiv k) P) (x - c) * rexp (-a * ‖x - c‖ ^ 2) + ev P (x - c) * … = (ev ((pderiv k) P) (x - c) - 2 * a * ((x.ofLp k - c.ofLp k) * ev P (x - c))) * rexp (-a * ‖x - c‖ ^ 2) -/ ring
  suffices WL (G P) fun x => (2 * a * (2 * l + 3) - 4 * a ^ 2 * ‖x - c‖ ^ 2) * G P x by subst hG; /-> hT : ∀ (P : Pl), Trial ((fun P x => evs P c x * rexp (-a * ‖x - c‖ ^ 2)) P);  hd : ∀ (P : Pl) (k : Fin 3), pd (unit k) ((fun P x => evs P c x * rexp (-a * ‖x - c‖ ^ 2)) P) = (fun P x => evs P c x * rexp (-a * ‖x - c‖ ^ 2)) …;  this : WL ((fun P x => evs P c x * rexp (-a * ‖x - c‖ ^ 2)) P) fun x => (2 * a * (2 * ↑l + 3) - 4 * a ^ 2 * ‖x - c‖ ^ 2) * (fun P x => evs P c x * rexp (-a * ‖x - c‖ ^ 2)) P x -/ exact this
  refine ⟨hT P, by subst hG; exact Differentiable.mul (by fun_prop) (diff_gs a c), by fun_prop, fun w hw => ?_⟩
  --> w : Space → ℝ;  hw : Trial w
  --> ⊢ DI (G P) w = ∫ (x : Space), (2 * a * (2 * ↑l + 3) - 4 * a ^ 2 * ‖x - c‖ ^ 2) * G P x * w x
  have A (k : Fin 3) : HI (fun x => pd (unit k) (G P) x * pd (unit k) w x)
      (∫ x, -(pd (unit k) (pd (unit k) (G P)) x * w x)) :=
    ⟨by fun_prop, by rw [integral_neg]; /-> k : Fin 3  ⊢ ∫ (x : Space), (fun x => pd (unit k) (G P) x * pd (unit k) w x) x = -∫ (a : Space), pd (unit k) (pd (unit k) (G P)) a * w a -/ exact by_parts (by rw [hd]; fun_prop) hw _⟩
  rw [DI, (HI.sum fun k _ => A k).2]
  --> ⊢ ∑ i, ∫ (x : Space), -(pd (unit i) (pd (unit i) (G P)) x * w x) = …
  refine ((HI.sum fun k _ => HI.of (by simp only [hd]; fun_prop)).congr fun x => ?_).2.symm
  --> x : Space
  --> ⊢ ∑ i, -(pd (unit i) (pd (unit i) (G P)) x * w x) = (2 * a * (2 * ↑l + 3) - 4 * a ^ 2 * ‖x - c‖ ^ 2) * G P x * w x
  have e (k : Fin 3) : pderiv k (pderiv k P - C (2 * a) * (X k * P)) = pderiv k (pderiv k P) - C (2 * a) * (P + X k * pderiv k P) := by
    rw [map_sub, pderiv_C_mul, pderiv_mul, pderiv_X_self, one_mul]
  have h1 := h.euler (x - c)
  --> h1 : ∑ k, (x - c).ofLp k * ev ((pderiv k) P) (x - c) = ↑l * ev P (x - c)
  have h2 := congrArg (fun Q => ev Q (x - c)) h.lap
  --> h2 : ev (∑ k, (pderiv k) ((pderiv k) P)) (x - c) = ev 0 (x - c)
  simp only [hd, e]; subst hG
  --> hT : ∀ (P : Pl), Trial ((fun P x => evs P c x * rexp (-a * ‖x - c‖ ^ 2)) P)
  --> hd : ∀ (P : Pl) (k : Fin 3), pd (unit k) ((fun P x => evs P c x * rexp (-a * ‖x - c‖ ^ 2)) P) = (fun P x => evs P c x * rexp (-a * ‖x - c‖ ^ 2)) …
  --> A : ∀ (k : Fin 3), HI (fun x => pd (unit k) ((fun P x => evs P c x * rexp (-a * ‖x - c‖ ^ 2)) P) x * pd (unit k) w x) (∫ (x : Space), -(pd (unit k) (pd (unit k) ((fun P x => evs P c x * rexp (-a * ‖x - c‖ ^ 2)) P)) x * w x))
  --> ⊢ ∑ x_1, -((fun P x => evs P c x * rexp (-a * ‖x - c‖ ^ 2)) ((pderiv x_1) ((pderiv x_1) P) - C (2 * a) * (P + X x_1 * (pderiv x_1) P) - C (2 * a) * (X x_1 * ((pderiv x_1) P - C (2 * a) * (X x_1 * P)))) x * w x) = … * (fun P x => evs P c x * rexp (-a * ‖x - c‖ ^ 2)) P x * w x
  simp only [evs, ev_sub, ev_add, ev_mul, ev_C, ev_X, ev_zero, Fin.sum_univ_three] at h1 h2 ⊢
  --> h1 : (x - c).ofLp 0 * ev ((pderiv 0) P) (x - c) + (x - c).ofLp 1 * ev ((pderiv 1) P) (x - c) + (x - c).ofLp 2 * ev ((pderiv 2) P) (x - c) = ↑l * ev P (x - c)
  --> h2 : ev ((pderiv 0) ((pderiv 0) P)) (x - c) + ev ((pderiv 1) ((pderiv 1) P)) (x - c) + ev ((pderiv 2) ((pderiv 2) P)) (x - c) = 0
  --> ⊢ (long)
  generalize rexp _ = E
  --> E : ℝ  ⊢ (long)
  rw [EuclideanSpace.real_norm_sq_eq, Fin.sum_univ_three]
  linear_combination (E * w x) * (4 * a * h1 - h2)

def Lr (l : ℕ) (a r : ℝ) : ℝ := 2 * a * (2 * l + 3) * gr l a r + -4 * a ^ 2 * gr (l + 2) a r

theorem WL_gr {p : Ch} (h : p.2 < 2 * p.1 + 1) {a : ℝ} (ha : 0 < a) (c : Space) :
    WL (TH c (gr p.1 a) p) (TH c (Lr p.1 a) p) := by
  have e (x) : evs (YP p.1 p.2) c x * exp (-a * ‖x - c‖ ^ 2) = TH c (gr p.1 a) p x := by rw [TH_gr h, evs, ev_YP h]; /-> ⊢ Y p.fst p.snd (x - c) * rexp (-a * ‖x - c‖ ^ 2) = SG c a p.fst p.snd x -/ rfl
  refine (WL_HH (HH_YP h) ha c).congr e fun x => ?_
  --> x : Space
  --> ⊢ (2 * a * (2 * ↑p.fst + 3) - 4 * a ^ 2 * ‖x - c‖ ^ 2) * (evs (YP p.fst p.snd) c x * rexp (-a * ‖x - c‖ ^ 2)) = TH c (Lr p.fst a) p x
  rw [e]; simp only [TH, Lr, gr]; /-> ⊢ … * (‖x - c‖ ^ p.fst * rexp (-a * ‖x - c‖ ^ 2) * Y p.fst p.snd (‖x - c‖⁻¹ • (x - c))) = (2 * a * (2 * ↑p.fst + 3) * (‖x - c‖ ^ p.fst * rexp (-a * ‖x - c‖ ^ 2)) + -4 * a ^ 2 * (‖x - c‖ ^ (p.fst + 2) * rexp (-a * ‖x - c‖ ^ 2))) * Y p.fst p.snd (‖x - c‖⁻¹ • (x - c)) -/ ring

theorem WL_e {b : ℝ} (hb : 0 < b) (c : Space) :
    WL (fun x => gr 0 b ‖x - c‖) (fun x => (6 * b - 4 * b ^ 2 * ‖x - c‖ ^ 2) * gr 0 b ‖x - c‖) := by
  refine (WL_HH (l := 0) (P := 1) ⟨MvPolynomial.isHomogeneous_one _ _, by simp⟩ hb c).congr (fun x => ?_) fun x => ?_
  --> x : Space  ⊢ evs 1 c x * rexp (-b * ‖x - c‖ ^ 2) = gr 0 b ‖x - c‖
  · simp only [evs, ev_one, gr, pow_zero]
  --> x : Space
  --> ⊢ (2 * b * (2 * ↑0 + 3) - 4 * b ^ 2 * ‖x - c‖ ^ 2) * (evs 1 c x * rexp (-b * ‖x - c‖ ^ 2)) = …
  · simp only [evs, ev_one, gr]; push_cast; /-> ⊢ (2 * b * (2 * 0 + 3) - 4 * b ^ 2 * ‖x - c‖ ^ 2) * (1 * rexp (-b * ‖x - c‖ ^ 2)) = (6 * b - 4 * b ^ 2 * ‖x - c‖ ^ 2) * (‖x - c‖ ^ 0 * rexp (-b * ‖x - c‖ ^ 2)) -/ ring

theorem WL.ims {e g ξ : Space → ℝ} (h : WL e g) (hξ : Trial ξ) (dξ : Differentiable ℝ ξ) :
    ∫ x, gradSq (fun x => e x * ξ x) x = (∫ x, e x ^ 2 * gradSq ξ x) + ∫ x, g x * (e x * (ξ x * ξ x)) := by
  have := h.diff; have te := h.trial
  --> this : Differentiable ℝ e;  te : Trial e
  have t : Trial fun x => e x * (ξ x * ξ x) := by fun_prop
  rw [← h.eq _ t]
  --> ⊢ … = … + DI e fun x => e x * (ξ x * ξ x)
  refine (((HI.of (by unfold gradSq; fun_prop)).add (HI_DI te t)).congr fun x => ?_).2
  --> x : Space
  --> ⊢ e x ^ 2 * gradSq ξ x + ∑ k, pd (unit k) e x * pd (unit k) (fun x => e x * (ξ x * ξ x)) x = gradSq (fun x => e x * ξ x) x
  simp (disch := fun_prop) only [gradSq, pd_mul, Fin.sum_univ_three]; ring

def RA (R : ℝ → ℝ) : Prop := ∀ c : Space, Rapid fun x : Space => R ‖x - c‖
def Adm (R : ℝ → ℝ) : Prop := ∀ (c : Space) (p : Ch) (f : Space → ℝ), Rapid f → Integrable fun x => TH c R p x * f x
theorem RA.th {R : ℝ → ℝ} (h : RA R) (c : Space) (p : Ch) : Rapid (TH c R p) :=
  Rapid.mul_slow (h c) (slow_Ydir c _ _)
theorem RA.adm {R : ℝ → ℝ} (h : RA R) : Adm R := fun c p f hf => by have := h.th c p; /-> this : Rapid (TH c R p)  ⊢ Integrable (fun x => TH c R p x * f x) volume -/ fun_prop
theorem RA.div {R : ℝ → ℝ} (h : RA R) : Adm fun r => R r / r := fun c p f hf => by
  --> ⊢ Integrable (fun x => TH c (fun r => R r / r) p x * f x) volume
  have := h.th c p
  --> this : Rapid (TH c R p)
  have : Integrable fun x => 1 / ‖x - c‖ * (TH c R p x * f x) := by fun_prop
  exact this.congr (.of_forall fun x => by simp only [TH]; /-> x : Space  ⊢ 1 / ‖x - c‖ * (R ‖x - c‖ * Y p.fst p.snd (‖x - c‖⁻¹ • (x - c)) * f x) = R ‖x - c‖ / ‖x - c‖ * Y p.fst p.snd (‖x - c‖⁻¹ • (x - c)) * f x -/ ring)
theorem Adm.hi {R : ℝ → ℝ} (h : Adm R) (c : Space) (p : Ch) {f : Space → ℝ} (hf : Rapid f) :
    HI (fun x => TH c R p x * f x) (ell c p f R) := .of (h c p f hf)

theorem Tab.ra {x : ℕ → ℝ} {d : ℤ} {F : ℝ → ℝ} {t : ℕ → ℝ} (h : Tab x d F t) (hd : 1 ≤ d := by decide) : RA F := by
  intro c
  --> c : Space  ⊢ Rapid fun x => F ‖x - c‖
  have g := h.1.mono hd
  --> g : Good 1 F (t 0)
  have hc := g.cont
  --> hc : Continuous F
  obtain ⟨g, -, g2, g3⟩ := g
  --> g : ℂ → ℂ;  g2 : ∀ (x : ℝ), g ↑x = ↑(F x)
  --> g3 : ∀ (z : ℂ), |z.im| ≤ 0.6 * (z.re + 1e-7) → ‖g z‖ ≤ t 0 * rexp (-(↑1 / 8) * (z.re + 1e-7))
  have b (r : ℝ) (hr : 0 ≤ r) : |F r| ≤ |t 0| * exp (-(1 / 8) * r) := by
    have := g3 r (by simp only [Complex.ofReal_im, Complex.ofReal_re, abs_zero]; positivity)
    --> this : ‖g ↑r‖ ≤ t 0 * rexp (-(↑1 / 8) * ((↑r).re + 1e-7))
    rw [g2, Complex.norm_real] at this
    --> this : ‖F r‖ ≤ t 0 * rexp (-(↑1 / 8) * ((↑r).re + 1e-7))
    refine le_trans this (mul_le_mul (le_abs_self _) (exp_le_exp.2 ?_) (exp_pos _).le (abs_nonneg _))
    --> ⊢ -(↑1 / 8) * ((↑r).re + 1e-7) ≤ -(1 / 8) * r
    simp only [Complex.ofReal_re]; /-> ⊢ -(↑1 / 8) * (r + 1e-7) ≤ -(1 / 8) * r -/ norm_num
  have e : Rapid fun x : Space => exp (-(1 / 8) * ‖x - c‖) := by fun_prop (disch := positivity)
  refine ⟨(hc.comp (by fun_prop)).measurable, fun n => ?_⟩
  --> n : ℕ  ⊢ ∃ C, ∀ (x : Space), (1 + ‖x‖) ^ n * |F ‖x - c‖| ≤ C
  obtain ⟨C, hC⟩ := e.decay n
  --> C : ℝ;  hC : ∀ (x : Space), (1 + ‖x‖) ^ n * |rexp (-(1 / 8) * ‖x - c‖)| ≤ C
  refine ⟨|t 0| * C, fun x => ?_⟩
  --> h : Tab x✝ d F t;  x : Space  ⊢ (1 + ‖x‖) ^ n * |F ‖x - c‖| ≤ |t 0| * C
  have h1 := mul_le_mul_of_nonneg_left (hC x) (abs_nonneg (t 0))
  --> h1 : |t 0| * ((1 + ‖x‖) ^ n * |rexp (-(1 / 8) * ‖x - c‖)|) ≤ |t 0| * C
  have h2 := mul_le_mul_of_nonneg_left (b _ (norm_nonneg (x - c))) (show 0 ≤ (1 + ‖x‖) ^ n by positivity)
  --> h2 : (1 + ‖x‖) ^ n * |F ‖x - c‖| ≤ (1 + ‖x‖) ^ n * (|t 0| * rexp (-(1 / 8) * ‖x - c‖))
  rw [abs_exp] at h1; /-> h1 : |t 0| * ((1 + ‖x‖) ^ n * rexp (-(1 / 8) * ‖x - c‖)) ≤ |t 0| * C -/ linarith

def SY (c : Space) (R : Ch → ℝ → ℝ) (x : Space) : ℝ := ∑ p ∈ CH 22, TH c (R p) p x
theorem rapid_SY {R : Ch → ℝ → ℝ} (h : ∀ p, RA (R p)) (c : Space) : Rapid (SY c R) := by
  have := rapid_lin (CH 22) (fun p => (h p).th c p) (fun _ => 1)
  --> this : Rapid fun r => ∑ i ∈ CH 22, 1 * TH c (R i) i r
  simp only [one_mul] at this; /-> this : Rapid fun r => ∑ x ∈ CH 22, TH c (R x) x r -/ exact this
theorem SY_mul (c : Space) (V : ℝ → ℝ) (R : Ch → ℝ → ℝ) (x : Space) :
    SY c (fun p r => V r * R p r) x = V ‖x - c‖ * SY c R x := by simp only [SY, TH, mul_sum, mul_assoc]
theorem SY_add (c : Space) (R S : Ch → ℝ → ℝ) (x : Space) :
    SY c (fun p r => R p r + S p r) x = SY c R x + SY c S x := by simp only [SY, TH, add_mul, sum_add_distrib]
theorem SY_div (c : Space) (R : Ch → ℝ → ℝ) (x : Space) :
    SY c (fun p r => R p r / r) x = SY c R x / ‖x - c‖ := by simp only [div_eq_inv_mul]; /-> ⊢ SY c (fun p r => r⁻¹ * R p r) x = ‖x - c‖⁻¹ * SY c R x -/ exact SY_mul c _ R x
theorem HI_SY {c : Space} {R : Ch → ℝ → ℝ} {f : Space → ℝ} {v : Ch → ℝ}
    (h : ∀ p ∈ CH 22, HI (fun x => TH c (R p) p x * f x) (v p)) : HI (fun x => SY c R x * f x) (∑ p ∈ CH 22, v p) :=
  (HI.sum h).congr fun x => by rw [SY, sum_mul]
theorem TH_SY {R : ℝ → ℝ} {S : Ch → ℝ → ℝ} (hR : Adm R) (hS : ∀ p, RA (S p)) (c : Space) {p : Ch} (hp : p ∈ CH 22) :
    HI (fun x => TH c R p x * SY c S x) (rip R (S p)) := by
  have := HI.sum (s := CH 22) (f := fun q x => TH c R p x * TH c (S q) q x) fun q hq =>
    ⟨hR c p _ ((hS q).th c q), TH_TH' (mem_CH.1 hp).2 (mem_CH.1 hq).2 (hR c p _ ((hS q).th c q))⟩
  --> this : HI (fun x => ∑ i ∈ CH 22, TH c R p x * TH c (S i) i x) (∑ i ∈ CH 22, if p = i then rip R (S i) else 0)
  rw [sum_ite_eq, if_pos hp] at this
  --> this : HI (fun x => ∑ i ∈ CH 22, TH c R p x * TH c (S i) i x) (rip R (S p))
  exact this.congr fun x => by rw [SY, mul_sum]

def I1 (R S : ℝ → ℝ) : ℝ := ∫ r in Set.Ioi 0, r * (R r * S r)
theorem rip_div (R S : ℝ → ℝ) : rip (fun r => R r / r) S = I1 R S :=
  setIntegral_congr_fun measurableSet_Ioi fun r (hr : 0 < r) => by field_simp

theorem sturm_trial {k : ℝ} (hk : 0 < k) (c : Space) {n : ℕ} (hn : n ≤ 22) {f : Space → ℝ} (hf : Trial f) :
    -(k ^ 2 / 2) * (∫ x, f x ^ 2) - ∑ p ∈ CH 22, ∑ j ∈ range (n - p.1), k * (n - p.1 - j) *
      (∫ x, TH c (radialSturmian k p.1 j) p x / ‖x - c‖ * f x) ^ 2 ≤
      (∫ x, gradSq f x) / 2 + ∫ x, -(k * (n + 1)) / ‖x - c‖ * f x ^ 2 := by
  have w : Weight fun x : Space => -(k * (n + 1)) / ‖x - c‖ := by fun_prop
  have := hf.le_form₁ (s := hydrogenShells n) (u := fun q x => sturmian k q (x - c) / ‖x - c‖) w
    (fun q hq => by have := trial_sturmian hk hq; fun_prop) (fun g hg => sturmian_shells hk c n hg)
  --> this : (-(k ^ 2 / 2) * ∫ (x : Space), f x ^ 2) - ∑ a ∈ hydrogenShells n, k * (↑n - ↑a.1 - ↑a.2.2) * (∫ (x : Space), sturmian k a (x - c) / ‖x - c‖ * f x) ^ 2 ≤ form₁ (fun x => -(k * (↑n + 1)) / ‖x - c‖) f f
  rw [form₁_self w hf, sum_hydrogenShells] at this
  --> this : … - ∑ l ∈ range n, ∑ k_1 ∈ range (2 * l + 1), ∑ j ∈ range (n - l), k * (↑n - ↑(l, ↑k_1 - ↑l, j).1 - ↑(l, ↑k_1 - ↑l, j).2.2) * (∫ (x : Space), sturmian k (l, ↑k_1 - ↑l, j) (x - c) / ‖x - c‖ * f x) ^ 2 ≤ (∫ (x : Space), gradSq f x) / 2 + ∫ (x : Space), -(k * (↑n + 1)) / ‖x - c‖ * f x ^ 2
  rw [sum_CH, ← sum_subset (range_mono hn)]
  --> ⊢ … - ∑ x ∈ range n, ∑ k_1 ∈ range (2 * x + 1), ∑ j ∈ range (n - ⟨x, k_1⟩.fst), k * (↑n - ↑⟨x, k_1⟩.fst - ↑j) * (∫ (x_1 : Space), TH c (radialSturmian k ⟨x, k_1⟩.fst j) ⟨x, k_1⟩ x_1 / ‖x_1 - c‖ * f x_1) ^ 2 ≤ …
  · exact this
  --> ⊢ ∀ x ∈ range 22, x ∉ range n → ∑ k_1 ∈ range (2 * x + 1), ∑ j ∈ range (n - ⟨x, k_1⟩.fst), k * (↑n - ↑⟨x, k_1⟩.fst - ↑j) * (∫ (x_1 : Space), TH c (radialSturmian k ⟨x, k_1⟩.fst j) ⟨x, k_1⟩ x_1 / ‖x_1 - c‖ * f x_1) ^ 2 = 0
  · intro l _ hl
    --> l : ℕ;  a✝ : l ∈ range 22;  hl : l ∉ range n
    --> ⊢ ∑ k_1 ∈ range (2 * l + 1), ∑ j ∈ range (n - ⟨l, k_1⟩.fst), k * (↑n - ↑⟨l, k_1⟩.fst - ↑j) * (∫ (x : Space), TH c (radialSturmian k ⟨l, k_1⟩.fst j) ⟨l, k_1⟩ x / ‖x - c‖ * f x) ^ 2 = 0
    have : n - l = 0 := by simp at hl; /-> hl : n ≤ l -/ omega
    simp [this]

theorem xi_core {c : Space} {χ ξ : Space → ℝ} (hχ : Rapid χ) (hξ : Trial ξ) (dξ : Differentiable ℝ ξ)
    {a2 b κ s k : ℝ} {n : ℕ} (ha : 0 ≤ a2) (hb : 0 < b) (hs : 0 < s) (hk : 0 < k) (hn : n ≤ 22)
    {U ω V : ℝ → ℝ} (hU : RA U)
    (hV : ∀ r, V r = a2 * gr 0 b r ^ 2 * (2 * b ^ 2 * r ^ 2 - 3 * b) + κ - (1 + 1 / s) * U r)
    (hω : ∀ r > 0, 0 ≤ U r ∧ 0 < ω r ∧ 1 ≤ ω r * (r * V r + a2 * gr 0 b r ^ 2 * (k * (n + 1) - k ^ 2 / 2 * r)))
    {X L P ρ Q M : Ch → ℝ → ℝ} {v : Ch → ℝ} (rX : ∀ p, RA (X p)) (rP : ∀ p, RA (P p)) (rρ : ∀ p, RA (ρ p))
    (rQ : ∀ p, RA (Q p)) (rM : ∀ p, RA (M p)) (rS : ∀ l j, RA fun r => gr 0 b r * radialSturmian k l j r)
    (hQ : Q = fun p r => a2 / 2 * gr 0 b r * L p r + V r * X p r) (hM : M = fun p r => ω r * ρ p r + -2 * X p r)
    (hW : ∀ p ∈ CH 22, WL (TH c (fun r => gr 0 b r * X p r) p) (TH c (L p) p))
    (hB : ∀ p ∈ CH 22, HI (fun x => TH c (fun r => ρ p r / r + -1 * Q p r + U r * P p r) p x * ξ x) (v p)) :
    ∑ p ∈ CH 22, (-2 * v p + 2 * s * ell c p χ (fun r => U r * P p r) - I1 (ρ p) (M p) - rip (Q p) (X p)
      - s * rip (fun r => U r * P p r) (P p) - a2 * ∑ j ∈ range (n - p.1), k * (n - p.1 - j) *
        (ell c p ξ (fun r => gr 0 b r * radialSturmian k p.1 j r / r) + -1 * I1 (fun r => gr 0 b r * radialSturmian k p.1 j r) (X p)) ^ 2)
    ≤ a2 / 2 * (∫ x, gr 0 b ‖x - c‖ ^ 2 * gradSq ξ x) + κ * (∫ x, ξ x ^ 2) - (∫ x, U ‖x - c‖ * (χ x + ξ x) ^ 2)
      + (1 + s) * ∫ x, U ‖x - c‖ * χ x ^ 2 := by
  have We := WL_e hb c
  --> We : WL (fun x => gr 0 b ‖x - c‖) fun x => (6 * b - 4 * b ^ 2 * ‖x - c‖ ^ 2) * gr 0 b ‖x - c‖
  have W : WL (fun x => gr 0 b ‖x - c‖ * SY c X x) (SY c L) :=
    (WL.lin hW fun _ => 1).congr (fun x => by rw [← SY_mul]; simp only [SY, one_mul]) fun x => by simp only [SY, one_mul]
  have rUP (p) : RA fun r => U r * P p r := fun c => (hU c).mul_slow (rP p c).slow
  have t1 : Trial fun x => gr 0 b ‖x - c‖ * ξ x := by
    have : ∀ e : Space → ℝ, Trial e → Trial fun x => e x * ξ x := fun e he => by fun_prop
    exact this _ We.trial
  have t2 : Trial fun x => gr 0 b ‖x - c‖ * ξ x - gr 0 b ‖x - c‖ * SY c X x := by
    have : ∀ e f : Space → ℝ, Trial e → Trial f → Trial fun x => e x - f x := fun e f he hf => by fun_prop
    exact this _ _ t1 W.trial
  have e1 := W.grad_sub t1 (We.diff.mul dξ)
  --> e1 : ∫ (x : Space), gradSq (fun x => gr 0 b ‖x - c‖ * ξ x - gr 0 b ‖x - c‖ * SY c X x) x = ((∫ (x : Space), gradSq (fun x => gr 0 b ‖x - c‖ * ξ x) x) + -2 * ∫ (x : Space), SY c L x * (gr 0 b ‖x - c‖ * ξ x)) + ∫ (x : Space), SY c L x * (gr 0 b ‖x - c‖ * SY c X x)
  have e2 := We.ims hξ dξ
  --> e2 : ∫ (x : Space), gradSq (fun x => gr 0 b ‖x - c‖ * ξ x) x = (∫ (x : Space), gr 0 b ‖x - c‖ ^ 2 * gradSq ξ x) + ∫ (x : Space), (6 * b - 4 * b ^ 2 * ‖x - c‖ ^ 2) * gr 0 b ‖x - c‖ * (gr 0 b ‖x - c‖ * (ξ x * ξ x))
  have e3 := sturm_trial hk c hn t2
  have e4 (p) (hp : p ∈ CH 22) (j) : ∫ x, TH c (radialSturmian k p.1 j) p x / ‖x - c‖ * (gr 0 b ‖x - c‖ * ξ x - gr 0 b ‖x - c‖ * SY c X x) =
      ell c p ξ (fun r => gr 0 b r * radialSturmian k p.1 j r / r) + -1 * I1 (fun r => gr 0 b r * radialSturmian k p.1 j r) (X p) := by
    rw [← rip_div]
    --> ⊢ … = … + -1 * rip (fun r => … / r) (X p)
    exact ((((rS p.1 j).div.hi c p hξ.rapid).add ((TH_SY (rS p.1 j).div rX c hp).smul (-1))).congr fun x => by simp only [TH]; ring).2
  rw [e1, e2, sum_congr rfl fun p hp => sum_congr rfl fun j _ => by rw [e4 p hp j]] at e3
  have m {f g : Space → ℝ} (hf : Rapid f) (hg : Rapid g) : HI (fun x => f x * g x) (∫ x, f x * g x) := .of (by fun_prop)
  have m2 {f g : Space → ℝ} (hf : Weight f) (hg : Rapid g) : HI (fun x => f x * g x ^ 2) (∫ x, f x * g x ^ 2) := .of (by fun_prop)
  have m3 {g : Space → ℝ} (hg : Rapid g) : HI (fun x => g x ^ 2) (∫ x, g x ^ 2) := .of (by fun_prop)
  have T1 := (m3 hξ.rapid).smul κ
  --> T1 : HI (fun x => κ * ξ x ^ 2) (κ * ∫ (x : Space), ξ x ^ 2)
  have T2 := (m (hU c) (g := fun x => (χ x + ξ x) ^ 2) (by fun_prop)).smul (-1)
  --> T2 : HI (fun x => -1 * (U ‖x - c‖ * (χ x + ξ x) ^ 2)) (-1 * ∫ (x : Space), U ‖x - c‖ * (χ x + ξ x) ^ 2)
  have T3 := (m (hU c) (g := fun x => χ x ^ 2) (by fun_prop)).smul (1 + s)
  --> T3 : HI (fun x => (1 + s) * (U ‖x - c‖ * χ x ^ 2)) ((1 + s) * ∫ (x : Space), U ‖x - c‖ * χ x ^ 2)
  have T4 := (m We.rapid (We.trial.rapid.mul_slow (g := fun x => ξ x * ξ x) (by fun_prop))).smul (-a2 / 2)
  --> T4 : HI (fun x => -a2 / 2 * ((6 * b - 4 * b ^ 2 * ‖x - c‖ ^ 2) * gr 0 b ‖x - c‖ * (gr 0 b ‖x - c‖ * (ξ x * ξ x)))) (-a2 / 2 * ∫ (x : Space), (6 * b - 4 * b ^ 2 * ‖x - c‖ ^ 2) * gr 0 b ‖x - c‖ * (gr 0 b ‖x - c‖ * (ξ x * ξ x)))
  have T5 := (m W.rapid t1.rapid).smul a2
  --> T5 : HI (fun x => a2 * (SY c L x * (gr 0 b ‖x - c‖ * ξ x))) (a2 * ∫ (x : Space), SY c L x * (gr 0 b ‖x - c‖ * ξ x))
  have T6 := (m W.rapid W.trial.rapid).smul (-a2 / 2)
  --> T6 : HI (fun x => -a2 / 2 * (SY c L x * (gr 0 b ‖x - c‖ * SY c X x))) (-a2 / 2 * ∫ (x : Space), SY c L x * (gr 0 b ‖x - c‖ * SY c X x))
  have T7 := (m3 t2.rapid).smul (-a2 * k ^ 2 / 2)
  --> T7 : HI (fun x => -a2 * k ^ 2 / 2 * (gr 0 b ‖x - c‖ * ξ x - gr 0 b ‖x - c‖ * SY c X x) ^ 2) (-a2 * k ^ 2 / 2 * ∫ (x : Space), (gr 0 b ‖x - c‖ * ξ x - gr 0 b ‖x - c‖ * SY c X x) ^ 2)
  have T8 := (m2 (f := fun x => -(k * (n + 1)) / ‖x - c‖) (by fun_prop) t2.rapid).smul (-a2)
  --> T8 : HI (fun x => -a2 * (-(k * (↑n + 1)) / ‖x - c‖ * (gr 0 b ‖x - c‖ * ξ x - gr 0 b ‖x - c‖ * SY c X x) ^ 2)) (-a2 * ∫ (x : Space), -(k * (↑n + 1)) / ‖x - c‖ * (gr 0 b ‖x - c‖ * ξ x - gr 0 b ‖x - c‖ * SY c X x) ^ 2)
  have T9 := (HI_SY (R := fun p r => ρ p r / r + -1 * Q p r + U r * P p r) hB).smul 2
  --> T9 : HI (fun x => 2 * (SY c (fun p r => ρ p r / r + -1 * Q p r + U r * P p r) x * ξ x)) (2 * ∑ p ∈ CH 22, v p)
  have T10 := (HI_SY (R := fun p r => U r * P p r) fun p _ => (rUP p).adm.hi c p hχ).smul (-2 * s)
  --> T10 : HI (fun x => -2 * s * (SY c (fun p r => U r * P p r) x * χ x)) (-2 * s * ∑ p ∈ CH 22, ell c p χ fun r => U r * P p r)
  have T11 := HI_SY (R := fun p r => ρ p r / r) fun p hp => TH_SY (rρ p).div rM c hp
  --> T11 : HI (fun x => SY c (fun p r => ρ p r / r) x * SY c M x) (∑ p ∈ CH 22, rip (fun r => ρ p r / r) (M p))
  have T12 := HI_SY (R := Q) fun p hp => TH_SY (rQ p).adm rX c hp
  --> T12 : HI (fun x => SY c Q x * SY c X x) (∑ p ∈ CH 22, rip (Q p) (X p))
  have T13 := (HI_SY (R := fun p r => U r * P p r) fun p hp => TH_SY (rUP p).adm rP c hp).smul s
  --> T13 : HI (fun x => s * (SY c (fun p r => U r * P p r) x * SY c P x)) (s * ∑ p ∈ CH 22, rip (fun r => U r * P p r) (P p))
  have T := (T1.add <| T2.add <| T3.add <| T4.add <| T5.add <| T6.add <| T7.add <| T8.add <| T9.add <| T10.add <|
    T11.add <| T12.add T13).nonneg (by
    filter_upwards [ae_rpos c] with x hr
    --> x : Space;  hr : 0 < ‖x - c‖  ⊢ (long)
    have q : SY c Q x = a2 / 2 * gr 0 b ‖x - c‖ * SY c L x + V ‖x - c‖ * SY c X x := by
      rw [hQ, SY_add, SY_mul c (fun r => a2 / 2 * gr 0 b r), SY_mul]
    have q' : SY c M x = ω ‖x - c‖ * SY c ρ x + -2 * SY c X x := by
      rw [hM, SY_add, SY_mul, SY_mul c (fun _ => -2)]
    simp only [SY_add, SY_div, SY_mul c U, SY_mul c (fun _ => -1), q, q']
    obtain ⟨u0, w0, w1⟩ := hω _ hr
    --> u0 : 0 ≤ U ‖x - c‖;  w0 : 0 < ω ‖x - c‖
    --> w1 : 1 ≤ ω ‖x - c‖ * (‖x - c‖ * V ‖x - c‖ + a2 * gr 0 b ‖x - c‖ ^ 2 * (k * (↑n + 1) - k ^ 2 / 2 * ‖x - c‖))
    --> ⊢ (long)
    have w2 := sub_nonneg.2 w1
    --> w2 : 0 ≤ ω ‖x - c‖ * (‖x - c‖ * V ‖x - c‖ + a2 * gr 0 b ‖x - c‖ ^ 2 * (k * (↑n + 1) - k ^ 2 / 2 * ‖x - c‖)) - 1
    --> ⊢ (long)
    have hv := hV ‖x - c‖
    --> hv : V ‖x - c‖ = a2 * gr 0 b ‖x - c‖ ^ 2 * (2 * b ^ 2 * ‖x - c‖ ^ 2 - 3 * b) + κ - (1 + 1 / s) * U ‖x - c‖
    --> ⊢ (long)
    generalize ‖x - c‖ = r at hr u0 w0 w2 hv ⊢
    --> r : ℝ;  hr : 0 < r;  u0 : 0 ≤ U r;  w0 : 0 < ω r
    --> w2 : 0 ≤ ω r * (r * V r + a2 * gr 0 b r ^ 2 * (k * (↑n + 1) - k ^ 2 / 2 * r)) - 1
    --> hv : V r = a2 * gr 0 b r ^ 2 * (2 * b ^ 2 * r ^ 2 - 3 * b) + κ - (1 + 1 / s) * U r  ⊢ (long)
    have : 0 ≤ U r * (s * (χ x - SY c P x) - ξ x) ^ 2 / s + ((ω r * SY c ρ x + (ξ x - SY c X x)) ^ 2 +
      (ω r * (r * V r + a2 * gr 0 b r ^ 2 * (k * (n + 1) - k ^ 2 / 2 * r)) - 1) * (ξ x - SY c X x) ^ 2) / ω r / r := by positivity
    refine this.trans_eq ?_
    rw [hv]; field_simp; ring)
  simp only [rip_div] at T
  simp only [sum_sub_distrib, sum_add_distrib, ← mul_sum]
  --> ⊢ (-2 * ∑ i ∈ CH 22, v i + 2 * s * ∑ i ∈ CH 22, ell c i χ fun r => U r * P i r) - ∑ x ∈ CH 22, I1 (ρ x) (M x) - ∑ x ∈ CH 22, rip (Q x) (X x) - s * ∑ i ∈ CH 22, rip (fun r => U r * P i r) (P i) - a2 * ∑ i ∈ CH 22, ∑ j ∈ range (n - i.fst), k * (↑n - ↑i.fst - ↑j) * ((ell c i ξ fun r => gr 0 b r * radialSturmian k i.fst j r / r) + -1 * I1 (fun r => gr 0 b r * radialSturmian k i.fst j r) (X i)) ^ 2 ≤ …
  linear_combination T + a2 * e3

theorem QF_apx {S : Finset ℕ} {M N e : ℕ → ℕ → ℝ} (h : ∀ i ∈ S, ∀ j ∈ S, |M i j - N i j| ≤ e i j) (z : ℕ → ℝ) :
    QF S M z ≤ QF S (fun i j => N i j + if i = j then ∑ k ∈ S, (e i k + e k i) else 0) z := by
  rw [QF_add, QF_diag, ← sub_le_iff_le_add', ← QF_sub]
  --> ⊢ QF S (fun i j => M i j - N i j) z ≤ ∑ i ∈ S, (∑ k ∈ S, (e i k + e k i)) * z i ^ 2
  have : ∑ i ∈ S, (∑ k ∈ S, (e i k + e k i)) * z i ^ 2 = ∑ i ∈ S, ∑ j ∈ S, e i j * (z i ^ 2 + z j ^ 2) := by
    simp only [sum_mul, add_mul, mul_add, sum_add_distrib]; congr 1; /-> ⊢ ∑ x ∈ S, ∑ i ∈ S, e i x * z x ^ 2 = ∑ x ∈ S, ∑ x_1 ∈ S, e x x_1 * z x_1 ^ 2 -/ exact sum_comm
  rw [this]
  --> ⊢ QF S (fun i j => M i j - N i j) z ≤ ∑ i ∈ S, ∑ j ∈ S, e i j * (z i ^ 2 + z j ^ 2)
  refine sum_le_sum fun i hi => sum_le_sum fun j hj => ?_
  --> i : ℕ;  hi : i ∈ S;  j : ℕ;  hj : j ∈ S
  --> ⊢ z i * (fun i j => M i j - N i j) i j * z j ≤ e i j * (z i ^ 2 + z j ^ 2)
  obtain ⟨a, b⟩ := abs_le.1 (h i hi j hj)
  --> a : -e i j ≤ M i j - N i j;  b : M i j - N i j ≤ e i j
  have e0 : 0 ≤ e i j := by linarith
  beta_reduce
  --> ⊢ z i * (M i j - N i j) * z j ≤ e i j * (z i ^ 2 + z j ^ 2)
  nlinarith [mul_nonneg (sub_nonneg.2 b) (sq_nonneg (z i + z j)), mul_nonneg (sub_nonneg.2 a) (sq_nonneg (z i - z j)),
    mul_nonneg e0 (sq_nonneg (z i)), mul_nonneg e0 (sq_nonneg (z j))]

theorem I1_comm (R S : ℝ → ℝ) : I1 R S = I1 S R := by simp only [I1, mul_comm (R _)]
theorem I1_lin {R : ℕ → ℝ → ℝ} {S : ℝ → ℝ} {t : ℕ → ℕ → ℝ} {s : ℕ → ℝ} (h : ∀ i, Tab qx 1 (R i) (t i)) (h' : Tab qx 1 S s)
    (n : ℕ) (z : ℕ → ℝ) : I1 S (fun r => ∑ i ∈ range n, z i * R i r) = ∑ i ∈ range n, z i * I1 S (R i) := by
  simp only [I1, ← integral_const_mul]
  --> ⊢ ∫ (r : ℝ) in Set.Ioi 0, r * (S r * ∑ i ∈ range n, z i * R i r) = ∑ i ∈ range n, ∫ (a : ℝ) in Set.Ioi 0, z i * (a * (S a * R i a))
  rw [← integral_finset_sum _ fun i _ => Integrable.const_mul (Tab.id.mul (h'.mul (h i))).int _]
  --> ⊢ … = ∫ (a : ℝ) in Set.Ioi 0, ∑ i ∈ range n, z i * (a * (S a * R i a))
  congr 1; funext r; simp only [mul_sum]; /-> r : ℝ  ⊢ ∑ i ∈ range n, r * (S r * (z i * R i r)) = ∑ i ∈ range n, z i * (r * (S r * R i r)) -/ exact sum_congr rfl fun i _ => by ring

theorem I1_quad {R S : ℕ → ℝ → ℝ} {t s : ℕ → ℕ → ℝ} (h : ∀ i, Tab qx 1 (R i) (t i)) (h' : ∀ i, Tab qx 1 (S i) (s i))
    (n : ℕ) (z : ℕ → ℝ) : I1 (fun r => ∑ i ∈ range n, z i * R i r) (fun r => ∑ i ∈ range n, z i * S i r) ≤
    QF (range n) (fun i j => ∑ q ∈ range 5701, qw q * (rr q (qx q) * (t i q * s j q)) + if i = j then
      ∑ k ∈ range n, (1e-100 * (rr 0 (qx 0) * (t i 0 * s k 0)) + 1e-100 * (rr 0 (qx 0) * (t k 0 * s i 0))) else 0) z := by
  refine le_trans (le_of_eq ?_) (QF_apx (M := fun i j => I1 (R i) (S j)) (fun i _ j _ => (Tab.id.mul ((h i).mul (h' j))).quad) z)
  --> ⊢ … = QF (range n) (fun i j => I1 (R i) (S j)) z
  rw [I1_comm, I1_lin h (Tab.lin (fun i _ => h' i) z)]
  --> ⊢ ∑ i ∈ range n, z i * I1 (fun r => ∑ i ∈ range n, z i * S i r) (R i) = …
  refine sum_congr rfl fun i _ => ?_
  --> i : ℕ;  x✝ : i ∈ range n  ⊢ … = ∑ j ∈ range n, z i * (fun i j => I1 (R i) (S j)) i j * z j
  rw [I1_comm, I1_lin h' (h i), mul_sum]
  --> ⊢ ∑ i_1 ∈ range n, z i * (z i_1 * I1 (R i) (S i_1)) = ∑ j ∈ range n, z i * (fun i j => I1 (R i) (S j)) i j * z j
  exact sum_congr rfl fun j _ => by ring

theorem sq_apx {S : Finset ℕ} {a b e : ℕ → ℝ} (h : ∀ i ∈ S, |b i - a i| ≤ e i) (z : ℕ → ℝ) :
    (∑ i ∈ S, z i * a i) ^ 2 ≤ QF S (fun i j => b i * 2 * b j + if i = j then 2 * ∑ k ∈ S, e k ^ 2 else 0) z := by
  rw [QF_add, QF_diag, QF_rank, ← mul_sum]
  --> ⊢ (∑ i ∈ S, z i * a i) ^ 2 ≤ (∑ i ∈ S, z i * b i) * 2 * ∑ i ∈ S, z i * b i + (2 * ∑ k ∈ S, e k ^ 2) * ∑ i ∈ S, z i ^ 2
  have h1 := sum_mul_sq_le_sq_mul_sq S z fun i => b i - a i
  --> h1 : (∑ i ∈ S, z i * (b i - a i)) ^ 2 ≤ (∑ i ∈ S, z i ^ 2) * ∑ i ∈ S, (b i - a i) ^ 2
  have h2 : ∑ i ∈ S, (b i - a i) ^ 2 ≤ ∑ k ∈ S, e k ^ 2 := sum_le_sum fun i hi => sq_le_sq.2 ((h i hi).trans (le_abs_self _))
  have h3 := mul_le_mul_of_nonneg_left h2 (show 0 ≤ ∑ i ∈ S, z i ^ 2 by positivity)
  --> h3 : (∑ i ∈ S, z i ^ 2) * ∑ i ∈ S, (b i - a i) ^ 2 ≤ (∑ i ∈ S, z i ^ 2) * ∑ k ∈ S, e k ^ 2
  simp only [mul_sub, sum_sub_distrib] at h1
  --> h1 : (∑ x ∈ S, z x * b x - ∑ x ∈ S, z x * a x) ^ 2 ≤ (∑ i ∈ S, z i ^ 2) * ∑ i ∈ S, (b i - a i) ^ 2
  nlinarith [sq_nonneg (2 * ∑ i ∈ S, z i * b i - ∑ i ∈ S, z i * a i)]

theorem sum_win {o m n : ℕ} (h : o + m ≤ n) (f : ℕ → ℝ) :
    ∑ i ∈ range n, (if o ≤ i ∧ i < o + m then f i else 0) = ∑ i ∈ range m, f (o + i) := …  -- left out, as it's much like another proof

theorem QF_win {o m o' m' n : ℕ} (h : o + m ≤ n) (h' : o' + m' ≤ n) (M : ℕ → ℕ → ℝ) (z : ℕ → ℝ) :
    QF (range n) (fun i j => if o ≤ i ∧ i < o + m then if o' ≤ j ∧ j < o' + m' then M i j else 0 else 0) z =
      ∑ i ∈ range m, ∑ j ∈ range m', z (o + i) * M (o + i) (o' + j) * z (o' + j) := by
  rw [← sum_win h fun i => ∑ j ∈ range m', z i * M i (o' + j) * z (o' + j)]
  --> ⊢ … = ∑ i ∈ range n, if o ≤ i ∧ i < o + m then ∑ j ∈ range m', z i * M i (o' + j) * z (o' + j) else 0
  refine sum_congr rfl fun i _ => ?_
  --> i : ℕ;  x✝ : i ∈ range n  ⊢ ∑ j ∈ range n, z i * … i j * z j = …
  rw [← sum_win h' fun j => z i * M i j * z j]
  --> ⊢ … = if o ≤ i ∧ i < o + m then ∑ i_1 ∈ range n, if o' ≤ i_1 ∧ i_1 < o' + m' then z i * M i i_1 * z i_1 else 0 else 0
  by_cases hi : o ≤ i ∧ i < o + m <;> simp [hi]

end Cu
end
end

-- Module FluctN
def FluctN.Facts : Prop :=
  (∀ «L» : ℕ, «L» < (21 : ℕ) → (∀ «y» : ℕ, «y» < (3 : ℕ) → (Numerics.psd (Numerics.«nT» «y») fun «s» «u» : ℕ => ((if («s» = «u») then ((1 : ℝ) - ((Numerics.«flam» «y» «L» «s») ^ (2 : ℕ))) else ((0 : ℝ))) - (∑ «t» ∈ Finset.range (Numerics.«nT» «y»), (((Numerics.«fdd» «y» «L» «s» «t») * (1 : ℝ)) * (Numerics.«fdd» «y» «L» «u» «t»))))))) ∧
  (∀ «l» : ℕ, «l» < (22 : ℕ) → (∀ «y» : ℕ, «y» < (3 : ℕ) → (Numerics.psd (Numerics.«ng» «y» «l») fun «i» «j» : ℕ => (Numerics.«fchk» «y» «l» «i» «j»)))) ∧
  True
section
noncomputable section
namespace Cu
open QM Finset Real Numerics MeasureTheory

def uf (w y t l : ℕ) (r : ℝ) : ℝ := ∑ j ∈ range (ng y l), cw w y t l j * gf y l j r
theorem rapid_uf (w y t l : ℕ) : Rapid (uf w y t l) := rapid_lin _ (rapid_gf y l) _
def af (y L t : ℕ) (r : ℝ) : ℝ := ∑ s ∈ range (nT y), fdd y L s t * (flam y L s * phi y L s r)
def pf (w y l t : ℕ) (r : ℝ) : ℝ := ∑ L ∈ range (nLL y), ∑ k ∈ range (nw (1 - w)), gaunt L k l * (af y L t r * uf (1 - w) y t k r)
theorem rapid_pf (w y l t : ℕ) : Rapid (pf w y l t) := by
  have a := slow_phi y
  --> a : ∀ (L s : ℕ), Slow (phi y L s)
  have b (L) : Slow (af y L t) := by unfold af; /-> ⊢ Slow fun r => ∑ s ∈ range (nT y), fdd y L s t * (flam y L s * phi y L s r) -/ fun_prop
  have c := rapid_uf (1 - w) y t
  --> c : ∀ (l : ℕ), Rapid (uf (1 - w) y t l)
  unfold pf; /-> ⊢ Rapid fun r => ∑ L ∈ range (nLL y), ∑ k ∈ range (nw (1 - w)), gaunt L k l * (af y L t r * uf (1 - w) y t k r) -/ fun_prop
def rho (y l j : ℕ) (r : ℝ) : ℝ := ∑ w ∈ range (if l < 3 then 2 else 1), sgw w l * ∑ t ∈ range (nT y), cw w y t l j * pf w y l t r + -1 * ∑ i ∈ range (ng y l), pj y l j i * gf y l i r
theorem rapid_rho (y l j : ℕ) : Rapid (rho y l j) := by
  have a := rapid_pf; have b := rapid_gf; unfold rho; /-> a : ∀ (w y l t : ℕ), Rapid (pf w y l t);  b : ∀ (y l j : ℕ), Rapid (gf y l j)  ⊢ Rapid fun r => ∑ w ∈ range (if l < 3 then 2 else 1), sgw w l * ∑ t ∈ range (nT y), cw w y t l j * pf w y l t r + -1 * ∑ i ∈ range (ng y l), pj y l j i * gf y l i r -/ fun_prop

theorem tab_phi {y L s : ℕ} (hs : s < nT y) (hL : L < nLL y) : Tab qx 0 (phi y L s) (fun q => phiT y L q s) := by
  have a := Tab.sum (n := 16) fun k _ => Tab.lin (n := 17) (fun j _ => ((Tab.ff (x := qx) y k).mul (Tab.gtb 0 L (kg_pos (show 0 < al k by unfold al; positivity) (bl0 y k j)))).smul (kp (al k) (pz (bl0 y k j)) L)) (wl y L s k)
  --> a : Tab qx (0 + ↑0) (fun r => ∑ i ∈ range 16, ∑ i_1 ∈ range 17, wl y L s i i_1 * (kp (al i) (pz (bl0 y i i_1)) L * (ff y i r * gr L (kg (al i) (pz (bl0 y i i_1))) r))) fun q => ∑ i ∈ range 16, ∑ i_1 ∈ range 17, ab q (wl y L s i i_1) * (ab q (kp (al i) (pz (bl0 y i i_1)) L) * (ffv q (qx q) y i * gtb q (qx q) 0 L (kg (al i) (pz (bl0 y i i_1)))))
  have b := Tab.lin (n := 4) (fun j _ => Tab.lin (n := 36) (fun k _ => Tab.gtb (x := qx) 0 L (kg_pos (show 0 < ag k by unfold ag; positivity) (bg0 k L j))) (wgk L j)) (wg y L s)
  --> b : Tab qx (↑0) (fun r => ∑ i ∈ range 4, wg y L s i * ∑ i_1 ∈ range 36, wgk L i i_1 * gr L (kg (ag i_1) (pz (bg0 i_1 L i))) r) fun q => ∑ i ∈ range 4, ab q (wg y L s i) * ∑ i_1 ∈ range 36, ab q (wgk L i i_1) * gtb q (qx q) 0 L (kg (ag i_1) (pz (bg0 i_1 L i)))
  have c : Tab qx 0 (phi y L s) _ := ((a.add b).mono (by simp)).congr fun r => by simp only [phi, wgk]
  --> c : Tab qx 0 (phi y L s) fun q => ∑ i ∈ range 16, ∑ i_1 ∈ range 17, ab q (wl y L s i i_1) * (ab q (kp (al i) (pz (bl0 y i i_1)) L) * (ffv q (qx q) y i * gtb q (qx q) 0 L (kg (al i) (pz (bl0 y i i_1))))) + ∑ i ∈ range 4, ab q (wg y L s i) * ∑ i_1 ∈ range 36, ab q (wgk L i i_1) * gtb q (qx q) 0 L (kg (ag i_1) (pz (bg0 i_1 L i)))
  refine ⟨?_, fun q => ?_⟩
  --> ⊢ Good 0 (phi y L s) ((fun q => phiT y L q s) 0)
  · have := c.1
    --> this : Good 0 (phi y L s) ((fun q => ∑ i ∈ range 16, ∑ i_1 ∈ range 17, ab q (wl y L s i i_1) * (ab q (kp (al i) (pz (bl0 y i i_1)) L) * (ffv q (qx q) y i * gtb q (qx q) 0 L (kg (al i) (pz (bl0 y i i_1))))) + ∑ i ∈ range 4, ab q (wg y L s i) * ∑ i_1 ∈ range 36, ab q (wgk L i i_1) * gtb q (qx q) 0 L (kg (ag i_1) (pz (bg0 i_1 L i)))) 0)
    simp only [phiT, hs, hL, and_self, not_true, if_false, if_true, ffT, fgT, wge]; /-> ⊢ Good 0 (phi y L s) (∑ k ∈ range 16, ∑ j ∈ range 17, ab 0 (wl y L s k j) * (ab 0 (kp (al k) (pz (bl0 y k j)) L) * (ffv 0 (qx 0) y k * gtb 0 (qx 0) 0 L (kg (al k) (pz (bl0 y k j))))) + ∑ j ∈ range 4, ab 0 (wg y L s j) * ∑ k ∈ range 36, ab 0 (wgk L j k) * gtb 0 (qx 0) 0 L (kg (ag k) (pz (bg0 k L j)))) -/ exact this
  --> q : ℕ  ⊢ (fun q => phiT y L q s) (q + 1) = phi y L s (qx (q + 1))
  · rw [← c.2]
    --> ⊢ (fun q => phiT y L q s) (q + 1) = (fun q => ∑ i ∈ range 16, ∑ i_1 ∈ range 17, ab q (wl y L s i i_1) * (ab q (kp (al i) (pz (bl0 y i i_1)) L) * (ffv q (qx q) y i * gtb q (qx q) 0 L (kg (al i) (pz (bl0 y i i_1))))) + ∑ i ∈ range 4, ab q (wg y L s i) * ∑ i_1 ∈ range 36, ab q (wgk L i i_1) * gtb q (qx q) 0 L (kg (ag i_1) (pz (bg0 i_1 L i)))) (q + 1)
    simp only [phiT, hs, hL, and_self, not_true, if_false, Nat.succ_ne_zero, ffT, fgT, wge]
    rw [add_left_inj]; simp only [mul_sum]
    --> ⊢ ∑ x ∈ range 16, ∑ i ∈ range 17, qx (q + 1) ^ L * (ffv (q + 1) (qx (q + 1)) y x * (wlk y L s x i * fex y (q + 1) x i)) = ∑ k ∈ range 16, ∑ j ∈ range 17, ab (q + 1) (wl y L s k j) * (ab (q + 1) (kp (al k) (pz (bl0 y k j)) L) * (ffv (q + 1) (qx (q + 1)) y k * gtb (q + 1) (qx (q + 1)) 0 L (kg (al k) (pz (bl0 y k j)))))
    refine sum_congr rfl fun k _ => sum_congr rfl fun j _ => ?_
    --> k : ℕ;  x✝¹ : k ∈ range 16;  j : ℕ;  x✝ : j ∈ range 17
    --> ⊢ qx (q + 1) ^ L * (ffv (q + 1) (qx (q + 1)) y k * (wlk y L s k j * fex y (q + 1) k j)) = …
    simp only [wlk, fex, ab, gtb, Nat.succ_ne_zero, if_false]; /-> ⊢ qx (q + 1) ^ L * (ffv (q + 1) (qx (q + 1)) y k * (wl y L s k j * kp (al k) (pz (bl0 y k j)) L * rexp (-kg (al k) (pz (bl0 y k j)) * qx (q + 1) ^ 2))) = wl y L s k j * (kp (al k) (pz (bl0 y k j)) L * (ffv (q + 1) (qx (q + 1)) y k * (qx (q + 1) ^ L * rexp (-kg (al k) (pz (bl0 y k j)) * qx (q + 1) ^ 2)))) -/ ring

theorem tab_rho {y l j : ℕ} (hl : l < 22) (hj : j < ng y l) : Tab qx 2 (rho y l j) (rhoT y l j) := by
  have g (l j) : Tab qx 2 (gf y l j) (fun q => gfT y l q j) := Tab.lin (fun i _ => Tab.gtb 2 l (pz_pos (ge0 y l i))) (gcf y l j)
  have u (w t l) (h : l < nw w) : Tab qx 2 (uf w y t l) (fun q => ufT w y q t l) := by
    simp only [ufT, h, if_true]; /-> ⊢ Tab qx 2 (uf w y t l) fun q => ∑ j ∈ range (ng y l), ab q (cw w y t l j) * gfT y l q j -/ exact Tab.lin (fun j _ => g l j) _
  have a (L t) (h : L < nLL y) : Tab qx 0 (af y L t) (fun q => afT y q t L) := Tab.lin (fun s hs => (tab_phi hs h).smul (flam y L s)) fun s => fdd y L s t
  have p (w t) (h : l < nw w) (ht : t < nT y) : Tab qx 2 (pf w y l t) (fun q => pfT w y q l t) := by
    simp only [pfT, h, ht, and_self, if_true]
    --> ⊢ Tab qx 2 (pf w y l t) fun q => ∑ L ∈ range (nLL y), ∑ k ∈ range (nw (1 - w)), ab q (gaunt L k l) * (afT y q t L * ufT (1 - w) y q t k)
    exact Tab.sum fun L hL => Tab.lin (fun k hk => (a L t hL).mul (u _ t k hk)) fun k => gaunt L k l
  unfold rhoT; simp only [hj, if_true]
  --> ⊢ Tab qx 2 (rho y l j) fun q => ∑ w ∈ range (if l < 3 then 2 else 1), ab q (sgw w l) * ∑ t ∈ range (nT y), ab q (cw w y t l j) * pfT w y q l t + ab q (-1) * ∑ i ∈ range (ng y l), ab q (pj y l j i) * gfT y l q i
  exact (Tab.lin (fun w hw => Tab.lin (fun t ht => p w t (by unfold nw; split_ifs at hw ⊢ <;> omega) ht) fun t => cw w y t l j) (n := if l < 3 then 2 else 1) fun w => sgw w l).add ((Tab.lin (fun i _ => g l i) (pj y l j)).smul (-1))

theorem rip_uf (w y l s t : ℕ) : rip (uf w y s l) (uf w y t l) = ufG w y l s t := by
  have g (s t) : rip (gf y l s) (gf y l t) = gfG y l s t := by
    unfold gf
    --> ⊢ (rip (fun r => ∑ i ∈ range (ng y l), gcf y l s i * gr l (pz (ge0 y l i)) r) fun r => ∑ i ∈ range (ng y l), gcf y l t i * gr l (pz (ge0 y l i)) r) = gfG y l s t
    rw [rip_lin _ _ fun i _ j _ => rip_int (rapid_gr (pz_pos _) l) (rapid_gr (pz_pos _) l).slow]
    --> ⊢ ∑ i ∈ range (ng y l), ∑ j ∈ range (ng y l), gcf y l s i * rip (gr l (pz (ge0 y l i))) (gr l (pz (ge0 y l j))) * gcf y l t j = gfG y l s t
    simp only [gfG, prG, rip_gr (add_pos (pz_pos _) (pz_pos _))]
  unfold uf
  --> ⊢ (rip (fun r => ∑ j ∈ range (ng y l), cw w y s l j * gf y l j r) fun r => ∑ j ∈ range (ng y l), cw w y t l j * gf y l j r) = ufG w y l s t
  rw [rip_lin _ _ fun i _ j _ => rip_int (rapid_gf y l i) (rapid_gf y l j).slow]
  --> ⊢ ∑ i ∈ range (ng y l), ∑ j ∈ range (ng y l), cw w y s l i * rip (gf y l i) (gf y l j) * cw w y t l j = ufG w y l s t
  simp only [ufG, g]

theorem chan_eq (w y l : ℕ) (c : Space) (p : Ch) {f : Space → ℝ} (hf : Rapid f) :
    chanForm (nLL y) (nw (1 - w)) (nT y) (af y) (ddG y) (uf (1 - w) y) (uf w y) l (wave c f p) =
    QF (range (ng y l)) (fun i j => ∑ t ∈ range (nT y), ∑ u ∈ range (nT y), cw w y t l i * ccG w y l t u * cw w y u l j) (fun j => ell c p f (gf y l j))
    - 2 * ∑ j ∈ range (ng y l), ell c p f (gf y l j) * ∑ t ∈ range (nT y), cw w y t l j * ell c p f (pf w y l t) := by
  have a (t) : rip (uf w y t l) (wave c f p) = ∑ j ∈ range (ng y l), ell c p f (gf y l j) * cw w y t l j := by
    rw [← TH_wave (rapid_uf _ _ _ _) hf]
    --> ⊢ ∫ (x : Space), TH c (uf w y t l) p x * f x = ∑ j ∈ range (ng y l), ell c p f (gf y l j) * cw w y t l j
    exact (ell_lin _ (rapid_gf y l) _ c p hf).trans (sum_congr rfl fun _ _ => mul_comm _ _)
  have b (t) : rip (fun r => ∑ L ∈ range (nLL y), ∑ k ∈ range (nw (1 - w)), gaunt L k l * (af y L t r * uf (1 - w) y t k r)) (wave c f p) = ell c p f (pf w y l t) :=
    (TH_wave (rapid_pf w y l t) hf c p).symm
  have d (t u) : ∑ L ∈ range (nLL y), ∑ k ∈ range (nw (1 - w)), gaunt L k l * (ddG y L t u * ufG (1 - w) y k t u) = ccG w y l t u := rfl
  rw [QF_comp _ _ (fun i t => cw w y t l i)]
  --> ⊢ … = (QF (range (nT y)) (ccG w y l) fun j => ∑ s ∈ range (ng y l), ell c p f (gf y l s) * cw w y j l s) - …
  simp only [chanForm, a, b, rip_uf, d]
  --> ⊢ ∑ x ∈ range (nT y), (∑ j ∈ range (ng y l), ell c p f (gf y l j) * cw w y x l j) * (∑ x_1 ∈ range (nT y), ccG w y l x x_1 * ∑ j ∈ range (ng y l), ell c p f (gf y l j) * cw w y x_1 l j - 2 * ell c p f (pf w y l x)) = …
  have e : ∑ j ∈ range (ng y l), ell c p f (gf y l j) * ∑ t ∈ range (nT y), cw w y t l j * ell c p f (pf w y l t) =
      ∑ t ∈ range (nT y), (∑ j ∈ range (ng y l), ell c p f (gf y l j) * cw w y t l j) * ell c p f (pf w y l t) := by
    simp only [mul_sum, sum_mul, mul_assoc]; /-> ⊢ ∑ x ∈ range (ng y l), ∑ i ∈ range (nT y), ell c p f (gf y l x) * (cw w y i l x * ell c p f (pf w y l i)) = ∑ x ∈ range (nT y), ∑ x_1 ∈ range (ng y l), ell c p f (gf y l x_1) * (cw w y x l x_1 * ell c p f (pf w y l x)) -/ exact sum_comm
  rw [e, QF, mul_sum, ← sum_sub_distrib]
  --> ⊢ … = ∑ x ∈ range (nT y), (∑ j ∈ range (nT y), (∑ s ∈ range (ng y l), ell c p f (gf y l s) * cw w y x l s) * ccG w y l x j * … - 2 * ((∑ j ∈ range (ng y l), ell c p f (gf y l j) * cw w y x l j) * ell c p f (pf w y l x)))
  refine sum_congr rfl fun t _ => ?_
  --> t : ℕ;  x✝ : t ∈ range (nT y)
  --> ⊢ (∑ j ∈ range (ng y l), ell c p f (gf y l j) * cw w y t l j) * (∑ x ∈ range (nT y), ccG w y l t x * ∑ j ∈ range (ng y l), ell c p f (gf y l j) * cw w y x l j - 2 * ell c p f (pf w y l t)) = ∑ j ∈ range (nT y), (∑ s ∈ range (ng y l), ell c p f (gf y l s) * cw w y t l s) * ccG w y l t j * … - 2 * ((∑ j ∈ range (ng y l), ell c p f (gf y l j) * cw w y t l j) * ell c p f (pf w y l t))
  rw [mul_sub, mul_sum]; simp only [mul_assoc]; /-> ⊢ ∑ i ∈ range (nT y), … * (ccG w y l t i * ∑ j ∈ range (ng y l), ell c p f (gf y l j) * cw w y i l j) - … * (2 * ell c p f (pf w y l t)) = ∑ x ∈ range (nT y), (∑ j ∈ range (ng y l), ell c p f (gf y l j) * cw w y t l j) * (ccG w y l t x * ∑ s ∈ range (ng y l), ell c p f (gf y l s) * cw w y x l s) - 2 * ((∑ j ∈ range (ng y l), ell c p f (gf y l j) * cw w y t l j) * ell c p f (pf w y l t)) -/ ring

theorem sum_CH_lt {m n : ℕ} (h : m ≤ n) (F : Ch → ℝ) : ∑ p ∈ CH m, F p = ∑ p ∈ CH n, if p.1 < m then F p else 0 := by
  rw [← sum_filter]; congr 1; ext p; simp only [mem_filter, mem_CH]; /-> p : Ch  ⊢ p.fst < m ∧ p.snd < 2 * p.fst + 1 ↔ (p.fst < n ∧ p.snd < 2 * p.fst + 1) ∧ p.fst < m -/ omega

theorem fluct_atom (hF : FluctN.Facts) {y : ℕ} (hy : y < 3) (c : Space) {ψ : Config 68 → ℝ} (hψ : Test ψ) (hP : Pauli 34 ψ) (sh : Ch → ℕ → ℝ) :
    LB ψ (fun f => -(∑ p ∈ CH 22, QF (range (ng y p.1)) (NN y p.1) fun j => ell c p f (gf y p.1 j)) - pz (ep0 y) * ∫ x, f x ^ 2)
      (1 / 2 * ∑ L ∈ CH (nLL y), ∑ s ∈ range (nT y), ∫ x, ((∑ i, TH c (phi y L.1 s) L (x i) - sh L s) * ψ x) ^ 2) := by
  have hn : nLL y ≤ 21 := by unfold nLL; /-> ⊢ (if y = 0 then 21 else 17) ≤ 21 -/ split_ifs <;> omega
  have h := LB_fluct (by norm_num) hP hψ (slow_phi y) (rapid_uf 1 y) (rapid_uf 0 y) c (flam y) (fdd y) sh (nL := nLL y) (nv := 3) (nu := 22) (nT y) (nT y) (by omega) (by omega) (by omega) (by
    --> ⊢ ∀ L < nLL y, ∀ (x y_1 : ℕ → ℝ), ∑ s ∈ range (nT y), (flam y L s * x s - ∑ t ∈ range (nT y), fdd y L s t * y_1 t) ^ 2 ≤ ∑ s ∈ range (nT y), x s ^ 2 + ∑ t ∈ range (nT y), y_1 t ^ 2
    intro L hL a b
    --> L : ℕ;  hL : L < nLL y;  a b : ℕ → ℝ
    --> ⊢ ∑ s ∈ range (nT y), (flam y L s * a s - ∑ t ∈ range (nT y), fdd y L s t * b t) ^ 2 ≤ ∑ s ∈ range (nT y), a s ^ 2 + ∑ t ∈ range (nT y), b t ^ 2
    set z := fun s => flam y L s * a s - ∑ t ∈ range (nT y), fdd y L s t * b t with hz
    have h := psd_QF (hF.1 L (by omega) y hy) z
    --> h : 0 ≤ QF (range (nT y)) (fun s u => (if s = u then 1 - flam y L s ^ 2 else 0) - ∑ t ∈ range (nT y), fdd y L s t * 1 * fdd y L u t) z
    rw [QF_sub, QF_diag, QF_sum] at h; simp only [QF_rank] at h
    --> h : 0 ≤ ∑ i ∈ range (nT y), (1 - flam y L i ^ 2) * z i ^ 2 - ∑ x ∈ range (nT y), (∑ i ∈ range (nT y), z i * fdd y L i x) * 1 * ∑ i ∈ range (nT y), z i * fdd y L i x
    have e : ∑ t ∈ range (nT y), (∑ s ∈ range (nT y), z s * fdd y L s t) * b t = ∑ s ∈ range (nT y), z s * (flam y L s * a s - z s) := by
      simp only [sum_mul]; rw [sum_comm]
      --> ⊢ ∑ y_1 ∈ range (nT y), ∑ x ∈ range (nT y), z y_1 * fdd y L y_1 x * b x = …
      exact sum_congr rfl fun s _ => by simp only [mul_assoc, ← mul_sum]; congr 1; /-> s : ℕ;  x✝ : s ∈ range (nT y)  ⊢ ∑ i ∈ range (nT y), fdd y L s i * b i = flam y L s * a s - z s -/ simp [hz]
    have h1 : -2 * ∑ t ∈ range (nT y), (∑ s ∈ range (nT y), z s * fdd y L s t) * b t ≤ ∑ t ∈ range (nT y), (∑ s ∈ range (nT y), z s * fdd y L s t) * 1 * (∑ s ∈ range (nT y), z s * fdd y L s t) + ∑ t ∈ range (nT y), b t ^ 2 := by
      rw [mul_sum, ← sum_add_distrib]; /-> ⊢ ∑ i ∈ range (nT y), -2 * ((∑ s ∈ range (nT y), z s * fdd y L s i) * b i) ≤ ∑ x ∈ range (nT y), ((∑ s ∈ range (nT y), z s * fdd y L s x) * 1 * ∑ s ∈ range (nT y), z s * fdd y L s x + b x ^ 2) -/ exact sum_le_sum fun t _ => by linarith [sq_nonneg (∑ s ∈ range (nT y), z s * fdd y L s t + b t)]
    have h2 : ∑ s ∈ range (nT y), z s ^ 2 + ∑ s ∈ range (nT y), (1 - flam y L s ^ 2) * z s ^ 2 + 2 * ∑ s ∈ range (nT y), z s * (flam y L s * a s - z s) ≤ ∑ s ∈ range (nT y), a s ^ 2 := by
      rw [mul_sum, ← sum_add_distrib, ← sum_add_distrib]; /-> ⊢ ∑ x ∈ range (nT y), (z x ^ 2 + (1 - flam y L x ^ 2) * z x ^ 2 + 2 * (z x * (flam y L x * a x - z x))) ≤ ∑ s ∈ range (nT y), a s ^ 2 -/ exact sum_le_sum fun s _ => by linarith [sq_nonneg (a s - flam y L s * z s)]
    show ∑ s ∈ range (nT y), z s ^ 2 ≤ _
    --> ⊢ ∑ s ∈ range (nT y), z s ^ 2 ≤ ∑ s ∈ range (nT y), a s ^ 2 + ∑ t ∈ range (nT y), b t ^ 2
    linarith)
  refine (h.smul (c := 1 / 2) (by norm_num)).mono (fun f hf => ?_) le_rfl
  --> f : Space → ℝ;  hf : Test f  ⊢ (long)
  have hf := hf.rapid
  --> hf : Rapid f  ⊢ (long)
  have B := ell_bessel (fun p => rapid_lin (range (ng y p.1)) (rapid_rho y p.1) fun j => ell c p f (gf y p.1 j)) c 22 hf (pz_pos (ep0 y))
  --> B : ∑ p ∈ CH 22, ((ell c p f fun r => ∑ i ∈ range (ng y p.fst), ell c p f (gf y p.fst i) * rho y p.fst i r) - 1 / (4 * pz (ep0 y)) * rip (fun r => ∑ i ∈ range (ng y p.fst), ell c p f (gf y p.fst i) * rho y p.fst i r) fun r => ∑ i ∈ range (ng y p.fst), ell c p f (gf y p.fst i) * rho y p.fst i r) ≤ pz (ep0 y) * ∫ (x : Space), f x ^ 2
  --> ⊢ (long)
  refine (sub_le_sub_left B _).trans ?_
  rw [sum_CH_lt (show 3 ≤ 22 by omega), sum_comm (s := range (nT y)), ← sum_neg_distrib, ← sum_sub_distrib, ← sum_sub_distrib, ← sum_add_distrib, mul_sum]
  refine sum_le_sum fun p hp => ?_
  --> p : Ch;  hp : p ∈ CH 22  ⊢ (long)
  have hl := (mem_CH.1 hp).1
  --> hl : p.fst < 22  ⊢ (long)
  generalize p.1 = l at hl ⊢
  --> l : ℕ;  hl : l < 22  ⊢ (long)
  have c0 := chan_eq 0 y l c p hf
  --> c0 : chanForm (nLL y) (nw (1 - 0)) (nT y) (af y) (ddG y) (uf (1 - 0) y) (uf 0 y) l (wave c f p) = (QF (range (ng y l)) (fun i j => ∑ t ∈ range (nT y), ∑ u ∈ range (nT y), cw 0 y t l i * ccG 0 y l t u * cw 0 y u l j) fun j => ell c p f (gf y l j)) - 2 * ∑ j ∈ range (ng y l), ell c p f (gf y l j) * ∑ t ∈ range (nT y), cw 0 y t l j * ell c p f (pf 0 y l t)
  --> ⊢ (long)
  have c1 := chan_eq 1 y l c p hf
  --> c1 : chanForm (nLL y) (nw (1 - 1)) (nT y) (af y) (ddG y) (uf (1 - 1) y) (uf 1 y) l (wave c f p) = (QF (range (ng y l)) (fun i j => ∑ t ∈ range (nT y), ∑ u ∈ range (nT y), cw 1 y t l i * ccG 1 y l t u * cw 1 y u l j) fun j => ell c p f (gf y l j)) - 2 * ∑ j ∈ range (ng y l), ell c p f (gf y l j) * ∑ t ∈ range (nT y), cw 1 y t l j * ell c p f (pf 1 y l t)
  --> ⊢ (long)
  change chanForm _ 3 _ (fun L t r => ∑ s ∈ range (nT y), fdd y L s t * (flam y L s * phi y L s r)) (fun L t u => ∑ s ∈ range (nT y), fdd y L s t * fdd y L s u) (uf 1 y) _ _ _ = _ at c0
  --> c0 : chanForm (nLL y) 3 (nT y) (fun L t r => ∑ s ∈ range (nT y), fdd y L s t * (flam y L s * phi y L s r)) (fun L t u => ∑ s ∈ range (nT y), fdd y L s t * fdd y L s u) (uf 1 y) (uf 0 y) l (wave c f p) = …
  --> ⊢ (long)
  change chanForm _ 22 _ (fun L t r => ∑ s ∈ range (nT y), fdd y L s t * (flam y L s * phi y L s r)) (fun L t u => ∑ s ∈ range (nT y), fdd y L s t * fdd y L s u) (uf 0 y) _ _ _ = _ at c1
  --> c1 : chanForm (nLL y) 22 (nT y) (fun L t r => ∑ s ∈ range (nT y), fdd y L s t * (flam y L s * phi y L s r)) (fun L t u => ∑ s ∈ range (nT y), fdd y L s t * fdd y L s u) (uf 0 y) (uf 1 y) l (wave c f p) = …
  --> ⊢ (long)
  have a (t) : -(2 * ∑ l ∈ range 3, (2 * (l : ℝ) + 1) / (4 * π) * rip (uf 1 y t l) (uf 1 y t l)) * rip (uf 0 y t l) (wave c f p) ^ 2 = QF (range (ng y l)) (fun i j => cw 0 y t l i * fpen y t * cw 0 y t l j) fun j => ell c p f (gf y l j) := by
    have : rip (uf 0 y t l) (wave c f p) = ∑ j ∈ range (ng y l), ell c p f (gf y l j) * cw 0 y t l j := by
      rw [← TH_wave (rapid_uf _ _ _ _) hf]
      --> ⊢ ∫ (x : Space), TH c (uf 0 y t l) p x * f x = ∑ j ∈ range (ng y l), ell c p f (gf y l j) * cw 0 y t l j
      exact (ell_lin _ (rapid_gf y l) _ c p hf).trans (sum_congr rfl fun _ _ => mul_comm _ _)
    rw [QF_rank, this]; simp only [rip_uf, fpen]; /-> ⊢ -(2 * ∑ x ∈ range 3, (2 * ↑x + 1) / (4 * π) * ufG 1 y x t t) * (∑ j ∈ range (ng y l), ell c p f (gf y l j) * cw 0 y t l j) ^ 2 = (∑ j ∈ range (ng y l), ell c p f (gf y l j) * cw 0 y t l j) * -(2 * ∑ l ∈ range 3, (2 * ↑l + 1) / (4 * π) * ufG 1 y l t t) * ∑ j ∈ range (ng y l), ell c p f (gf y l j) * cw 0 y t l j -/ ring
  have r (j) : ell c p f (rho y l j) = ∑ w ∈ range (if l < 3 then 2 else 1), sgw w l * ∑ t ∈ range (nT y), cw w y t l j * ell c p f (pf w y l t) + -1 * ∑ i ∈ range (ng y l), pj y l j i * ell c p f (gf y l i) := by
    have k (w) := rapid_lin (range (nT y)) (rapid_pf w y l) fun t => cw w y t l j
    --> k : ∀ (w : ℕ), Rapid fun r => ∑ i ∈ range (nT y), cw w y i l j * pf w y l i r
    unfold rho
    --> ⊢ (ell c p f fun r => ∑ w ∈ range (if l < 3 then 2 else 1), sgw w l * ∑ t ∈ range (nT y), cw w y t l j * pf w y l t r + -1 * ∑ i ∈ range (ng y l), pj y l j i * gf y l i r) = …
    rw [ell_add (rapid_lin _ k _) (rapid_lin _ (rapid_gf y l) _) _ c p hf, ell_lin _ k _ c p hf, ell_lin _ (rapid_gf y l) _ c p hf]
    --> ⊢ (∑ i ∈ range (if l < 3 then 2 else 1), sgw i l * ell c p f fun r => ∑ i_1 ∈ range (nT y), cw i y i_1 l j * pf i y l i_1 r) + … = ∑ w ∈ range (if l < 3 then 2 else 1), sgw w l * ∑ t ∈ range (nT y), cw w y t l j * ell c p f (pf w y l t) + -1 * ∑ i ∈ range (ng y l), pj y l j i * ell c p f (gf y l i)
    simp only [ell_lin _ (rapid_pf _ y l) _ c p hf]
  rw [c0, c1, ell_lin _ (rapid_rho y l) _ c p hf]; simp only [a, r]
  clear c0 c1 a r B h
  obtain ⟨z, hz⟩ : ∃ z : ℕ → ℝ, ∀ j, ell c p f (gf y l j) = z j := ⟨_, fun _ => rfl⟩
  simp only [hz]
  have Q := mul_le_mul_of_nonneg_left (rip_quad (fun j => tab_rho (y := y) hl) (fun j => tab_rho (y := y) hl) (by norm_num) z) (show 0 ≤ 1 / (4 * pz (ep0 y)) by have := pz_pos (ep0 y); /-> this : 0 < pz (ep0 y) -/ positivity)
  --> Q : (1 / (4 * pz (ep0 y)) * rip (fun r => ∑ i ∈ range (ng y l), z i * rho y l i r) fun r => ∑ i ∈ range (ng y l), z i * rho y l i r) ≤ 1 / (4 * pz (ep0 y)) * QF (range (ng y l)) (fun i j => ∑ q ∈ range 5701, q2 q * (rhoT y l i q * rhoT y l j q) + if i = j then 1e-98 * ∑ k ∈ range (ng y l), (rhoT y l k 0 ^ 2 + rhoT y l k 0 ^ 2) else 0) z
  --> ⊢ (long)
  have P := psd_QF (hF.2.1 l hl y hy) z
  --> P : 0 ≤ QF (range (ng y l)) (fun i j => fchk y l i j) z  ⊢ (long)
  rw [QF_congr z fun i hi j hj => by unfold fchk; exact if_pos ⟨mem_range.1 hi, mem_range.1 hj⟩, QF_sub, QF_sub, QF_add, QF_smul, QF_smul] at P
  --> P : 0 ≤ QF (range (ng y l)) (NN y l) z + 0.5 * QF (range (ng y l)) (fCC y l) z - QF (range (ng y l)) (pj y l) z - 1 / (4 * pz (ep0 y)) * QF (range (ng y l)) (fun i j => ∑ q ∈ range 5701, q2 q * (rhoT y l i q * rhoT y l j q) + if i = j then 1e-98 * ∑ k ∈ range (ng y l), (rhoT y l k 0 ^ 2 + rhoT y l k 0 ^ 2) else 0) z
  --> ⊢ (long)
  unfold fCC at P
  --> P : 0 ≤ QF (range (ng y l)) (NN y l) z + 0.5 * QF (range (ng y l)) (fun i j => ∑ w ∈ range (if l < 3 then 2 else 1), sgw w l * ∑ t ∈ range (nT y), ∑ u ∈ range (nT y), cw w y t l i * ccG w y l t u * cw w y u l j + ∑ t ∈ range (nT y), cw 0 y t l i * fpen y t * cw 0 y t l j) z - QF (range (ng y l)) (pj y l) z - …
  --> ⊢ (long)
  rw [QF_add, QF_sum, QF_sum] at P; simp only [QF_smul] at P
  --> P : 0 ≤ QF (range (ng y l)) (NN y l) z + 0.5 * (∑ x ∈ range (if l < 3 then 2 else 1), sgw x l * QF (range (ng y l)) (fun i j => ∑ t ∈ range (nT y), ∑ u ∈ range (nT y), cw x y t l i * ccG x y l t u * cw x y u l j) z + ∑ k ∈ range (nT y), QF (range (ng y l)) (fun i j => cw 0 y k l i * fpen y k * cw 0 y k l j) z) - QF (range (ng y l)) (pj y l) z - …
  --> ⊢ (long)
  have e : ∑ i ∈ range (ng y l), z i * ∑ j ∈ range (ng y l), pj y l i j * z j = QF (range (ng y l)) (pj y l) z := by simp only [QF, mul_sum, mul_assoc]
  by_cases h3 : l < 3
  --> h3 : l < 3  ⊢ (long)
  · simp only [h3, if_true, sum_range_succ _ 1, sum_range_one, sgw, one_ne_zero, if_false, one_mul, neg_one_mul, mul_add (z _), mul_neg (z _), sum_add_distrib, sum_neg_distrib, e] at P Q ⊢
    --> Q : … ≤ 1 / (4 * pz (ep0 y)) * QF (range (ng y l)) (fun i j => … + if i = j then 1e-98 * (∑ x ∈ range (ng y l), rhoT y l x 0 ^ 2 + ∑ x ∈ range (ng y l), rhoT y l x 0 ^ 2) else 0) z
    --> ⊢ (long)
    linarith
  --> h3 : ¬l < 3  ⊢ (long)
  · simp only [h3, if_true, sum_range_one, sgw, if_false, one_mul, neg_one_mul, mul_add (z _), mul_neg (z _), sum_add_distrib, sum_neg_distrib, e] at P Q ⊢
    --> P : 0 ≤ QF (range (ng y l)) (NN y l) z + 0.5 * (QF (range (ng y l)) (fun i j => ∑ t ∈ range (nT y), ∑ u ∈ range (nT y), cw 0 y t l i * ccG 0 y l t u * cw 0 y u l j) z + …) - QF (range (ng y l)) (pj y l) z - 1 / (4 * pz (ep0 y)) * QF (range (ng y l)) (fun i j => … + if i = j then 1e-98 * (∑ x ∈ range (ng y l), rhoT y l x 0 ^ 2 + ∑ x ∈ range (ng y l), rhoT y l x 0 ^ 2) else 0) z
    --> Q : … ≤ 1 / (4 * pz (ep0 y)) * QF (range (ng y l)) (fun i j => … + if i = j then 1e-98 * (∑ x ∈ range (ng y l), rhoT y l x 0 ^ 2 + ∑ x ∈ range (ng y l), rhoT y l x 0 ^ 2) else 0) z
    --> ⊢ (long)
    linarith
end Cu
end
end

-- Module Box
def Box.Facts : Prop :=
  (∀ «A» : ℕ, «A» < (17 : ℕ) → (∀ «k» : ℕ, «k» < (3 : ℕ) → ((|(Numerics.«ax» «A» «k»)|) < (16 : ℝ)))) ∧
  (∀ «k» : ℕ, «k» < (17 : ℕ) → ((Numerics.«bxr» (16 : ℕ) «k» ((0 : ℝ)) ((0 : ℝ)) ((0 : ℝ)) ((16 : ℝ))) = (0 : ℕ))) ∧
  True
section
noncomputable section
namespace Cu
open QM Finset Real Numerics MeasureTheory

theorem zam_pos (y : ℕ) : 0 < zam y := by unfold zam; /-> ⊢ 0 < if y = 0 then 0.85 else if y = 1 then 0.74 else 0.3 -/ split_ifs <;> norm_num
theorem zb_pos (y : ℕ) : 0 < zb y := by unfold zb; /-> ⊢ 0 < if y = 0 then 0.1 else if y = 1 then 0.11 else 0.225 -/ split_ifs <;> norm_num
theorem bxf_anti (k y : ℕ) {s t : ℝ} (hs : 0 ≤ s) (h : s ≤ t) : bxf k y t ≤ bxf k y s := by
  have := zam_pos y; have := zb_pos y; have hp := pz_pos (fb0 y k)
  --> this✝ : 0 < zam y;  this : 0 < zb y;  hp : 0 < pz (fb0 y k)
  unfold bxf; split_ifs
  --> h✝ : k < 16
  --> ⊢ fa y k ^ 2 * (1 - (1 - rexp (-pz (fb0 y k) * t)) ^ fm y k) ^ 2 ≤ fa y k ^ 2 * (1 - (1 - rexp (-pz (fb0 y k) * s)) ^ fm y k) ^ 2
  · have a : exp (-pz (fb0 y k) * s) ≤ 1 := exp_le_one_iff.2 (by nlinarith)
    have b : exp (-pz (fb0 y k) * t) ≤ exp (-pz (fb0 y k) * s) := exp_le_exp.2 (by nlinarith)
    refine mul_le_mul_of_nonneg_left (pow_le_pow_left₀ (sub_nonneg.2 (pow_le_one₀ (by linarith) (by linarith [exp_pos (-pz (fb0 y k) * t)]))) (sub_le_sub_left (pow_le_pow_left₀ (by linarith) (by linarith) _) _) _) (sq_nonneg _)
  --> h✝ : ¬k < 16  ⊢ zam y * rexp (-zb y * t) ^ 2 ≤ zam y * rexp (-zb y * s) ^ 2
  · exact mul_le_mul_of_nonneg_left (pow_le_pow_left₀ (exp_pos _).le (exp_le_exp.2 (by nlinarith)) _) (zam_pos y).le

theorem bxr_ok (k : ℕ) (p q r : ℝ) (n : ℕ) : ∀ x y z h : ℝ, bxr n k x y z h = 0 → |p - x| ≤ h → |q - y| ≤ h → |r - z| ≤ h →
    ∑ A ∈ range 17, bxf k (aty A) ((p - ax A 0) ^ 2 + (q - ax A 1) ^ 2 + (r - ax A 2) ^ 2) ≤ 1 := by
  have d {p x h : ℝ} (a : ℝ) (hp : |p - x| ≤ h) : bxd x a h ≤ (p - a) ^ 2 := by
    rw [bxd, ← sq_abs (p - a)]
    --> ⊢ max (|x - a| - h) 0 ^ 2 ≤ |p - a| ^ 2
    refine pow_le_pow_left₀ (by simp) (max_le ?_ (by simp)) _
    --> ⊢ |x - a| - h ≤ |p - a|
    linarith [abs_sub_le x p a, abs_sub_comm p x]
  have e {p x h : ℝ} (hp : |p - x| ≤ h) : ∃ a : ℕ, a ∈ range 2 ∧ |p - (x + ((a : ℝ) - 0.5) * h)| ≤ h / 2 := by
    rw [abs_le] at hp
    --> hp : -h ≤ p - x ∧ p - x ≤ h
    rcases le_total p x with g | g
    --> g : p ≤ x
    · exact ⟨0, by simp, by rw [abs_le]; /-> ⊢ -(h / 2) ≤ p - (x + (↑0 - 0.5) * h) ∧ p - (x + (↑0 - 0.5) * h) ≤ h / 2 -/ constructor <;> push_cast <;> linarith [hp.1]⟩
    --> g : x ≤ p
    · exact ⟨1, by simp, by rw [abs_le]; /-> ⊢ -(h / 2) ≤ p - (x + (↑1 - 0.5) * h) ∧ p - (x + (↑1 - 0.5) * h) ≤ h / 2 -/ constructor <;> push_cast <;> linarith [hp.2]⟩
  induction n with
  --> ⊢ ∀ (x y z h : ℝ), bxr 0 k x y z h = 0 → …
  | zero => intro x y z h H; rw [bxr] at H; /-> x y z h : ℝ;  H : (if 0 = 0 then 1 else if ∑ A ∈ range 17, bxf k (aty A) (bxd x (ax A 0) h + bxd y (ax A 1) h + bxd z (ax A 2) h) < 1 then 0 else ∑ a ∈ range 2, ∑ b ∈ range 2, ∑ c ∈ range 2, bxr (0 - 1) k (x + (↑a - 0.5) * h) (y + (↑b - 0.5) * h) (z + (↑c - 0.5) * h) (h / 2)) = 0 -/ simp at H
  | succ n ih =>
    --> ih : ∀ (x y z h : ℝ), bxr n k x y z h = 0 → |p - x| ≤ h → |q - y| ≤ h → |r - z| ≤ h → ∑ A ∈ range 17, bxf k (aty A) ((p - ax A 0) ^ 2 + (q - ax A 1) ^ 2 + (r - ax A 2) ^ 2) ≤ 1
    --> ⊢ ∀ (x y z h : ℝ), bxr (n + 1) k x y z h = 0 → …
    intro x y z h H hp hq hr
    --> x y z h : ℝ;  H : bxr (n + 1) k x y z h = 0;  hp : |p - x| ≤ h;  hq : |q - y| ≤ h;  hr : |r - z| ≤ h
    rw [bxr] at H; simp only [Nat.succ_ne_zero, if_false, dite_false, Nat.add_sub_cancel] at H
    --> H : (if ∑ A ∈ range 17, bxf k (aty A) (bxd x (ax A 0) h + bxd y (ax A 1) h + bxd z (ax A 2) h) < 1 then 0 else ∑ x_1 ∈ range 2, ∑ x_2 ∈ range 2, ∑ x_3 ∈ range 2, bxr n k (x + (↑x_1 - 0.5) * h) (y + (↑x_2 - 0.5) * h) (z + (↑x_3 - 0.5) * h) (h / 2)) = 0
    split_ifs at H with g
    --> g : ∑ A ∈ range 17, bxf k (aty A) (bxd x (ax A 0) h + bxd y (ax A 1) h + bxd z (ax A 2) h) < 1
    --> H : 0 = 0
    · exact (sum_le_sum fun A _ => bxf_anti _ _ (by unfold bxd; positivity) (add_le_add (add_le_add (d _ hp) (d _ hq)) (d _ hr))).trans g.le
    --> g : ¬∑ A ∈ range 17, bxf k (aty A) (bxd x (ax A 0) h + bxd y (ax A 1) h + bxd z (ax A 2) h) < 1
    --> H : ∑ x_1 ∈ range 2, ∑ x_2 ∈ range 2, ∑ x_3 ∈ range 2, bxr n k (x + (↑x_1 - 0.5) * h) (y + (↑x_2 - 0.5) * h) (z + (↑x_3 - 0.5) * h) (h / 2) = 0
    · obtain ⟨a, ha, hp⟩ := e hp; obtain ⟨b, hb, hq⟩ := e hq; obtain ⟨c, hc, hr⟩ := e hr
      --> a : ℕ;  ha : a ∈ range 2;  hp : |p - (x + (↑a - 0.5) * h)| ≤ h / 2;  b : ℕ;  hb : b ∈ range 2
      --> hq : |q - (y + (↑b - 0.5) * h)| ≤ h / 2;  c : ℕ;  hc : c ∈ range 2
      --> hr : |r - (z + (↑c - 0.5) * h)| ≤ h / 2
      simp only [sum_eq_zero_iff] at H
      --> H : ∀ i ∈ range 2, ∀ i_1 ∈ range 2, ∀ i_2 ∈ range 2, bxr n k (x + (↑i - 0.5) * h) (y + (↑i_1 - 0.5) * h) (z + (↑i_2 - 0.5) * h) (h / 2) = 0
      exact ih _ _ _ _ (H a ha b hb c hc) hp hq hr

theorem box_ok (hF : Box.Facts) {k : ℕ} (hk : k < 17) (x : Space) : ∑ A ∈ range 17, bxf k (aty A) (‖x - pos A‖ ^ 2) ≤ 1 := by
  have c (p : ℝ) : ∃ q : ℝ, |q - 0| ≤ 16 ∧ ∀ a : ℝ, |a| < 16 → (q - a) ^ 2 ≤ (p - a) ^ 2 := by
    rcases le_total p (-16) with h | h
    --> h : p ≤ -16
    · exact ⟨-16, by norm_num, fun a ha => by have := abs_lt.1 ha; /-> a : ℝ;  ha : |a| < 16;  this : -16 < a ∧ a < 16  ⊢ (-16 - a) ^ 2 ≤ (p - a) ^ 2 -/ nlinarith⟩
    --> h : -16 ≤ p
    rcases le_total p 16 with g | g
    --> g : p ≤ 16
    · exact ⟨p, by simp [abs_le, *], fun _ _ => le_rfl⟩
    --> g : 16 ≤ p
    · exact ⟨16, by norm_num, fun a ha => by have := abs_lt.1 ha; /-> a : ℝ;  ha : |a| < 16;  this : -16 < a ∧ a < 16  ⊢ (16 - a) ^ 2 ≤ (p - a) ^ 2 -/ nlinarith⟩
  choose f h1 h2 using c
  --> f : ℝ → ℝ;  h1 : ∀ (p : ℝ), |f p - 0| ≤ 16;  h2 : ∀ (p a : ℝ), |a| < 16 → (f p - a) ^ 2 ≤ (p - a) ^ 2
  refine le_trans (sum_le_sum fun A hA => bxf_anti _ _ (by positivity) ?_) (bxr_ok k (f (x 0)) (f (x 1)) (f (x 2)) 16 0 0 0 16 (hF.2.1 k hk) (h1 _) (h1 _) (h1 _))
  --> A : ℕ;  hA : A ∈ range 17
  --> ⊢ (f (x.ofLp 0) - ax A 0) ^ 2 + (f (x.ofLp 1) - ax A 1) ^ 2 + (f (x.ofLp 2) - ax A 2) ^ 2 ≤ ‖x - pos A‖ ^ 2
  have a := hF.1 A (mem_range.1 hA)
  --> a : ∀ k < 3, |ax A k| < 16
  rw [nsq3]
  --> ⊢ … ≤ (x - pos A).ofLp 0 ^ 2 + (x - pos A).ofLp 1 ^ 2 + (x - pos A).ofLp 2 ^ 2
  exact add_le_add (add_le_add (h2 _ _ (a 0 (by omega))) (h2 _ _ (a 1 (by omega)))) (h2 _ _ (a 2 (by omega)))

theorem box_ff (hF : Box.Facts) (k : ℕ) (hk : k < 16) (x : Space) : ∑ A ∈ range 17, ff (aty A) k ‖x - pos A‖ ^ 2 ≤ 1 := by
  simpa only [bxf, hk, if_true, ff_eq, mul_pow] using box_ok hF (k := k) (by omega) x

theorem box_eta (hF : Box.Facts) (x : Space) : ∑ A ∈ range 17, zam (aty A) * exp (-zb (aty A) * ‖x - pos A‖ ^ 2) ^ 2 ≤ 1 := by
  simpa only [bxf, lt_irrefl, if_false] using box_ok hF (k := 16) (by omega) x
end Cu
end
end

-- Module XiN
def XiN.Facts : Prop :=
  (∀ «y» : ℕ, «y» < (3 : ℕ) → ((Numerics.«xn» «y») ≤ (22 : ℕ))) ∧
  (∀ «m» : ℕ, «m» < (66 : ℕ) → ((Numerics.«xchk» («m» % (3 : ℕ)) («m» / (3 : ℕ))) = (1 : ℕ))) ∧
  True
section
noncomputable section
namespace Cu
open QM Finset Real Numerics MeasureTheory

def Upf (y : ℕ) (r : ℝ) : ℝ := ∑ i ∈ range (nU y), Uc y i * gr 0 (pz (Ue0 y i)) r
def Uf (y : ℕ) (r : ℝ) : ℝ := gr 0 (zb y) r * gr 0 (zb y) r * Upf y r
def V0f (y : ℕ) (r : ℝ) : ℝ := xa2 y * gr 0 (zb y) r ^ 2 * (2 * zb y ^ 2 * r ^ 2 - 3 * zb y) + kapA y - (1 + 1 / pz (xs0 y)) * Uf y r
def omf (y : ℕ) (r : ℝ) : ℝ := 1 / pz (xdl0 y) * (gr 0 (zb y) r ^ 2 * (∑ i ∈ range 4, (1 + -1 * gr 0 (zb y) r ^ 2) ^ i) ^ 2) +
  0.7 / kapA y * (1 + -1 * gr 0 (zb y) r ^ 2) ^ 7
def Kf (y l j : ℕ) (r : ℝ) : ℝ := xtau * Lr l (pz (Xe0 y l j)) r + xkap * gr l (pz (Xe0 y l j)) r
def Sf (y l j : ℕ) (r : ℝ) : ℝ := gr 0 (zb y) r * radialSturmian (pz (xk0 y)) l j r
def Qf (y l j : ℕ) (r : ℝ) : ℝ := xa2 y / 2 * gr 0 (zb y) r * Lr l (pz (Oe0 y l j) + zb y) r + V0f y r * gr l (pz (Oe0 y l j)) r
def hfn (y l j : ℕ) : ℝ → ℝ := if j < nP y l then fun r => Uf y r * gr l (pz (Pe0 y l j)) r else gf y l (j - nP y l)
def zc (n : ℕ) (z : ℕ → ℝ) (F : ℕ → ℝ → ℝ) (r : ℝ) : ℝ := ∑ i ∈ range n, z i * F i r
def cX (y l i : ℕ) := zc (nO y l) (xm y l 0 i) fun j => gr l (pz (Oe0 y l j))
def cQ (y l i : ℕ) := zc (nO y l) (xm y l 0 i) (Qf y l)
def cP (y l i : ℕ) := zc (nP y l) (xm y l 4 i) fun j => gr l (pz (Pe0 y l j))
def cR (y l i : ℕ) (r : ℝ) : ℝ := r * (zc (ng y l) (xm y l 1 i) (gf y l) r + zc (nX y l) (xm y l 3 i) (Kf y l) r +
  -1 * (Uf y r * cP y l i r) + cQ y l i r) + zc (xn y - l) (xm y l 2 i) (Sf y l) r
def cM (y l i : ℕ) (r : ℝ) : ℝ := omf y r * cR y l i r + -2 * cX y l i r
def zmp (y l t : ℕ) (z : ℕ → ℝ) (j : ℕ) : ℝ := ∑ i ∈ range (nZ y l), z i * xm y l t i j

theorem zc_zc (y l t m : ℕ) (z : ℕ → ℝ) (B : ℕ → ℝ → ℝ) :
    zc (nZ y l) z (fun i => zc m (xm y l t i) B) = zc m (zmp y l t z) B := by
  funext r; simp only [zc, zmp, mul_sum, sum_mul, mul_assoc]; /-> r : ℝ  ⊢ ∑ i ∈ range (nZ y l), ∑ i_1 ∈ range m, z i * (xm y l t i i_1 * B i_1 r) = ∑ i ∈ range m, ∑ x ∈ range (nZ y l), z x * (xm y l t x i * B i r) -/ exact sum_comm
theorem zc_mul (n : ℕ) (z : ℕ → ℝ) (V : ℝ → ℝ) (B : ℕ → ℝ → ℝ) :
    (fun r => V r * zc n z B r) = zc n z fun i r => V r * B i r := by
  funext r; /-> r : ℝ  ⊢ V r * zc n z B r = zc n z (fun i r => V r * B i r) r -/ simp only [zc, mul_sum, mul_left_comm]
theorem TH_zc (c : Space) (p : Ch) (n : ℕ) (z : ℕ → ℝ) (B : ℕ → ℝ → ℝ) (x : Space) :
    TH c (zc n z B) p x = ∑ i ∈ range n, z i * TH c (B i) p x := by simp only [TH, zc, sum_mul, mul_assoc]
theorem HI_zc {B : ℕ → ℝ → ℝ} (h : ∀ i, Adm (B i)) (c : Space) (p : Ch) {f : Space → ℝ} (hf : Rapid f) (n : ℕ) (z : ℕ → ℝ) :
    HI (fun x => TH c (zc n z B) p x * f x) (∑ i ∈ range n, z i * ell c p f (B i)) :=
  (HI.sum fun i _ => ((h i).hi c p hf).smul (z i)).congr fun x => by simp only [TH_zc, sum_mul, mul_assoc]

theorem psd_of_chol {n : ℕ} {M L : ℕ → ℕ → ℝ} {e : ℝ}
    (h : ∑ i ∈ range n, ∑ j ∈ range n, |(M i j + M j i) / 2 - ∑ k ∈ range n, L i k * L j k - if i = j then e else 0| ≤ e) : psd n M := by
  intro x
  set D := fun i j => (M i j + M j i) / 2 - ∑ k ∈ range n, L i k * L j k - if i = j then e else 0 with hD
  have n0 : 0 ≤ ∑ i ∈ range n, x i ^ 2 := by positivity
  have h1 : -((∑ i ∈ range n, ∑ j ∈ range n, |D i j|) * ∑ i ∈ range n, x i ^ 2) ≤ ∑ i ∈ range n, ∑ j ∈ range n, x i * D i j * x j := by
    rw [sum_mul, ← sum_neg_distrib]
    --> ⊢ ∑ x_1 ∈ range n, -((∑ j ∈ range n, |D x_1 j|) * ∑ i ∈ range n, x i ^ 2) ≤ …
    refine sum_le_sum fun i hi => ?_
    --> i : ℕ;  hi : i ∈ range n
    --> ⊢ -((∑ j ∈ range n, |D i j|) * ∑ i ∈ range n, x i ^ 2) ≤ ∑ j ∈ range n, x i * D i j * x j
    rw [sum_mul, ← sum_neg_distrib]
    --> ⊢ ∑ x_1 ∈ range n, -(|D i x_1| * ∑ i ∈ range n, x i ^ 2) ≤ ∑ j ∈ range n, x i * D i j * x j
    refine sum_le_sum fun j hj => ?_
    --> j : ℕ;  hj : j ∈ range n  ⊢ -(|D i j| * ∑ i ∈ range n, x i ^ 2) ≤ x i * D i j * x j
    have a := single_le_sum (f := fun i => x i ^ 2) (fun i _ => sq_nonneg _) hi
    --> a : x i ^ 2 ≤ ∑ x_1 ∈ range n, x x_1 ^ 2
    have b := single_le_sum (f := fun i => x i ^ 2) (fun i _ => sq_nonneg _) hj
    --> b : x j ^ 2 ≤ ∑ x_1 ∈ range n, x x_1 ^ 2
    have c : |x i * x j| ≤ ∑ i ∈ range n, x i ^ 2 := abs_le.2 ⟨by nlinarith [sq_nonneg (x i + x j)], by nlinarith [sq_nonneg (x i - x j)]⟩
    have := neg_abs_le (D i j * (x i * x j))
    --> this : -|D i j * (x i * x j)| ≤ D i j * (x i * x j)
    rw [abs_mul] at this
    --> this : -(|D i j| * |x i * x j|) ≤ D i j * (x i * x j)
    linarith [mul_le_mul_of_nonneg_left c (abs_nonneg (D i j))]
  have h2 : 0 ≤ ∑ i ∈ range n, ∑ j ∈ range n, x i * (∑ k ∈ range n, L i k * L j k) * x j := by
    have : 0 ≤ ∑ k ∈ range n, (∑ i ∈ range n, x i * L i k) * (∑ i ∈ range n, x i * L i k) := sum_nonneg fun _ _ => mul_self_nonneg _
    refine this.trans_eq ?_
    --> ⊢ ∑ k ∈ range n, (∑ i ∈ range n, x i * L i k) * ∑ i ∈ range n, x i * L i k = …
    simp only [sum_mul_sum]
    --> ⊢ ∑ x_1 ∈ range n, ∑ i ∈ range n, ∑ j ∈ range n, x i * L i x_1 * (x j * L j x_1) = …
    rw [sum_comm]; refine sum_congr rfl fun i _ => ?_
    --> i : ℕ;  x✝ : i ∈ range n  ⊢ ∑ x_1 ∈ range n, … = …
    rw [sum_comm]; refine sum_congr rfl fun j _ => ?_
    --> j : ℕ;  x✝ : j ∈ range n
    --> ⊢ ∑ x_1 ∈ range n, x i * L i x_1 * (x j * L j x_1) = (x i * ∑ k ∈ range n, L i k * L j k) * x j
    rw [mul_sum, sum_mul]; /-> ⊢ ∑ x_1 ∈ range n, x i * L i x_1 * (x j * L j x_1) = ∑ i_1 ∈ range n, x i * (L i i_1 * L j i_1) * x j -/ exact sum_congr rfl fun k _ => by ring
  have h3 : ∑ i ∈ range n, ∑ j ∈ range n, x i * M j i * x j = ∑ i ∈ range n, ∑ j ∈ range n, x i * M i j * x j := by
    rw [sum_comm]; /-> ⊢ ∑ y ∈ range n, ∑ x_1 ∈ range n, x x_1 * M y x_1 * x y = ∑ i ∈ range n, ∑ j ∈ range n, x i * M i j * x j -/ exact sum_congr rfl fun i _ => sum_congr rfl fun j _ => by ring
  have h4 : ∑ i ∈ range n, ∑ j ∈ range n, x i * (if i = j then e else 0) * x j = e * ∑ i ∈ range n, x i ^ 2 := by
    rw [mul_sum]; refine sum_congr rfl fun i hi => ?_
    --> i : ℕ;  hi : i ∈ range n  ⊢ ∑ j ∈ range n, (x i * if i = j then e else 0) * x j = e * x i ^ 2
    simp only [mul_ite, ite_mul, mul_zero, zero_mul, sum_ite_eq, hi, if_true]; /-> ⊢ x i * e * x i = e * x i ^ 2 -/ ring
  have h5 : ∑ i ∈ range n, ∑ j ∈ range n, x i * D i j * x j = ∑ i ∈ range n, ∑ j ∈ range n,
      ((x i * M i j * x j + x i * M j i * x j) / 2 - x i * (∑ k ∈ range n, L i k * L j k) * x j - x i * (if i = j then e else 0) * x j) :=
    sum_congr rfl fun i _ => sum_congr rfl fun j _ => by simp only [hD]; /-> i : ℕ;  x✝¹ : i ∈ range n;  j : ℕ;  x✝ : j ∈ range n  ⊢ x i * ((M i j + M j i) / 2 - ∑ k ∈ range n, L i k * L j k - if i = j then e else 0) * x j = (x i * M i j * x j + x i * M j i * x j) / 2 - (x i * ∑ k ∈ range n, L i k * L j k) * x j - (x i * if i = j then e else 0) * x j -/ ring
  simp only [sum_sub_distrib, ← sum_div, sum_add_distrib] at h5
  --> h5 : … = (∑ x_1 ∈ range n, ∑ x_2 ∈ range n, x x_1 * M x_1 x_2 * x x_2 + ∑ x_1 ∈ range n, ∑ x_2 ∈ range n, x x_1 * M x_2 x_1 * x x_2) / 2 - ∑ x_1 ∈ range n, ∑ x_2 ∈ range n, (x x_1 * ∑ k ∈ range n, L x_1 k * L x_2 k) * x x_2 - ∑ x_1 ∈ range n, ∑ x_2 ∈ range n, (x x_1 * if x_1 = x_2 then e else 0) * x x_2
  have := mul_le_mul_of_nonneg_right h n0
  --> this : (∑ i ∈ range n, ∑ j ∈ range n, |(M i j + M j i) / 2 - ∑ k ∈ range n, L i k * L j k - if i = j then e else 0|) * ∑ i ∈ range n, x i ^ 2 ≤ e * ∑ i ∈ range n, x i ^ 2
  have key : 0 ≤ ∑ i ∈ range n, ∑ j ∈ range n, x i * M i j * x j := by linarith
  first | exact key | exact key.trans_eq (sum_congr rfl fun i _ => sum_congr rfl fun j _ => by ring)

theorem kapA_pos (y : ℕ) : 0 < kapA y := mul_pos (pz_pos _) (by split_ifs <;> norm_num)
theorem xa2_pos (y : ℕ) : 0 < xa2 y := mul_pos (mul_pos two_pos (pz_pos _)) (zam_pos y)

theorem tab_Up {x : ℕ → ℝ} (y : ℕ) : Tab x 0 (Upf y) fun q => Upv q (x q) y := Tab.lin (fun i _ => Tab.g0 (pz_pos (Ue0 y i))) (Uc y)
theorem tab_e (y : ℕ) : Tab qx 2 (gr 0 (zb y)) (eT y) := Tab.gtb 2 0 (zb_pos y)
theorem tab_U (y : ℕ) : Tab qx 4 (Uf y) (UT y) := ((tab_e y).mul (tab_e y)).mul (tab_Up y)
theorem tab_V0 (y : ℕ) : Tab qx 0 (V0f y) (V0T y) := by
  have := (((((tab_e y).mul (tab_e y)).smul (xa2 y)).mul (((Tab.id.mul Tab.id).smul (2 * zb y ^ 2)).add (Tab.const (-3 * zb y)))).add
    (Tab.const (kapA y))).add ((tab_U y).smul (-(1 + 1 / pz (xs0 y))))
  --> this : Tab qx (min (min (2 + 2 + min (-1 + -1) 0) 0) 4) (fun r => xa2 y * (gr 0 (zb y) r * gr 0 (zb y) r) * (2 * zb y ^ 2 * (r * r) + -3 * zb y) + kapA y + -(1 + 1 / pz (xs0 y)) * Uf y r) fun q => ab q (xa2 y) * (eT y q * eT y q) * (ab q (2 * zb y ^ 2) * (rr q (qx q) * rr q (qx q)) + ab q (-3 * zb y)) + ab q (kapA y) + ab q (-(1 + 1 / pz (xs0 y))) * UT y q
  exact this.congr fun r => by simp only [V0f]; /-> r : ℝ  ⊢ xa2 y * gr 0 (zb y) r ^ 2 * (2 * zb y ^ 2 * r ^ 2 - 3 * zb y) + kapA y - (1 + 1 / pz (xs0 y)) * Uf y r = xa2 y * (gr 0 (zb y) r * gr 0 (zb y) r) * (2 * zb y ^ 2 * (r * r) + -3 * zb y) + kapA y + -(1 + 1 / pz (xs0 y)) * Uf y r -/ ring
theorem tab_om (y : ℕ) : Tab qx 0 (omf y) (omT y) := by
  have e := (Tab.g0 (x := qx) (zb_pos y)).pow 2
  --> e : Tab qx 0 (fun r => gr 0 (zb y) r ^ 2) fun q => g0 q (qx q) (zb y) ^ 2
  have t : Tab qx 0 (fun r => 1 + -1 * gr 0 (zb y) r ^ 2) (ttv y) := Tab.one.add (e.smul (-1))
  exact ((e.mul ((Tab.sum (n := 4) fun i _ => t.pow i).pow 2)).smul (1 / pz (xdl0 y))).add ((t.pow 7).smul (0.7 / kapA y))
theorem tab_Lr (l : ℕ) {a : ℝ} (ha : 0 < a) : Tab qx 2 (Lr l a) fun q => lrv q (qx q) l a :=
  ((Tab.gtb 2 l ha).smul (2 * a * (2 * l + 3))).add ((Tab.gtb 2 (l + 2) ha).smul (-4 * a ^ 2))
theorem tab_g (y l j : ℕ) : Tab qx 2 (gf y l j) (fun q => gfT y l q j) := Tab.lin (fun i _ => Tab.gtb 2 l (pz_pos (ge0 y l i))) (gcf y l j)

def xcost (y l : ℕ) (z : ℕ → ℝ) : ℝ :=
  I1 (zc (nZ y l) z (cR y l)) (zc (nZ y l) z (cM y l)) + rip (zc (nZ y l) z (cQ y l)) (zc (nZ y l) z (cX y l))
    + pz (xs0 y) * rip (fun r => Uf y r * zc (nZ y l) z (cP y l) r) (zc (nZ y l) z (cP y l)) +
    xa2 y * ∑ j ∈ range (xn y - l), pz (xk0 y) * (xn y - l - j) * (z (ng y l + j) + -1 * I1 (Sf y l j) (zc (nZ y l) z (cX y l))) ^ 2

theorem xi_chan (y l : ℕ) (z : ℕ → ℝ) : (RA (zc (nZ y l) z (cX y l)) ∧ RA (zc (nZ y l) z (cP y l)) ∧ RA (zc (nZ y l) z (cR y l)) ∧
    RA (zc (nZ y l) z (cQ y l)) ∧ RA (zc (nZ y l) z (cM y l)) ∧ ∀ j, RA (Sf y l j) ∧ RA (Kf y l j)) ∧ (xchk y l = 1 →
    xcost y l z + QF (range (ng y l)) (NN y l) (fun j => z (nZ y l + j) + z j) +
      2 * (∑ j ∈ range (ng y l), zmp y l 1 z j * z j + ∑ j ∈ range (xn y - l), zmp y l 2 z j * z (ng y l + j)) ≤
    QF (range (nP y l + ng y l)) (xFF y l) (fun j => z (ng y l + (xn y - l) + j)) +
      2 * pz (xs0 y) * ∑ j ∈ range (nP y l), zmp y l 4 z j * z (ng y l + (xn y - l) + j)) := by
  unfold xchk
  extract_lets xb qb pb kb eb sb mt tX tQ tP tR tM tS c1 c2 c3 c4 c5 cMM
  --> xb qb pb kb eb sb : ℕ → ℕ → ℝ;  mt : ℕ → ℕ → ℕ → ℝ;  tX tQ tP tR tM tS c1 c2 c3 : ℕ → ℕ → ℝ
  --> c4 : ℕ → ℕ → ℕ → ℝ;  c5 cMM : ℕ → ℕ → ℝ
  --> ⊢ … ∧ ((if ∑ i ∈ range (nZ y l + ng y l), ∑ j ∈ range (nZ y l + ng y l), |(cMM i j + cMM j i) / 2 - ∑ k ∈ range (nZ y l + ng y l), xLL y l i k * xLL y l j k - if i = j then xpar 2 else 0| ≤ xpar 2 then 1 else 0) = 1 → …)
  have hx (j) : Tab qx 2 (gr l (pz (Oe0 y l j))) (xb · j) := Tab.gtb 2 l (pz_pos _)
  have hq (j) : Tab qx 2 (Qf y l j) (qb · j) :=
    (((tab_e y).smul (xa2 y / 2)).mul (tab_Lr l (add_pos (pz_pos (Oe0 y l j)) (zb_pos y)))).add ((tab_V0 y).mul (hx j))
  have hp (j) : Tab qx 2 (gr l (pz (Pe0 y l j))) (pb · j) := Tab.gtb 2 l (pz_pos _)
  have hk (j) : Tab qx 2 (Kf y l j) (kb · j) := ((tab_Lr l (pz_pos (Xe0 y l j))).smul xtau).add ((Tab.gtb 2 l (pz_pos (Xe0 y l j))).smul xkap)
  have hs (j) : Tab qx 2 (Sf y l j) (sb j) := by
    refine (tab_e y).mul (e := 0) ((Tab.lin (n := j + 1) (fun i _ => Tab.expo 0 (l + i) (k := pz (xk0 y)) (by simpa using pz_pos _))
      (stc (pz (xk0 y)) l j)).congr fun r => ?_)
    --> r : ℝ
    --> ⊢ radialSturmian (pz (xk0 y)) l j r = ∑ i ∈ range (j + 1), stc (pz (xk0 y)) l j i * (r ^ (l + i) * rexp (-pz (xk0 y) * r))
    simp only [radialSturmian, laguerre, stc, mul_sum, sum_mul]
    exact sum_congr rfl fun i _ => by ring
  have hX (i) : Tab qx 2 (cX y l i) (tX i) := Tab.lin (fun j _ => hx j) (xm y l 0 i)
  have hQ (i) : Tab qx 2 (cQ y l i) (tQ i) := Tab.lin (fun j _ => hq j) (xm y l 0 i)
  have hP (i) : Tab qx 2 (cP y l i) (tP i) := Tab.lin (fun j _ => hp j) (xm y l 4 i)
  have hR (i) : Tab qx 1 (cR y l i) (tR i) := (Tab.id.mul ((((Tab.lin (n := ng y l) (fun j _ => tab_g y l j) (xm y l 1 i)).add
    (Tab.lin (n := nX y l) (fun j _ => hk j) (xm y l 3 i))).add (((tab_U y).mul (hP i)).smul (-1))).add (hQ i))).add
    (Tab.lin (n := xn y - l) (fun j _ => hs j) (xm y l 2 i))
  have hM (i) : Tab qx 1 (cM y l i) (tM i) := ((tab_om y).mul (hR i)).add ((hX i).smul (-2))
  refine ⟨⟨(Tab.lin (fun i _ => hX i) z).ra, (Tab.lin (fun i _ => hP i) z).ra, (Tab.lin (fun i _ => hR i) z).ra,
    (Tab.lin (fun i _ => hQ i) z).ra, (Tab.lin (fun i _ => hM i) z).ra, fun j => ⟨(hs j).ra, (hk j).ra⟩⟩, fun h => ?_⟩
  --> h : (if ∑ i ∈ range (nZ y l + ng y l), ∑ j ∈ range (nZ y l + ng y l), |(cMM i j + cMM j i) / 2 - ∑ k ∈ range (nZ y l + ng y l), xLL y l i k * xLL y l j k - if i = j then xpar 2 else 0| ≤ xpar 2 then 1 else 0) = 1
  --> ⊢ (xcost y l z + QF (range (ng y l)) (NN y l) fun j => z (nZ y l + j) + z j) + 2 * (∑ j ∈ range (ng y l), zmp y l 1 z j * z j + ∑ j ∈ range (xn y - l), zmp y l 2 z j * z (ng y l + j)) ≤ (QF (range (nP y l + ng y l)) (xFF y l) fun j => z (ng y l + (xn y - l) + j)) + 2 * pz (xs0 y) * ∑ j ∈ range (nP y l), zmp y l 4 z j * z (ng y l + (xn y - l) + j)
  have C : xcost y l z ≤ QF (range (nZ y l)) c5 z := by
    simp only [c5]
    --> ⊢ xcost y l z ≤ QF (range (nZ y l)) (fun i j => c1 i j + c2 i j + pz (xs0 y) * c3 i j + xa2 y * ∑ m ∈ range (xn y - l), pz (xk0 y) * (↑(xn y) - ↑l - ↑m) * c4 m i j) z
    rw [QF_add, QF_add, QF_add, QF_smul, QF_smul, QF_sum, xcost, zc_mul]
    refine add_le_add (add_le_add (add_le_add (I1_quad hR hM _ z) (rip_quad (fun i _ => hQ i) (fun i _ => hX i) (by decide) z))
      (mul_le_mul_of_nonneg_left (rip_quad (fun i _ => (tab_U y).mul (hP i)) (fun i _ => hP i) (by decide) z) (pz_pos _).le))
      (mul_le_mul_of_nonneg_left (sum_le_sum fun m hm => ?_) (xa2_pos y).le)
    --> m : ℕ;  hm : m ∈ range (xn y - l)
    --> ⊢ pz (xk0 y) * (↑(xn y) - ↑l - ↑m) * (z (ng y l + m) + -1 * I1 (Sf y l m) (zc (nZ y l) z (cX y l))) ^ 2 ≤ QF (range (nZ y l)) (fun i j => …) z
    rw [QF_smul]
    --> ⊢ … ≤ pz (xk0 y) * (↑(xn y) - ↑l - ↑m) * QF (range (nZ y l)) (c4 m) z
    have hm := mem_range.1 hm
    --> hm : m < xn y - l
    have : (l:ℝ) + m ≤ xn y := by exact_mod_cast (by omega : l + m ≤ xn y)
    refine mul_le_mul_of_nonneg_left ?_ (mul_nonneg (pz_pos _).le (by linarith))
    --> ⊢ (z (ng y l + m) + -1 * I1 (Sf y l m) (zc (nZ y l) z (cX y l))) ^ 2 ≤ QF (range (nZ y l)) (c4 m) z
    have s1 : Tab qx 1 (Sf y l m) (sb m) := (hs m).mono
    have x1 (i) : Tab qx 1 (cX y l i) (tX i) := (hX i).mono
    refine le_trans (le_of_eq ?_) (sq_apx (S := range (nZ y l)) (b := tS m) (a := fun i => (if i = ng y l + m then 1 else 0) - I1 (Sf y l m) (cX y l i))
      (e := fun k => 1e-100 * (rr 0 (qx 0) * (sb m 0 * tX k 0))) (fun i _ => ?_) z)
    --> ⊢ … = (∑ i ∈ range (nZ y l), z i * ((if i = ng y l + m then 1 else 0) - I1 (Sf y l m) (cX y l i))) ^ 2
    · congr 1
      --> ⊢ z (ng y l + m) + … = ∑ i ∈ range (nZ y l), …
      have : ng y l + m < nZ y l := by unfold nZ; /-> ⊢ ng y l + m < ng y l + (xn y - l) + nP y l -/ omega
      unfold zc
      --> ⊢ (z (ng y l + m) + -1 * I1 (Sf y l m) fun r => ∑ i ∈ range (nZ y l), z i * cX y l i r) = …
      rw [I1_lin x1 s1]
      --> ⊢ z (ng y l + m) + -1 * ∑ i ∈ range (nZ y l), z i * I1 (Sf y l m) (cX y l i) = …
      simp [mul_sub, this]; /-> ⊢ z (ng y l + m) + -… = z (ng y l + m) - ∑ x ∈ range (nZ y l), z x * I1 (Sf y l m) (cX y l x) -/ ring
    --> i : ℕ;  x✝ : i ∈ range (nZ y l)
    --> ⊢ |tS m i - ((if i = ng y l + m then 1 else 0) - I1 (Sf y l m) (cX y l i))| ≤ 1e-100 * (rr 0 (qx 0) * (sb m 0 * tX i 0))
    · simp only [tS, sub_sub_sub_cancel_left]
      --> ⊢ |I1 (Sf y l m) (cX y l i) - ∑ q ∈ range 5701, qw q * (rr q (qx q) * (sb m q * tX i q))| ≤ …
      exact (Tab.id.mul (s1.mul (x1 i))).quad
  clear_value c5
  have h := psd_QF (psd_of_chol (M := cMM) (of_not_not fun hn => zero_ne_one ((if_neg hn).symm.trans h))) z
  --> h : 0 ≤ QF (range (nZ y l + ng y l)) cMM z
  unfold cMM at h
  have e : nZ y l = ng y l + (xn y - l) + nP y l := rfl
  simp only [QF_add, QF_sub, QF_smul] at h
  repeat rw [QF_win (by omega) (by omega)] at h
  simp only [Nat.add_sub_cancel_left, zero_add, Nat.sub_zero] at h
  have a (t m : ℕ) (w : ℕ → ℝ) : ∑ j ∈ range m, zmp y l t z j * w j = ∑ i ∈ range m, ∑ j ∈ range (nZ y l), w i * xm y l t j i * z j := by
    simp only [zmp, sum_mul]; /-> ⊢ ∑ j ∈ range m, ∑ i ∈ range (nZ y l), z i * xm y l t i j * w j = … -/ exact sum_congr rfl fun i _ => sum_congr rfl fun j _ => by ring
  simp only [a]
  --> ⊢ … + 2 * (∑ i ∈ range (ng y l), ∑ j ∈ range (nZ y l), z i * xm y l 1 j i * z j + ∑ i ∈ range (xn y - l), ∑ j ∈ range (nZ y l), z (ng y l + i) * xm y l 2 j i * z j) ≤ … + 2 * pz (xs0 y) * ∑ i ∈ range (nP y l), ∑ j ∈ range (nZ y l), z (ng y l + (xn y - l) + i) * xm y l 4 j i * z j
  simp only [QF, add_mul, mul_add, sum_add_distrib] at C ⊢
  --> C : xcost y l z ≤ ∑ i ∈ range (nZ y l), ∑ j ∈ range (nZ y l), z i * c5 i j * z j  ⊢ (long)
  linarith

def PWX (y : ℕ) : Prop := ∀ r > 0, 0 ≤ Upf y r ∧ pz (xdl0 y) + (1 + 1 / pz (xs0 y)) * r * Upf y r ≤
  xa2 y * (2 * zb y ^ 2 * r ^ 3 - (3 * zb y + pz (xk0 y) ^ 2 / 2) * r + pz (xk0 y) * (xn y + 1))

theorem om_ok {y : ℕ} (h : PWX y) : ∀ r > 0, 0 ≤ Uf y r ∧ 0 < omf y r ∧
    1 ≤ omf y r * (r * V0f y r + xa2 y * gr 0 (zb y) r ^ 2 * (pz (xk0 y) * (xn y + 1) - pz (xk0 y) ^ 2 / 2 * r)) := by
  intro r hr
  --> r : ℝ;  hr : r > 0
  obtain ⟨h1, h2⟩ := h r hr
  --> h1 : 0 ≤ Upf y r
  --> h2 : pz (xdl0 y) + (1 + 1 / pz (xs0 y)) * r * Upf y r ≤ xa2 y * (2 * zb y ^ 2 * r ^ 3 - (3 * zb y + pz (xk0 y) ^ 2 / 2) * r + pz (xk0 y) * (↑(xn y) + 1))
  have b0 := zb_pos y
  --> b0 : 0 < zb y
  have b1 : zb y ≤ 0.245 := by unfold zb; /-> ⊢ (if y = 0 then 0.1 else if y = 1 then 0.11 else 0.225) ≤ 0.245 -/ split_ifs <;> norm_num
  have hE : gr 0 (zb y) r ^ 2 = exp (-(2 * zb y * r ^ 2)) := by rw [gr, pow_zero, one_mul, ← exp_nat_mul]; congr 1; push_cast; /-> ⊢ 2 * (-zb y * r ^ 2) = -(2 * zb y * r ^ 2) -/ ring
  have E0 : 0 < gr 0 (zb y) r ^ 2 := hE ▸ exp_pos _
  have E1 : gr 0 (zb y) r ^ 2 ≤ 1 := by rw [hE, exp_le_one_iff, neg_nonpos]; /-> ⊢ 0 ≤ 2 * zb y * r ^ 2 -/ positivity
  have E2 : -(2 * zb y * r ^ 2) + 1 ≤ gr 0 (zb y) r ^ 2 := hE ▸ add_one_le_exp _
  have A : pz (xdl0 y) * gr 0 (zb y) r ^ 2 + kapA y * r ≤ r * V0f y r + xa2 y * gr 0 (zb y) r ^ 2 * (pz (xk0 y) * (xn y + 1) - pz (xk0 y) ^ 2 / 2 * r) := by
    have := mul_le_mul_of_nonneg_left h2 E0.le
    --> this : gr 0 (zb y) r ^ 2 * (pz (xdl0 y) + (1 + 1 / pz (xs0 y)) * r * Upf y r) ≤ gr 0 (zb y) r ^ 2 * (xa2 y * (2 * zb y ^ 2 * r ^ 3 - (3 * zb y + pz (xk0 y) ^ 2 / 2) * r + pz (xk0 y) * (↑(xn y) + 1)))
    simp only [V0f, Uf]; /-> ⊢ … ≤ r * (xa2 y * gr 0 (zb y) r ^ 2 * (2 * zb y ^ 2 * r ^ 2 - 3 * zb y) + kapA y - (1 + 1 / pz (xs0 y)) * (gr 0 (zb y) r * gr 0 (zb y) r * Upf y r)) + … -/ linarith
  refine ⟨mul_nonneg (mul_self_nonneg _) h1, ?_⟩
  --> ⊢ 0 < omf y r ∧ 1 ≤ omf y r * (r * V0f y r + xa2 y * gr 0 (zb y) r ^ 2 * (pz (xk0 y) * (↑(xn y) + 1) - pz (xk0 y) ^ 2 / 2 * r))
  have d0 := pz_pos (xdl0 y); have k0 := kapA_pos y
  --> d0 : 0 < pz (xdl0 y);  k0 : 0 < kapA y
  generalize r * V0f y r + _ = W at A
  --> W : ℝ;  A : pz (xdl0 y) * gr 0 (zb y) r ^ 2 + kapA y * r ≤ W  ⊢ 0 < omf y r ∧ 1 ≤ omf y r * W
  unfold omf
  --> ⊢ 0 < 1 / pz (xdl0 y) * (gr 0 (zb y) r ^ 2 * (∑ i ∈ range 4, (1 + -1 * gr 0 (zb y) r ^ 2) ^ i) ^ 2) + 0.7 / kapA y * (1 + -1 * gr 0 (zb y) r ^ 2) ^ 7 ∧ 1 ≤ (1 / pz (xdl0 y) * (gr 0 (zb y) r ^ 2 * (∑ i ∈ range 4, (1 + -1 * gr 0 (zb y) r ^ 2) ^ i) ^ 2) + 0.7 / kapA y * (1 + -1 * gr 0 (zb y) r ^ 2) ^ 7) * W
  generalize gr 0 (zb y) r ^ 2 = E at *
  --> E : ℝ;  hE : E = rexp (-(2 * zb y * r ^ 2));  E0 : 0 < E;  E1 : E ≤ 1
  --> E2 : -(2 * zb y * r ^ 2) + 1 ≤ E;  A : pz (xdl0 y) * E + kapA y * r ≤ W
  --> ⊢ 0 < 1 / pz (xdl0 y) * (E * (∑ i ∈ range 4, (1 + -1 * E) ^ i) ^ 2) + 0.7 / kapA y * (1 + -1 * E) ^ 7 ∧ 1 ≤ (1 / pz (xdl0 y) * (E * (∑ i ∈ range 4, (1 + -1 * E) ^ i) ^ 2) + 0.7 / kapA y * (1 + -1 * E) ^ 7) * W
  generalize pz (xdl0 y) = d at *
  --> d : ℝ;  h2 : d + (1 + 1 / pz (xs0 y)) * r * Upf y r ≤ …;  d0 : 0 < d;  A : d * E + kapA y * r ≤ W
  --> ⊢ 0 < 1 / d * … + 0.7 / kapA y * (1 + -1 * E) ^ 7 ∧ 1 ≤ (1 / d * … + 0.7 / kapA y * (1 + -1 * E) ^ 7) * W
  obtain ⟨t, ht⟩ : ∃ t, t = 1 + -1 * E := ⟨_, rfl⟩
  rw [← ht]
  --> ⊢ 0 < 1 / d * (E * (∑ i ∈ range 4, t ^ i) ^ 2) + 0.7 / kapA y * t ^ 7 ∧ 1 ≤ (1 / d * (E * (∑ i ∈ range 4, t ^ i) ^ 2) + 0.7 / kapA y * t ^ 7) * W
  have t0 : 0 ≤ t := by linarith
  have t1 : t / 0.7 ≤ r := by
    rw [div_le_iff₀ (by norm_num)]
    --> ⊢ t ≤ r * 0.7
    exact le_of_sq_le_sq (by nlinarith [sq_nonneg r]) (by positivity)
  have θ0 : 0 < ∑ i ∈ range 4, t ^ i := by simp only [sum_range_succ, sum_range_zero, pow_zero]; /-> ⊢ 0 < 0 + 1 + t ^ 1 + t ^ 2 + t ^ 3 -/ positivity
  have θ1 : E * ∑ i ∈ range 4, t ^ i + t ^ 4 = 1 := by simp only [sum_range_succ, sum_range_zero, ht]; /-> ⊢ E * (0 + (1 + -1 * E) ^ 0 + (1 + -1 * E) ^ 1 + (1 + -1 * E) ^ 2 + (1 + -1 * E) ^ 3) + (1 + -1 * E) ^ 4 = 1 -/ ring
  generalize ∑ i ∈ range 4, t ^ i = θ at *
  --> θ : ℝ;  θ0 : 0 < θ;  θ1 : E * θ + t ^ 4 = 1
  --> ⊢ 0 < 1 / d * (E * θ ^ 2) + 0.7 / kapA y * t ^ 7 ∧ 1 ≤ (1 / d * (E * θ ^ 2) + 0.7 / kapA y * t ^ 7) * W
  have w0 : 0 < 1 / d * (E * θ ^ 2) + 0.7 / kapA y * t ^ 7 := by positivity
  refine ⟨w0, le_trans ?_ (mul_le_mul_of_nonneg_left (show d * E + kapA y * (t / 0.7) ≤ W by nlinarith) w0.le)⟩
  --> ⊢ 1 ≤ (1 / d * (E * θ ^ 2) + 0.7 / kapA y * t ^ 7) * (d * E + kapA y * (t / 0.7))
  have : (1 / d * (E * θ ^ 2) + 0.7 / kapA y * t ^ 7) * (d * E + kapA y * (t / 0.7)) =
    (E * θ + t ^ 4) ^ 2 + E * t * (θ * kapA y - 0.7 * d * t ^ 3) ^ 2 / (0.7 * d * kapA y) := by field_simp; /-> ⊢ (E * θ ^ 2 * kapA y + d * 0.7 * t ^ 7) * (d * E * 0.7 + kapA y * t) = d * 0.7 * kapA y * (E * θ + t ^ 4) ^ 2 + E * t * (θ * kapA y - d * 0.7 * t ^ 3) ^ 2 -/ ring
  rw [this, θ1, one_pow, le_add_iff_nonneg_right]; /-> ⊢ 0 ≤ E * t * (θ * kapA y - 0.7 * d * t ^ 3) ^ 2 / (0.7 * d * kapA y) -/ positivity

theorem xi_atom (hF : XiN.Facts) {y : ℕ} (hy : y < 3) (hpw : PWX y) (c : Space) {χ ξ : Space → ℝ} (hχ : Rapid χ) (hξ : Trial ξ)
    (dξ : Differentiable ℝ ξ) (ho : ∀ p ∈ CH 22, ∀ j < nX y p.1, ell c p ξ (Kf y p.1 j) = 0) :
    ∑ p ∈ CH 22, QF (range (ng y p.1)) (NN y p.1) (fun j => ell c p (fun x => χ x + ξ x) (gf y p.1 j)) +
      (∫ x, Uf y ‖x - c‖ * (χ x + ξ x) ^ 2) ≤
    xa2 y / 2 * (∫ x, gr 0 (zb y) ‖x - c‖ ^ 2 * gradSq ξ x) + kapA y * (∫ x, ξ x ^ 2) + (1 + pz (xs0 y)) * (∫ x, Uf y ‖x - c‖ * χ x ^ 2) +
      ∑ p ∈ CH 22, QF (range (nP y p.1 + ng y p.1)) (xFF y p.1) (fun j => ell c p χ (hfn y p.1 j)) := by
  obtain ⟨z, z1, z2, z3⟩ : ∃ z : Ch → ℕ → ℝ, (∀ p : Ch, ∀ j ∈ range (ng y p.1), z p j = ell c p ξ (gf y p.1 j)) ∧
      (∀ p : Ch, ∀ j ∈ range (xn y - p.1), z p (ng y p.1 + j) = ell c p ξ fun r => Sf y p.1 j r / r) ∧
      ∀ (p : Ch) j, z p (ng y p.1 + (xn y - p.1) + j) = ell c p χ (hfn y p.1 j) := by
    refine ⟨fun p i => if i < ng y p.1 then ell c p ξ (gf y p.1 i) else if i < ng y p.1 + (xn y - p.1) then
      ell c p ξ fun r => Sf y p.1 (i - ng y p.1) r / r else ell c p χ (hfn y p.1 (i - (ng y p.1 + (xn y - p.1)))),
      fun p j hj => if_pos (mem_range.1 hj), fun p j hj => by simp [mem_range.1 hj], fun p j => ?_⟩
    --> p : Ch;  j : ℕ
    --> ⊢ (fun p i => if i < ng y p.fst then ell c p ξ (gf y p.fst i) else if i < ng y p.fst + (xn y - p.fst) then ell c p ξ fun r => Sf y p.fst (i - ng y p.fst) r / r else ell c p χ (hfn y p.fst (i - (ng y p.fst + (xn y - p.fst))))) p (ng y p.fst + (xn y - p.fst) + j) = ell c p χ (hfn y p.fst j)
    beta_reduce; /-> ⊢ (if ng y p.fst + (xn y - p.fst) + j < ng y p.fst then ell c p ξ (gf y p.fst (ng y p.fst + (xn y - p.fst) + j)) else if ng y p.fst + (xn y - p.fst) + j < ng y p.fst + (xn y - p.fst) then ell c p ξ fun r => Sf y p.fst (ng y p.fst + (xn y - p.fst) + j - ng y p.fst) r / r else ell c p χ (hfn y p.fst (ng y p.fst + (xn y - p.fst) + j - (ng y p.fst + (xn y - p.fst))))) = ell c p χ (hfn y p.fst j) -/ rw [if_neg (by omega), if_neg (by omega), Nat.add_sub_cancel_left]
  have R (p : Ch) := (xi_chan y p.1 (z p)).1
  --> R : ∀ (p : Ch), RA (zc (nZ y p.fst) (z p) (cX y p.fst)) ∧ RA (zc (nZ y p.fst) (z p) (cP y p.fst)) ∧ RA (zc (nZ y p.fst) (z p) (cR y p.fst)) ∧ RA (zc (nZ y p.fst) (z p) (cQ y p.fst)) ∧ RA (zc (nZ y p.fst) (z p) (cM y p.fst)) ∧ ∀ (j : ℕ), RA (Sf y p.fst j) ∧ RA (Kf y p.fst j)
  have rS (l j) := ((xi_chan y l 0).1.2.2.2.2.2 j).1
  --> rS : ∀ (l j : ℕ), RA (Sf y l j)
  have rK (l j) := ((xi_chan y l 0).1.2.2.2.2.2 j).2
  --> rK : ∀ (l j : ℕ), RA (Kf y l j)
  have core := xi_core (c := c) hχ hξ dξ (κ := kapA y) (xa2_pos y).le (zb_pos y) (pz_pos (xs0 y)) (pz_pos (xk0 y)) (hF.1 y hy) (V := V0f y) (tab_U y).ra
    (fun r => rfl) (om_ok hpw) (L := fun p => zc (nO y p.1) (zmp y p.1 0 (z p)) fun j => Lr p.1 (pz (Oe0 y p.1 j) + zb y))
    (v := fun p => ∑ j ∈ range (ng y p.1), zmp y p.1 1 (z p) j * z p j + ∑ j ∈ range (xn y - p.1), zmp y p.1 2 (z p) j * z p (ng y p.1 + j))
    (fun p => (R p).1) (fun p => (R p).2.1) (fun p => (R p).2.2.1) (fun p => (R p).2.2.2.1) (fun p => (R p).2.2.2.2.1) rS ?_ ?_ ?_ ?_
  · suffices H : ∑ p ∈ CH 22, (QF (range (ng y p.1)) (NN y p.1) (fun j => ell c p (fun x => χ x + ξ x) (gf y p.1 j)) -
      QF (range (nP y p.1 + ng y p.1)) (xFF y p.1) (fun j => ell c p χ (hfn y p.1 j))) ≤ xa2 y / 2 * (∫ x, gr 0 (zb y) ‖x - c‖ ^ 2 * gradSq ξ x) +
      kapA y * (∫ x, ξ x ^ 2) - (∫ x, Uf y ‖x - c‖ * (χ x + ξ x) ^ 2) + (1 + pz (xs0 y)) * (∫ x, Uf y ‖x - c‖ * χ x ^ 2) by
      --> H : ∑ p ∈ CH 22, ((QF (range (ng y p.fst)) (NN y p.fst) fun j => ell c p (fun x => χ x + ξ x) (gf y p.fst j)) - QF (range (nP y p.fst + ng y p.fst)) (xFF y p.fst) fun j => ell c p χ (hfn y p.fst j)) ≤ (((xa2 y / 2 * ∫ (x : Space), gr 0 (zb y) ‖x - c‖ ^ 2 * gradSq ξ x) + kapA y * ∫ (x : Space), ξ x ^ 2) - ∫ (x : Space), Uf y ‖x - c‖ * (χ x + ξ x) ^ 2) + (1 + pz (xs0 y)) * ∫ (x : Space), Uf y ‖x - c‖ * χ x ^ 2
      rw [sum_sub_distrib] at H; clear core; /-> H : ((∑ x ∈ CH 22, QF (range (ng y x.fst)) (NN y x.fst) fun j => ell c x (fun x => χ x + ξ x) (gf y x.fst j)) - ∑ x ∈ CH 22, QF (range (nP y x.fst + ng y x.fst)) (xFF y x.fst) fun j => ell c x χ (hfn y x.fst j)) ≤ … -/ linarith
    refine le_trans (sum_le_sum fun p hp => ?_) core
    --> p : Ch;  hp : p ∈ CH 22  ⊢ (long)
    clear core
    have hl := (mem_CH.1 hp).1
    --> hl : p.fst < 22  ⊢ (long)
    have h := hF.2.1 (3 * p.1 + y) (by omega)
    --> h : xchk ((3 * p.fst + y) % 3) ((3 * p.fst + y) / 3) = 1  ⊢ (long)
    rw [show (3 * p.1 + y) % 3 = y by omega, show (3 * p.1 + y) / 3 = p.1 by omega] at h
    --> h : xchk y p.fst = 1  ⊢ (long)
    have h := (xi_chan y p.1 (z p)).2 h
    have e1 : QF (range (ng y p.1)) (NN y p.1) (fun j => z p (nZ y p.1 + j) + z p j) =
        QF (range (ng y p.1)) (NN y p.1) (fun j => ell c p (fun x => χ x + ξ x) (gf y p.1 j)) := by
      have (j) (hj : j ∈ range (ng y p.1)) : z p (nZ y p.1 + j) + z p j = ell c p (fun x => χ x + ξ x) (gf y p.1 j) := by
        rw [z1 p j hj, nZ, add_assoc _ _ j, z3, hfn, if_neg (by omega), Nat.add_sub_cancel_left]
        --> ⊢ ell c p χ (gf y p.fst j) + ell c p ξ (gf y p.fst j) = ell c p (fun x => χ x + ξ x) (gf y p.fst j)
        have a := (tab_g y p.1 j).ra.adm
        --> a : Adm (gf y p.fst j)
        exact (((a.hi c p hχ).add (a.hi c p hξ.rapid)).congr fun x => by ring).2.symm
      exact sum_congr rfl fun i hi => sum_congr rfl fun j hj => by simp only [this i hi, this j hj]
    have e2 : ell c p χ (fun r => Uf y r * zc (nZ y p.1) (z p) (cP y p.1) r) =
        ∑ j ∈ range (nP y p.1), zmp y p.1 4 (z p) j * ell c p χ (hfn y p.1 j) := by
      unfold cP; rw [zc_zc, zc_mul]
      --> ⊢ ell c p χ (zc (nP y p.fst) (zmp y p.fst 4 (z p)) fun i r => Uf y r * gr p.fst (pz (Pe0 y p.fst i)) r) = …
      refine (HI_zc (fun j => ((tab_U y).mul (Tab.gtb 2 p.1 (pz_pos (Pe0 y p.1 j)))).ra.adm) c p hχ _ _).2.trans ?_
      --> ⊢ (∑ i ∈ range (nP y p.fst), zmp y p.fst 4 (z p) i * ell c p χ fun r => …) = …
      exact sum_congr rfl fun j hj => by rw [hfn, if_pos (mem_range.1 hj)]
    rw [e1, xcost] at h
    have e3 := sum_congr (s₁ := range (xn y - p.1)) rfl fun j hj => congrArg
      (fun t => pz (xk0 y) * (xn y - p.1 - j) * (t + -1 * I1 (Sf y p.1 j) (zc (nZ y p.1) (z p) (cX y p.1))) ^ 2) (z2 p j hj)
    --> e3 : ∑ j ∈ range (xn y - p.fst), pz (xk0 y) * (↑(xn y) - ↑p.fst - ↑j) * (z p (ng y p.fst + j) + -1 * I1 (Sf y p.fst j) (zc (nZ y p.fst) (z p) (cX y p.fst))) ^ 2 = ∑ j ∈ range (xn y - p.fst), pz (xk0 y) * (↑(xn y) - ↑p.fst - ↑j) * ((ell c p ξ fun r => Sf y p.fst j r / r) + -1 * I1 (Sf y p.fst j) (zc (nZ y p.fst) (z p) (cX y p.fst))) ^ 2
    --> ⊢ (long)
    beta_reduce at e3
    rw [e3] at h
    simp only [z3] at h
    unfold Sf at h
    rw [e2]; linarith
  --> ⊢ (fun p => zc (nZ y p.fst) (z p) (cQ y p.fst)) = fun p r => xa2 y / 2 * gr 0 (zb y) r * zc (nO y p.fst) (zmp y p.fst 0 (z p)) (fun j => Lr p.fst (pz (Oe0 y p.fst j) + zb y)) r + V0f y r * zc (nZ y p.fst) (z p) (cX y p.fst) r
  · funext p r
    --> p : Ch;  r : ℝ  ⊢ zc (nZ y p.fst) (z p) (cQ y p.fst) r = …
    unfold cQ cX; rw [zc_zc, zc_zc]
    --> ⊢ zc (nO y p.fst) (zmp y p.fst 0 (z p)) (Qf y p.fst) r = … + V0f y r * zc (nO y p.fst) (zmp y p.fst 0 (z p)) (fun j => gr p.fst (pz (Oe0 y p.fst j))) r
    simp only [zc, Qf, mul_sum, ← sum_add_distrib]; /-> ⊢ ∑ i ∈ range (nO y p.fst), zmp y p.fst 0 (z p) i * (xa2 y / 2 * gr 0 (zb y) r * Lr p.fst (pz (Oe0 y p.fst i) + zb y) r + V0f y r * gr p.fst (pz (Oe0 y p.fst i)) r) = ∑ x ∈ range (nO y p.fst), (xa2 y / 2 * gr 0 (zb y) r * (zmp y p.fst 0 (z p) x * Lr p.fst (pz (Oe0 y p.fst x) + zb y) r) + V0f y r * (zmp y p.fst 0 (z p) x * gr p.fst (pz (Oe0 y p.fst x)) r)) -/ exact sum_congr rfl fun j _ => by ring
  --> ⊢ (fun p => zc (nZ y p.fst) (z p) (cM y p.fst)) = fun p r => omf y r * zc (nZ y p.fst) (z p) (cR y p.fst) r + -2 * zc (nZ y p.fst) (z p) (cX y p.fst) r
  · funext p r
    --> p : Ch;  r : ℝ  ⊢ zc (nZ y p.fst) (z p) (cM y p.fst) r = …
    simp only [zc, cM, mul_sum, ← sum_add_distrib]; /-> ⊢ ∑ i ∈ range (nZ y p.fst), z p i * (omf y r * cR y p.fst i r + -2 * cX y p.fst i r) = ∑ x ∈ range (nZ y p.fst), (omf y r * (z p x * cR y p.fst x r) + -2 * (z p x * cX y p.fst x r)) -/ exact sum_congr rfl fun j _ => by ring
  --> ⊢ ∀ p ∈ CH 22, WL (TH c (fun r => gr 0 (zb y) r * zc (nZ y p.fst) (z p) (cX y p.fst) r) p) (TH c (zc (nO y p.fst) (zmp y p.fst 0 (z p)) fun j => Lr p.fst (pz (Oe0 y p.fst j) + zb y)) p)
  · intro p hp
    --> p : Ch;  hp : p ∈ CH 22
    unfold cX; rw [zc_zc, zc_mul]
    --> ⊢ WL (TH c (zc (nO y p.fst) (zmp y p.fst 0 (z p)) fun i r => gr 0 (zb y) r * gr p.fst (pz (Oe0 y p.fst i)) r) p) …
    refine (WL.lin (s := range (nO y p.1)) (fun j _ => WL_gr (mem_CH.1 hp).2 (add_pos (pz_pos (Oe0 y p.1 j)) (zb_pos y)) c)
      (zmp y p.1 0 (z p))).congr (fun x => ?_) fun x => by rw [TH_zc]
    --> x : Space
    --> ⊢ ∑ i ∈ range (nO y p.fst), zmp y p.fst 0 (z p) i * TH c (gr p.fst (pz (Oe0 y p.fst i) + zb y)) p x = TH c … p x
    rw [TH_zc]; refine sum_congr rfl fun j _ => ?_
    --> j : ℕ;  x✝ : j ∈ range (nO y p.fst)
    --> ⊢ zmp y p.fst 0 (z p) j * TH c (gr p.fst (pz (Oe0 y p.fst j) + zb y)) p x = zmp y p.fst 0 (z p) j * TH c (fun r => gr 0 (zb y) r * gr p.fst (pz (Oe0 y p.fst j)) r) p x
    simp only [TH, gr, neg_add, add_mul, exp_add]; /-> ⊢ zmp y p.fst 0 (z p) j * (‖x - c‖ ^ p.fst * (rexp (-pz (Oe0 y p.fst j) * ‖x - c‖ ^ 2) * rexp (-zb y * ‖x - c‖ ^ 2)) * Y p.fst p.snd (‖x - c‖⁻¹ • (x - c))) = zmp y p.fst 0 (z p) j * (‖x - c‖ ^ 0 * rexp (-zb y * ‖x - c‖ ^ 2) * (‖x - c‖ ^ p.fst * rexp (-pz (Oe0 y p.fst j) * ‖x - c‖ ^ 2)) * Y p.fst p.snd (‖x - c‖⁻¹ • (x - c))) -/ ring
  --> ⊢ ∀ p ∈ CH 22, HI (fun x => TH c (fun r => zc (nZ y p.fst) (z p) (cR y p.fst) r / r + -1 * zc (nZ y p.fst) (z p) (cQ y p.fst) r + Uf y r * zc (nZ y p.fst) (z p) (cP y p.fst) r) p x * ξ x) (∑ j ∈ range (ng y p.fst), zmp y p.fst 1 (z p) j * z p j + ∑ j ∈ range (xn y - p.fst), zmp y p.fst 2 (z p) j * z p (ng y p.fst + j))
  · intro p hp
    --> p : Ch;  hp : p ∈ CH 22
    have h1 := HI_zc (fun j => (tab_g y p.1 j).ra.adm) c p hξ.rapid (ng y p.1) (zmp y p.1 1 (z p))
    --> h1 : HI (fun x => TH c (zc (ng y p.fst) (zmp y p.fst 1 (z p)) (gf y p.fst)) p x * ξ x) (∑ i ∈ range (ng y p.fst), zmp y p.fst 1 (z p) i * ell c p ξ (gf y p.fst i))
    have h2 := HI_zc (fun j => (rS p.1 j).div) c p hξ.rapid (xn y - p.1) (zmp y p.1 2 (z p))
    --> h2 : HI (fun x => TH c (zc (xn y - p.fst) (zmp y p.fst 2 (z p)) fun j r => Sf y p.fst j r / r) p x * ξ x) (∑ i ∈ range (xn y - p.fst), zmp y p.fst 2 (z p) i * ell c p ξ fun r => Sf y p.fst i r / r)
    have h3 := HI_zc (fun j => (rK p.1 j).adm) c p hξ.rapid (nX y p.1) (zmp y p.1 3 (z p))
    --> h3 : HI (fun x => TH c (zc (nX y p.fst) (zmp y p.fst 3 (z p)) (Kf y p.fst)) p x * ξ x) (∑ i ∈ range (nX y p.fst), zmp y p.fst 3 (z p) i * ell c p ξ (Kf y p.fst i))
    rw [sum_congr rfl fun j hj => by rw [← z1 p j hj]] at h1
    --> h1 : HI … (∑ j ∈ range (ng y p.fst), zmp y p.fst 1 (z p) j * z p j)
    rw [sum_congr rfl fun j hj => by rw [← z2 p j hj]] at h2
    --> h2 : HI … (∑ j ∈ range (xn y - p.fst), zmp y p.fst 2 (z p) j * z p (ng y p.fst + j))
    rw [sum_eq_zero fun j hj => by rw [ho p hp j (mem_range.1 hj), mul_zero]] at h3
    --> h3 : HI (fun x => TH c (zc (nX y p.fst) (zmp y p.fst 3 (z p)) (Kf y p.fst)) p x * ξ x) 0
    have := (h1.add h2).add h3
    --> this : HI (fun x => TH c (zc (ng y p.fst) (zmp y p.fst 1 (z p)) (gf y p.fst)) p x * ξ x + TH c (zc (xn y - p.fst) (zmp y p.fst 2 (z p)) fun j r => Sf y p.fst j r / r) p x * ξ x + TH c (zc (nX y p.fst) (zmp y p.fst 3 (z p)) (Kf y p.fst)) p x * ξ x) (∑ j ∈ range (ng y p.fst), zmp y p.fst 1 (z p) j * z p j + ∑ j ∈ range (xn y - p.fst), zmp y p.fst 2 (z p) j * z p (ng y p.fst + j) + 0)
    rw [add_zero] at this
    --> this : HI (fun x => TH c (zc (ng y p.fst) (zmp y p.fst 1 (z p)) (gf y p.fst)) p x * ξ x + TH c (zc (xn y - p.fst) (zmp y p.fst 2 (z p)) fun j r => Sf y p.fst j r / r) p x * ξ x + TH c (zc (nX y p.fst) (zmp y p.fst 3 (z p)) (Kf y p.fst)) p x * ξ x) (∑ j ∈ range (ng y p.fst), zmp y p.fst 1 (z p) j * z p j + ∑ j ∈ range (xn y - p.fst), zmp y p.fst 2 (z p) j * z p (ng y p.fst + j))
    refine this.ae ?_
    --> ⊢ ∀ᵐ (x : Space), TH c (zc (ng y p.fst) (zmp y p.fst 1 (z p)) (gf y p.fst)) p x * ξ x + TH c (zc (xn y - p.fst) (zmp y p.fst 2 (z p)) fun j r => Sf y p.fst j r / r) p x * ξ x + TH c (zc (nX y p.fst) (zmp y p.fst 3 (z p)) (Kf y p.fst)) p x * ξ x = …
    filter_upwards [ae_rpos c] with x hr
    --> x : Space;  hr : 0 < ‖x - c‖
    simp only [TH, ← add_mul]; congr 2
    --> ⊢ zc (ng y p.fst) (zmp y p.fst 1 (z p)) (gf y p.fst) ‖x - c‖ + zc (xn y - p.fst) (zmp y p.fst 2 (z p)) (fun j r => Sf y p.fst j r / r) ‖x - c‖ + zc (nX y p.fst) (zmp y p.fst 3 (z p)) (Kf y p.fst) ‖x - c‖ = zc (nZ y p.fst) (z p) (cR y p.fst) ‖x - c‖ / ‖x - c‖ + -1 * zc (nZ y p.fst) (z p) (cQ y p.fst) ‖x - c‖ + Uf y ‖x - c‖ * zc (nZ y p.fst) (z p) (cP y p.fst) ‖x - c‖
    generalize ‖x - c‖ = r at hr
    --> r : ℝ;  hr : 0 < r
    --> ⊢ zc (ng y p.fst) (zmp y p.fst 1 (z p)) (gf y p.fst) r + zc (xn y - p.fst) (zmp y p.fst 2 (z p)) (fun j r => Sf y p.fst j r / r) r + zc (nX y p.fst) (zmp y p.fst 3 (z p)) (Kf y p.fst) r = zc (nZ y p.fst) (z p) (cR y p.fst) r / r + -1 * zc (nZ y p.fst) (z p) (cQ y p.fst) r + Uf y r * zc (nZ y p.fst) (z p) (cP y p.fst) r
    have (n : ℕ) (w : ℕ → ℝ) : zc n w (fun j r => Sf y p.1 j r / r) r = zc n w (Sf y p.1) r / r := by simp only [zc, sum_div, mul_div_assoc]
    rw [this, ← zc_zc, ← zc_zc, ← zc_zc]
    --> ⊢ zc (nZ y p.fst) (z p) (fun i => zc (ng y p.fst) (xm y p.fst 1 i) (gf y p.fst)) r + zc (nZ y p.fst) (z p) (fun i => zc (xn y - p.fst) (xm y p.fst 2 i) (Sf y p.fst)) r / r + zc (nZ y p.fst) (z p) (fun i => zc (nX y p.fst) (xm y p.fst 3 i) (Kf y p.fst)) r = …
    have u (F) : zc (nZ y p.1) (z p) F r = ∑ i ∈ range (nZ y p.1), z p i * F i r := rfl
    simp only [u, sum_div, mul_sum, ← sum_add_distrib, cR]
    exact sum_congr rfl fun i _ => by field_simp; /-> i : ℕ;  x✝ : i ∈ range (nZ y p.fst)  ⊢ (long) -/ ring

end Cu
end
end

-- Module Cart
section
noncomputable section
namespace Cu
open QM Finset Real Numerics MeasureTheory
def cartP (i : ℕ) (x : Space) : ℝ := ∑ m ∈ range (mcn i), mcq i m * (x 0 ^ mce i m 0 * x 1 ^ mce i m 1 * x 2 ^ mce i m 2)
theorem RP_succ (l n s : ℕ) (x : Space) : ev (RP (l + 1) n s) x = if l + 1 < n then 0 else if l + 1 = n then
    (2 * l + 1 : ℝ) * (x 0 * ev (RP l l s) x + (2 * s - 1 : ℝ) * (x 1 * ev (RP l l (1 - s)) x)) else
    (l + 1 - n : ℝ)⁻¹ * ((2 * l + 1 : ℝ) * (x 2 * ev (RP l n s) x) - (l + n : ℝ) * ((x 0 ^ 2 + x 1 ^ 2 + x 2 ^ 2) * ev (RP (l - 1) n s) x)) := by
  rw [RP]; /-> ⊢ ev (if l + 1 < n then 0 else if l + 1 = n then (2 * ↑l + 1) • (MvPolynomial.X 0 * RP l l s + (2 * ↑s - 1) • (MvPolynomial.X 1 * RP l l (1 - s))) else (↑l + 1 - ↑n)⁻¹ • ((2 * ↑l + 1) • (MvPolynomial.X 2 * RP l n s) - (↑l + ↑n) • (MvPolynomial.X 0 * (MvPolynomial.X 0 * RP (l - 1) n s) + MvPolynomial.X 1 * (MvPolynomial.X 1 * RP (l - 1) n s) + MvPolynomial.X 2 * (MvPolynomial.X 2 * RP (l - 1) n s)))) x = … -/ split_ifs <;> simp only [ev_add, ev_sub, ev_mul, ev_smul, ev_X, ev_zero] <;> ring
theorem RP_zero (n s : ℕ) (x : Space) : ev (RP 0 n s) x = if n = 0 ∧ s = 0 then 1 else 0 := by
  rw [RP]; /-> ⊢ ev (if n = 0 ∧ s = 0 then 1 else 0) x = if n = 0 ∧ s = 0 then 1 else 0 -/ split_ifs <;> simp only [ev_one, ev_zero]
theorem cart_0_0 (x : Space) : ev (RP 0 0 0) x = cartP 0 x := by
  have h : mcn 0 = 1 := by decide
  have h0 : mcod 0 0 = 1251000 := by decide
  simp only [cartP, mcq, mce, h, sum_range_succ, sum_range_zero, h0]
  --> ⊢ ev (RP 0 0 0) x = 0 + (↑(1251000 / 125) - 10000) / 8 * (x.ofLp 0 ^ (1251000 / 5 ^ 0 % 5) * x.ofLp 1 ^ (1251000 / 5 ^ 1 % 5) * x.ofLp 2 ^ (1251000 / 5 ^ 2 % 5))
  norm_num [RP_succ, RP_zero] <;> ring
theorem cart_1_0 (x : Space) : ev (RP 1 1 1) x = cartP 1 x := …  -- left out, as it's much like another proof
theorem cart_1_1 (x : Space) : ev (RP 1 0 0) x = cartP 2 x := …  -- left out, as it's much like another proof
theorem cart_1_2 (x : Space) : ev (RP 1 1 0) x = cartP 3 x := …  -- left out, as it's much like another proof
theorem cart_2_0 (x : Space) : ev (RP 2 2 1) x = cartP 4 x := …  -- left out, as it's much like another proof
theorem cart_2_1 (x : Space) : ev (RP 2 1 1) x = cartP 5 x := …  -- left out, as it's much like another proof
theorem cart_2_2 (x : Space) : ev (RP 2 0 0) x = cartP 6 x := by
  have h : mcn 6 = 3 := by decide
  have h0 : mcod 6 0 = 1249502 := by decide
  have h1 : mcod 6 1 = 1249510 := by decide
  have h2 : mcod 6 2 = 1251050 := by decide
  simp only [cartP, mcq, mce, h, sum_range_succ, sum_range_zero, h0, h1, h2]
  norm_num [RP_succ, RP_zero] <;> ring

-- Left out here: 18 repetitive declarations (cart_2_3, cart_2_4, cart_3_0, …, cart_4_8).
theorem Y_cart {l k : ℕ} (hl : l < 5) (hk : k < 2 * l + 1) (x : Space) : Y l k x = ysc l k * cartP (l * l + k) x := by
  rw [← ev_YP hk, YP, ev_smul]; beta_reduce; congr 1
  --> ⊢ ev (RP l (k - l + (l - k)) (if l ≤ k then 0 else 1)) x = cartP (l * l + k) x
  interval_cases l <;> interval_cases k
  --> hl : 0 < 5;  hk : 0 < 2 * 0 + 1
  --> ⊢ ev (RP 0 (0 - 0 + (0 - 0)) (if 0 ≤ 0 then 0 else 1)) x = cartP (0 * 0 + 0) x
  exacts [cart_0_0 x, cart_1_0 x, cart_1_1 x, cart_1_2 x, cart_2_0 x, cart_2_1 x, cart_2_2 x, cart_2_3 x, cart_2_4 x, cart_3_0 x, cart_3_1 x, cart_3_2 x, cart_3_3 x, cart_3_4 x, cart_3_5 x, cart_3_6 x, cart_4_0 x, cart_4_1 x, cart_4_2 x, cart_4_3 x, cart_4_4 x, cart_4_5 x, cart_4_6 x, cart_4_7 x, cart_4_8 x]
end Cu
end
end

-- Module Mol1
section
noncomputable section
namespace Cu
open QM Finset Real Numerics MeasureTheory

theorem HI.linl {ι : Type*} {s : Finset ι} {f : ι → Space → ℝ} {g : Space → ℝ} {v : ι → ℝ} (a : ι → ℝ)
    (h : ∀ i ∈ s, HI (fun x => f i x * g x) (v i)) : HI (fun x => (∑ i ∈ s, a i * f i x) * g x) (∑ i ∈ s, a i * v i) :=
  (HI.sum fun i hi => (h i hi).smul (a i)).congr fun x => by simp only [sum_mul, mul_assoc]
theorem HI.linr {ι : Type*} {s : Finset ι} {f : ι → Space → ℝ} {g : Space → ℝ} {v : ι → ℝ} (a : ι → ℝ)
    (h : ∀ i ∈ s, HI (fun x => g x * f i x) (v i)) : HI (fun x => g x * ∑ i ∈ s, a i * f i x) (∑ i ∈ s, a i * v i) :=
  (HI.sum fun i hi => (h i hi).smul (a i)).congr fun x => by simp only [mul_sum, mul_left_comm]
theorem HI.linV {ι : Type*} {s t : Finset ι} {f g : ι → Space → ℝ} {V : Space → ℝ} {v : ι → ι → ℝ} (a b : ι → ℝ)
    (h : ∀ i ∈ s, ∀ j ∈ t, HI (fun x => V x * (f i x * g j x)) (v i j)) :
    HI (fun x => V x * ((∑ i ∈ s, a i * f i x) * ∑ j ∈ t, b j * g j x)) (∑ i ∈ s, a i * ∑ j ∈ t, b j * v i j) :=
  (HI.sum fun i hi => (HI.sum fun j hj => (h i hi j hj).smul (b j)).smul (a i)).congr fun x => by
    --> ⊢ ∑ i ∈ s, a i * ∑ i_1 ∈ t, b i_1 * (V x * (f i x * g i_1 x)) = V x * ((∑ i ∈ s, a i * f i x) * ∑ j ∈ t, b j * g j x)
    rw [sum_mul_sum]; simp only [mul_sum]; /-> ⊢ ∑ x_1 ∈ s, ∑ i ∈ t, a x_1 * (b i * (V x * (f x_1 x * g i x))) = ∑ x_1 ∈ s, ∑ i ∈ t, V x * (a x_1 * f x_1 x * (b i * g i x)) -/ exact sum_congr rfl fun _ _ => sum_congr rfl fun _ _ => by ring

theorem msa_pos (s : ℕ) : 0 < msa s := pz_pos _
def BOK (i : ℕ) : Prop := msl (mbs i) < 5 ∧ mbk i < 2 * msl (mbs i) + 1
def g3 (i m e : ℕ) : Space → ℝ := gto (msa (mbs i)) (pos (msA (mbs i))) fun d => mke i m e d
def XB (i : ℕ) : Space → ℝ := TH (pos (msA (mbs i))) (gr (msl (mbs i)) (msa (mbs i))) ⟨msl (mbs i), mbk i⟩
def LXB (i : ℕ) : Space → ℝ := TH (pos (msA (mbs i))) (Lr (msl (mbs i)) (msa (mbs i))) ⟨msl (mbs i), mbk i⟩
def KXB (i : ℕ) (x : Space) : ℝ := xtau * LXB i x + xkap * XB i x
theorem WL_XB {i : ℕ} (h : BOK i) : WL (XB i) (LXB i) := WL_gr (p := ⟨msl (mbs i), mbk i⟩) h.2 (msa_pos _) _
theorem XB_SG {i : ℕ} (h : BOK i) : XB i = SG (pos (msA (mbs i))) (msa (mbs i)) (msl (mbs i)) (mbk i) :=
  TH_gr (p := ⟨msl (mbs i), mbk i⟩) h.2 _ _
theorem XB_eq {i : ℕ} (h : BOK i) (x : Space) : XB i x = ∑ m ∈ range (mcn (mbi i)), mcc i m * g3 i m 3 x := by
  rw [XB_SG h, SG, Y_cart h.1 h.2, cartP, mul_sum, sum_mul]
  refine sum_congr rfl fun m _ => ?_
  --> m : ℕ;  x✝ : m ∈ range (mcn (mbi i))
  --> ⊢ ysc (msl (mbs i)) (mbk i) * (mcq (msl (mbs i) * msl (mbs i) + mbk i) m * ((x - pos (msA (mbs i))).ofLp 0 ^ mce (msl (mbs i) * msl (mbs i) + mbk i) m 0 * (x - pos (msA (mbs i))).ofLp 1 ^ mce (msl (mbs i) * msl (mbs i) + mbk i) m 1 * (x - pos (msA (mbs i))).ofLp 2 ^ mce (msl (mbs i) * msl (mbs i) + mbk i) m 2)) * rexp (-msa (mbs i) * ‖x - pos (msA (mbs i))‖ ^ 2) = mcc i m * g3 i m 3 x
  simp [g3, gto, mcc, mke, mbi, Fin.prod_univ_three]; ring
theorem KXB_eq {i : ℕ} (h : BOK i) (x : Space) :
    KXB i x = ∑ m ∈ range (mcn (mbi i)), mcc i m * ∑ e ∈ range 4, mkc (mbs i) e * g3 i m e x := by
  have e (l a) : Lr l a = fun r => r ^ l * ((2 * a * (2 * l + 3) - 4 * a ^ 2 * r ^ 2) * exp (-a * r ^ 2)) := by
    funext r; simp only [Lr, gr]; /-> r : ℝ  ⊢ 2 * a * (2 * ↑l + 3) * (r ^ l * rexp (-a * r ^ 2)) + -4 * a ^ 2 * (r ^ (l + 2) * rexp (-a * r ^ 2)) = … -/ ring
  have : KXB i x = (mkc (mbs i) 3 + mkc (mbs i) 0 * ‖x - pos (msA (mbs i))‖ ^ 2) * XB i x := by
    rw [KXB, LXB, e, TH_pow h.2, XB_SG h, SG]; simp [mkc]; ring
  rw [this, XB_eq h, mul_sum, nsq3]
  --> ⊢ ∑ i_1 ∈ range (mcn (mbi i)), (mkc (mbs i) 3 + mkc (mbs i) 0 * ((x - pos (msA (mbs i))).ofLp 0 ^ 2 + (x - pos (msA (mbs i))).ofLp 1 ^ 2 + (x - pos (msA (mbs i))).ofLp 2 ^ 2)) * (mcc i i_1 * g3 i i_1 3 x) = …
  refine sum_congr rfl fun m _ => ?_
  --> m : ℕ;  x✝ : m ∈ range (mcn (mbi i))  ⊢ … * (mcc i m * g3 i m 3 x) = …
  simp [g3, gto, mke, mkc, Fin.prod_univ_three, sum_range_succ]; ring
theorem mov_eq (s t k i j : ℕ) : mov s t k i j = movr s t k i j := by unfold mov movT; /-> ⊢ (if t ≤ s ∧ i ≤ msl s + 2 ∧ j ≤ msl t + 2 then if t ≤ s ∧ i ≤ msl s + 2 ∧ j ≤ msl t + 2 then movr s t k i j else 0 else movr s t k i j) = movr s t k i j -/ split_ifs <;> rfl
theorem mfu_eq (s t A n : ℕ) : mfu s t A n = mfur s t A n := by unfold mfu mfuT; /-> ⊢ (if t ≤ s ∧ n ≤ msl s + msl t then if t ≤ s ∧ n ≤ msl s + msl t then mfur s t A n else 0 else mfur s t A n) = mfur s t A n -/ split_ifs <;> rfl
theorem mwh_eq (s t a b c : ℕ) : mwh s t a b c = mwr s t a b c := by
  unfold mwh; split_ifs with h
  --> h : mht (mhx a b c) = a ∧ mhu (mhx a b c) = b ∧ mhv (mhx a b c) = c ∧ t ≤ s ∧ a + b + c ≤ msl s + msl t
  --> ⊢ mwT s t (mhx a b c) = mwr s t a b c
  · rw [mwT, h.1, h.2.1, h.2.2.1, if_pos h.2.2.2]
  --> h : ¬(mht (mhx a b c) = a ∧ mhu (mhx a b c) = b ∧ mhv (mhx a b c) = c ∧ t ≤ s ∧ a + b + c ≤ msl s + msl t)
  --> ⊢ mwr s t a b c = mwr s t a b c
  · rfl
theorem rapid_g3 (i m e : ℕ) : Rapid (g3 i m e) := rapid_gto (msa_pos _)
theorem HI_o3 (i m e j n f : ℕ) : HI (fun x => g3 i m e x * g3 j n f x) (mo3 i m e j n f) := by
  have := rapid_g3 i m e; have := rapid_g3 j n f
  --> this✝ : Rapid (g3 i m e);  this : Rapid (g3 j n f)
  refine ⟨by fun_prop, ?_⟩
  --> ⊢ ∫ (x : Space), (fun x => g3 i m e x * g3 j n f x) x = mo3 i m e j n f
  simp only [g3]; rw [gto_overlap (add_pos (msa_pos _) (msa_pos _)), mo3, prod_range]
  --> ⊢ ∏ k, qm_overlap (msa (mbs i)) ((pos (msA (mbs i))).ofLp k) (mke i m e ↑k) (msa (mbs j)) ((pos (msA (mbs j))).ofLp k) (mke j n f ↑k) = ∏ i_1, mov (mbs i) (mbs j) (↑i_1) (mke i m e ↑i_1) (mke j n f ↑i_1)
  exact prod_congr rfl fun k _ => by rw [mov_eq]; /-> k : Fin 3;  x✝ : k ∈ univ  ⊢ … = movr (mbs i) (mbs j) (↑k) (mke i m e ↑k) (mke j n f ↑k) -/ rfl
theorem HI_K1 {i j : ℕ} (hi : BOK i) (hj : BOK j) : HI (fun x => KXB i x * XB j x) (mK1 i j) := by
  simp only [KXB_eq hi, XB_eq hj, mK1]
  --> ⊢ HI (fun x => (∑ m ∈ range (mcn (mbi i)), mcc i m * ∑ e ∈ range 4, mkc (mbs i) e * g3 i m e x) * ∑ m ∈ range (mcn (mbi j)), mcc j m * g3 j m 3 x) (∑ m ∈ range (mcn (mbi i)), mcc i m * ∑ e ∈ range 4, mkc (mbs i) e * ∑ n ∈ range (mcn (mbi j)), mcc j n * mo3 i m e j n 3)
  exact HI.linl _ fun m _ => HI.linl _ fun e _ => HI.linr _ fun n _ => HI_o3 ..
theorem HI_K2 {i j : ℕ} (hi : BOK i) (hj : BOK j) : HI (fun x => KXB i x * KXB j x) (mK2 i j) := by
  simp only [KXB_eq hi, KXB_eq hj, mK2]
  --> ⊢ HI (fun x => (∑ m ∈ range (mcn (mbi i)), mcc i m * ∑ e ∈ range 4, mkc (mbs i) e * g3 i m e x) * ∑ m ∈ range (mcn (mbi j)), mcc j m * ∑ e ∈ range 4, mkc (mbs j) e * g3 j m e x) (∑ m ∈ range (mcn (mbi i)), mcc i m * ∑ e ∈ range 4, mkc (mbs i) e * ∑ n ∈ range (mcn (mbi j)), mcc j n * ∑ f ∈ range 4, mkc (mbs j) f * mo3 i m e j n f)
  exact HI.linl _ fun m _ => HI.linl _ fun e _ => HI.linr _ fun n _ => HI.linr _ fun f _ => HI_o3 ..

theorem muq_pos (y g : ℕ) : 0 < muq y g := by have := zb_pos y; have := pz_pos (Ue0 y g); unfold muq; /-> this✝ : 0 < zb y;  this : 0 < pz (Ue0 y g)  ⊢ 0 < 2 * zb y + pz (Ue0 y g) -/ positivity
theorem Uf_sum (y : ℕ) (r : ℝ) : Uf y r = ∑ g ∈ range (nU y), Uc y g * exp (-muq y g * r ^ 2) := by
  rw [Uf, Upf, mul_sum]; refine sum_congr rfl fun g _ => ?_
  --> g : ℕ;  x✝ : g ∈ range (nU y)
  --> ⊢ gr 0 (zb y) r * gr 0 (zb y) r * (Uc y g * gr 0 (pz (Ue0 y g)) r) = Uc y g * rexp (-muq y g * r ^ 2)
  rw [show -muq y g * r ^ 2 = -zb y * r ^ 2 + -zb y * r ^ 2 + -pz (Ue0 y g) * r ^ 2 by rw [muq]; /-> ⊢ -(2 * zb y + pz (Ue0 y g)) * r ^ 2 = -zb y * r ^ 2 + -zb y * r ^ 2 + -pz (Ue0 y g) * r ^ 2 -/ ring]
  --> ⊢ … = Uc y g * rexp (-zb y * r ^ 2 + -zb y * r ^ 2 + -pz (Ue0 y g) * r ^ 2)
  simp only [gr, exp_add]; /-> ⊢ r ^ 0 * rexp (-zb y * r ^ 2) * (r ^ 0 * rexp (-zb y * r ^ 2)) * (Uc y g * (r ^ 0 * rexp (-pz (Ue0 y g) * r ^ 2))) = Uc y g * (rexp (-zb y * r ^ 2) * rexp (-zb y * r ^ 2) * rexp (-pz (Ue0 y g) * r ^ 2)) -/ ring
def Vm (x : Space) : ℝ := ∑ A ∈ range 17, (1 + pz (xs0 (aty A))) * Uf (aty A) ‖x - pos A‖
theorem hg_sum (w : ℝ) (a b c : ℕ) (X : Space) : hermiteGauss w ![a, b, c] X =
    ∑ i ∈ range (a + 1), qm_gauss_coefficient a i (X 0) * ∑ j ∈ range (b + 1), qm_gauss_coefficient b j (X 1) *
      ∑ k ∈ range (c + 1), qm_gauss_coefficient c k (X 2) * ((-2 * w) ^ (i + j + k) * exp (-w * (X 0 ^ 2 + X 1 ^ 2 + X 2 ^ 2))) := by
  rw [hermiteGauss_eq_prod, Fin.prod_univ_three]
  --> ⊢ HermiteGaussian.D (![a, b, c] 0) w (X.ofLp 0) * HermiteGaussian.D (![a, b, c] 1) w (X.ofLp 1) * HermiteGaussian.D (![a, b, c] 2) w (X.ofLp 2) = …
  show HermiteGaussian.D a w (X 0) * HermiteGaussian.D b w (X 1) * HermiteGaussian.D c w (X 2) = _
  --> ⊢ HermiteGaussian.D a w (X.ofLp 0) * HermiteGaussian.D b w (X.ofLp 1) * HermiteGaussian.D c w (X.ofLp 2) = …
  rw [HermiteGaussian.D_eq_sum (lt_add_one a) w (X 0), HermiteGaussian.D_eq_sum (lt_add_one b) w (X 1), HermiteGaussian.D_eq_sum (lt_add_one c) w (X 2), mul_assoc, sum_mul]
  --> ⊢ ∑ i ∈ range (a + 1), qm_gauss_coefficient a i (X.ofLp 0) * ((-2 * w) ^ i * rexp (-w * X.ofLp 0 ^ 2)) * ((∑ n ∈ range (b + 1), qm_gauss_coefficient b n (X.ofLp 1) * ((-2 * w) ^ n * rexp (-w * X.ofLp 1 ^ 2))) * ∑ n ∈ range (c + 1), qm_gauss_coefficient c n (X.ofLp 2) * ((-2 * w) ^ n * rexp (-w * X.ofLp 2 ^ 2))) = …
  refine sum_congr rfl fun i _ => ?_
  --> i : ℕ;  x✝ : i ∈ range (a + 1)  ⊢ (long)
  rw [sum_mul_sum]; simp only [mul_sum]
  --> ⊢ ∑ x ∈ range (b + 1), ∑ i_1 ∈ range (c + 1), … * (qm_gauss_coefficient b x (X.ofLp 1) * ((-2 * w) ^ x * rexp (-w * X.ofLp 1 ^ 2)) * (qm_gauss_coefficient c i_1 (X.ofLp 2) * ((-2 * w) ^ i_1 * rexp (-w * X.ofLp 2 ^ 2)))) = ∑ x ∈ range (b + 1), ∑ i_1 ∈ range (c + 1), qm_gauss_coefficient a i (X.ofLp 0) * (qm_gauss_coefficient b x (X.ofLp 1) * (qm_gauss_coefficient c i_1 (X.ofLp 2) * ((-2 * w) ^ (i + x + i_1) * …)))
  refine sum_congr rfl fun j _ => sum_congr rfl fun k _ => ?_
  --> j : ℕ;  x✝¹ : j ∈ range (b + 1);  k : ℕ;  x✝ : k ∈ range (c + 1)
  --> ⊢ … * (qm_gauss_coefficient b j (X.ofLp 1) * ((-2 * w) ^ j * rexp (-w * X.ofLp 1 ^ 2)) * (qm_gauss_coefficient c k (X.ofLp 2) * ((-2 * w) ^ k * rexp (-w * X.ofLp 2 ^ 2)))) = qm_gauss_coefficient a i (X.ofLp 0) * (qm_gauss_coefficient b j (X.ofLp 1) * (qm_gauss_coefficient c k (X.ofLp 2) * ((-2 * w) ^ (i + j + k) * …)))
  simp only [mul_add, exp_add, pow_add]; /-> ⊢ … = qm_gauss_coefficient a i (X.ofLp 0) * (qm_gauss_coefficient b j (X.ofLp 1) * (qm_gauss_coefficient c k (X.ofLp 2) * ((-2 * w) ^ i * (-2 * w) ^ j * (-2 * w) ^ k * (rexp (-w * X.ofLp 0 ^ 2) * rexp (-w * X.ofLp 1 ^ 2) * rexp (-w * X.ofLp 2 ^ 2))))) -/ ring
theorem HI_wh (s t a b c : ℕ) : HI (fun x => Vm x * hermiteGauss (msa s + msa t) ![a, b, c]
    (productCentre (msa s) (pos (msA s)) (msa t) (pos (msA t)) - x)) (mwh s t a b c) := by
  have hp := add_pos (msa_pos s) (msa_pos t)
  --> hp : 0 < msa s + msa t
  have hP (A : ℕ) (k : Fin 3) : (productCentre (msa s) (pos (msA s)) (msa t) (pos (msA t)) - pos A) k = mpc s t A k := rfl
  generalize productCentre (msa s) (pos (msA s)) (msa t) (pos (msA t)) = P at hP
  --> P : Space;  hP : ∀ (A : ℕ) (k : Fin 3), (P - pos A).ofLp k = mpc s t A ↑k
  --> ⊢ HI (fun x => Vm x * hermiteGauss (msa s + msa t) ![a, b, c] (P - x)) (mwh s t a b c)
  rw [mwh_eq, mwr]; simp only [Vm, Uf_sum]
  --> ⊢ HI (fun x => (∑ x_1 ∈ range 17, (1 + pz (xs0 (aty x_1))) * ∑ g ∈ range (nU (aty x_1)), Uc (aty x_1) g * rexp (-muq (aty x_1) g * ‖x - pos x_1‖ ^ 2)) * …) (∑ A ∈ range 17, (1 + pz (xs0 (aty A))) * mwa s t A a b c)
  refine HI.linl _ fun A _ => ?_
  --> A : ℕ;  x✝ : A ∈ range 17
  --> ⊢ HI (fun x => (∑ g ∈ range (nU (aty A)), Uc (aty A) g * rexp (-muq (aty A) g * ‖x - pos A‖ ^ 2)) * …) (mwa s t A a b c)
  have hr : Rapid fun x => hermiteGauss (msa s + msa t) ![a, b, c] (P - x) := HermiteGaussian.rapid hp
  have := HI.linl (s := range (nU (aty A))) (f := fun g x => exp (-muq (aty A) g * ‖x - pos A‖ ^ 2))
    (g := fun x => hermiteGauss (msa s + msa t) ![a, b, c] (P - x)) (Uc (aty A)) fun g _ =>
    ⟨by have := muq_pos (aty A) g; fun_prop (disch := positivity), hermiteGauss_gaussian hp (muq_pos _ _).le⟩
  --> this : HI (fun x => (∑ i ∈ range (nU (aty A)), Uc (aty A) i * rexp (-muq (aty A) i * ‖x - pos A‖ ^ 2)) * hermiteGauss (msa s + msa t) ![a, b, c] (P - x)) (∑ i ∈ range (nU (aty A)), Uc (aty A) i * (√(π / (msa s + msa t + muq (aty A) i)) ^ 3 * hermiteGauss ((msa s + msa t) * muq (aty A) i / (msa s + msa t + muq (aty A) i)) ![a, b, c] (P - pos A)))
  refine ⟨this.1, this.2.trans ?_⟩
  --> ⊢ ∑ i ∈ range (nU (aty A)), Uc (aty A) i * (√(π / (msa s + msa t + muq (aty A) i)) ^ 3 * hermiteGauss ((msa s + msa t) * muq (aty A) i / (msa s + msa t + muq (aty A) i)) ![a, b, c] (P - pos A)) = mwa s t A a b c
  simp only [hg_sum, hP, mwa, mfu_eq, mfur, mfg, mul_sum]
  rw [sum_comm]; refine sum_congr rfl fun i _ => ?_
  --> i : ℕ;  x✝ : i ∈ range (a + 1)  ⊢ (long)
  rw [sum_comm]; refine sum_congr rfl fun j _ => ?_
  --> j : ℕ;  x✝ : j ∈ range (b + 1)  ⊢ (long)
  rw [sum_comm]; refine sum_congr rfl fun k _ => sum_congr rfl fun g _ => ?_
  --> k : ℕ;  x✝¹ : k ∈ range (c + 1);  g : ℕ;  x✝ : g ∈ range (nU (aty A))  ⊢ (long)
  simp only [Fin.val_zero, Fin.val_one, Fin.val_two]; push_cast; ring
theorem rapid_Ufc (y : ℕ) (c : Space) : Rapid fun x : Space => Uf y ‖x - c‖ := by
  have (g : ℕ) : Rapid fun x : Space => exp (-muq y g * ‖x - c‖ ^ 2) := by have := muq_pos y g; /-> this : 0 < muq y g -/ fun_prop (disch := positivity)
  simp only [Uf_sum]; /-> ⊢ Rapid fun x => ∑ g ∈ range (nU y), Uc y g * rexp (-muq y g * ‖x - c‖ ^ 2) -/ exact rapid_lin _ this _
theorem rapid_Vm : Rapid Vm := rapid_lin _ (fun A => rapid_Ufc (aty A) (pos A)) _
theorem HI_u3 (i m j n : ℕ) : HI (fun x => Vm x * (g3 i m 3 x * g3 j n 3 x)) (mu3 i m j n) := by
  have := rapid_g3 i m 3; have := rapid_g3 j n 3; have := rapid_Vm
  --> this✝¹ : Rapid (g3 i m 3);  this✝ : Rapid (g3 j n 3);  this : Rapid Vm
  refine ⟨by fun_prop, ?_⟩
  --> ⊢ ∫ (x : Space), (fun x => Vm x * (g3 i m 3 x * g3 j n 3 x)) x = mu3 i m j n
  simp only [g3]; rw [gto_potential (add_pos (msa_pos _) (msa_pos _)) (by fun_prop)]
  --> ⊢ (hermiteSum (msa (mbs i)) (pos (msA (mbs i))) (fun d => mke i m 3 ↑d) (msa (mbs j)) (pos (msA (mbs j))) (fun d => mke j n 3 ↑d) fun t => ∫ (x : Space), Vm x * hermiteGauss (msa (mbs i) + msa (mbs j)) t (productCentre (msa (mbs i)) (pos (msA (mbs i))) (msa (mbs j)) (pos (msA (mbs j))) - x)) = mu3 i m j n
  simp only [hermiteSum, (HI_wh _ _ _ _ _).2]; rfl
theorem HI_UU {i j : ℕ} (hi : BOK i) (hj : BOK j) : HI (fun x => Vm x * (XB i x * XB j x)) (mUU i j) := by
  simp only [XB_eq hi, XB_eq hj, mUU]
  --> ⊢ HI (fun x => Vm x * ((∑ m ∈ range (mcn (mbi i)), mcc i m * g3 i m 3 x) * ∑ m ∈ range (mcn (mbi j)), mcc j m * g3 j m 3 x)) (∑ m ∈ range (mcn (mbi i)), mcc i m * ∑ n ∈ range (mcn (mbi j)), mcc j n * mu3 i m j n)
  exact HI.linV _ _ fun m _ n _ => HI_u3 ..
end Cu
end
end

-- Module Mol
def Mol.Facts : Prop :=
  (∀ «i» : ℕ, «i» < (Numerics.«mpar» (1 : ℕ)) → (((Numerics.«msl» (Numerics.«mbs» «i»)) < (5 : ℕ)) ∧ ((Numerics.«mbk» «i») < (((2 : ℕ) * (Numerics.«msl» (Numerics.«mbs» «i»))) + (1 : ℕ))))) ∧
  (∀ «i» : ℕ, «i» < (Numerics.«mpar» (1 : ℕ)) → (∀ «j» : ℕ, «j» < («i» + (1 : ℕ)) → … (the rest restates the numerics in Lean)
section
noncomputable section
namespace Cu
open QM Finset Real Numerics MeasureTheory

theorem mdr_eq (A B l : ℕ) : ∀ n s a b c, mdr A B l n s a b c = dr A B l n s a b c := by
  induction l using Nat.strong_induction_on with | _ l ih => ?_
  --> ih : ∀ m < l, ∀ (n s a b c : ℕ), mdr A B m n s a b c = dr A B m n s a b c
  intro n s a b c
  --> n s a b c : ℕ
  rw [mdr, dr]
  by_cases h : l = 0
  --> h : l = 0  ⊢ (long)
  · simp [h]
  --> h : ¬l = 0  ⊢ (long)
  · simp only [ih (l - 1) (by omega), ih (l - 2) (by omega)]
theorem mtn_eq (A B l k m j n : ℕ) : ∀ a b c, mtn A B l k m j n a b c = tn A B l k m j n a b c := by
  have e (l k a b c) : mdy A B l k a b c = dy A B l k a b c := by simp only [mdy, mdr_eq, dy, ite_self]
  induction n with
  --> ⊢ ∀ (a b c : ℕ), mtn A B l k m j 0 a b c = tn A B l k m j 0 a b c
  | zero => intro a b c; rw [mtn, tn]; /-> a b c : ℕ  ⊢ (if 0 = 0 then mdy A B l k a b c * mdy A B m j a b c else (mtn A B l k m j (0 - 1) (a + 1) b c + mtn A B l k m j (0 - 1) a (b + 1) c + mtn A B l k m j (0 - 1) a b (c + 1)) / ↑0) = if 0 = 0 then dy A B l k a b c * dy A B m j a b c else (tn A B l k m j (0 - 1) (a + 1) b c + tn A B l k m j (0 - 1) a (b + 1) c + tn A B l k m j (0 - 1) a b (c + 1)) / ↑0 -/ simp [e]
  --> ih : ∀ (a b c : ℕ), mtn A B l k m j n a b c = tn A B l k m j n a b c
  --> ⊢ ∀ (a b c : ℕ), mtn A B l k m j (n + 1) a b c = tn A B l k m j (n + 1) a b c
  | succ n ih => intro a b c; rw [mtn, tn]; /-> a b c : ℕ  ⊢ (if n + 1 = 0 then mdy A B l k a b c * mdy A B m j a b c else (mtn A B l k m j (n + 1 - 1) (a + 1) b c + mtn A B l k m j (n + 1 - 1) a (b + 1) c + mtn A B l k m j (n + 1 - 1) a b (c + 1)) / ↑(n + 1)) = if n + 1 = 0 then dy A B l k a b c * dy A B m j a b c else (tn A B l k m j (n + 1 - 1) (a + 1) b c + tn A B l k m j (n + 1 - 1) a (b + 1) c + tn A B l k m j (n + 1 - 1) a b (c + 1)) / ↑(n + 1) -/ simp [ih]

def Gv (A : ℕ) (p : Ch) (i j : ℕ) : ℝ := ell (pos A) p (XB i) (hfn (aty A) p.1 j)
def Fm (i i' : ℕ) : ℝ := ∑ A ∈ range 17, ∑ p ∈ CH 22, ∑ j ∈ range (nP (aty A) p.1 + ng (aty A) p.1),
  ∑ j' ∈ range (nP (aty A) p.1 + ng (aty A) p.1), Gv A p i j * xFF (aty A) p.1 j j' * Gv A p i' j'
theorem Fm_comm (i j : ℕ) : Fm i j = Fm j i := by
  refine sum_congr rfl fun A _ => sum_congr rfl fun p _ => ?_
  --> A : ℕ;  x✝¹ : A ∈ range 17;  p : Ch;  x✝ : p ∈ CH 22
  --> ⊢ ∑ j_1 ∈ range (nP (aty A) p.fst + ng (aty A) p.fst), ∑ j' ∈ range (nP (aty A) p.fst + ng (aty A) p.fst), Gv A p i j_1 * xFF (aty A) p.fst j_1 j' * Gv A p j j' = ∑ j_1 ∈ range (nP (aty A) p.fst + ng (aty A) p.fst), ∑ j' ∈ range (nP (aty A) p.fst + ng (aty A) p.fst), Gv A p j j_1 * xFF (aty A) p.fst j_1 j' * Gv A p i j'
  rw [sum_comm]; refine sum_congr rfl fun a _ => sum_congr rfl fun b _ => ?_
  --> a : ℕ;  x✝¹ : a ∈ range (nP (aty A) p.fst + ng (aty A) p.fst);  b : ℕ
  --> x✝ : b ∈ range (nP (aty A) p.fst + ng (aty A) p.fst)
  --> ⊢ Gv A p i b * xFF (aty A) p.fst b a * Gv A p j a = Gv A p j a * xFF (aty A) p.fst a b * Gv A p i b
  simp only [xFF]; rw [max_comm b a, min_comm b a]; /-> ⊢ Gv A p i b * xd (xo (aty A) p.fst 5 + max a b * (max a b + 1) / 2 + min a b) * Gv A p j a = Gv A p j a * xd (xo (aty A) p.fst 5 + max a b * (max a b + 1) / 2 + min a b) * Gv A p i b -/ ring

theorem Gv_eq (hF : Mol.Facts) {i w k j : ℕ} (hi : i < mpar 1) (hk : k < 2 * mwL w + 1) (hj : j < mnh w) :
    Gv (mwA w) ⟨mwL w, k⟩ i j = ∑ n ∈ range (msl (mbs i) + 1), mRF (mbu i + n) w j * mTN (mbv i + n) w k := by
  have ok : BOK i := hF.1 i hi
  have hX := (WL_XB ok).trial.rapid
  --> hX : Rapid (XB i)
  have e {a : ℝ} (ha : 0 < a) : ell (pos (mwA w)) ⟨mwL w, k⟩ (XB i) (gr (mwL w) a) =
      ∑ n ∈ range (msl (mbs i) + 1), mro (mbu i + n) w a * mTN (mbv i + n) w k := by
    rw [ell, TH_gr (p := ⟨mwL w, k⟩) hk, XB_SG ok, SG_SG (add_pos ha (msa_pos _)) hk ok.2 (by have := ok.1; /-> this : msl (mbs i) < 5  ⊢ msl (mbs i) ≤ 6 -/ omega)]
    --> ⊢ ∑ n ∈ range (msl (mbs i) + 1), ovr a (msa (mbs i)) (mwL w) (msl (mbs i)) (dsq (mwA w) (msA (mbs i))) n * tn (mwA w) (msA (mbs i)) (mwL w) k (msl (mbs i)) (mbk i) n 0 0 0 = …
    refine sum_congr rfl fun n hn => ?_
    --> n : ℕ;  hn : n ∈ range (msl (mbs i) + 1)
    --> ⊢ ovr a (msa (mbs i)) (mwL w) (msl (mbs i)) (dsq (mwA w) (msA (mbs i))) n * tn (mwA w) (msA (mbs i)) (mwL w) k (msl (mbs i)) (mbk i) n 0 0 0 = mro (mbu i + n) w a * mTN (mbv i + n) w k
    obtain ⟨h1, h2, h3, h4, h5, h6⟩ := hF.2.2.1 i hi n (mem_range.1 hn)
    --> h1 : mus (mbu i + n) = mbs i;  h2 : mun (mbu i + n) = n;  h3 : mvA (mbv i + n) = msA (mbs i)
    --> h4 : mvl (mbv i + n) = msl (mbs i);  h5 : mvk (mbv i + n) = mbk i;  h6 : mvn (mbv i + n) = n
    rw [mro, mTN, if_pos hk, mtn_eq, h1, h2, h3, h4, h5, h6]
  have e2 (N : ℕ) (c a : ℕ → ℝ) (ha : ∀ g, 0 < a g) : ell (pos (mwA w)) ⟨mwL w, k⟩ (XB i) (fun r => ∑ g ∈ range N, c g * gr (mwL w) (a g) r) =
      ∑ n ∈ range (msl (mbs i) + 1), (∑ g ∈ range N, c g * mro (mbu i + n) w (a g)) * mTN (mbv i + n) w k := by
    rw [ell_lin _ (fun g => rapid_gr (ha g) _) _ _ _ hX]
    --> ⊢ ∑ i_1 ∈ range N, c i_1 * ell (pos (mwA w)) ⟨mwL w, k⟩ (XB i) (gr (mwL w) (a i_1)) = …
    simp only [e (ha _), mul_sum, sum_mul, mul_assoc]; /-> ⊢ ∑ x ∈ range N, ∑ i_1 ∈ range (msl (mbs i) + 1), c x * (mro (mbu i + i_1) w (a x) * mTN (mbv i + i_1) w k) = ∑ x ∈ range (msl (mbs i) + 1), ∑ x_1 ∈ range N, c x_1 * (mro (mbu i + x) w (a x_1) * mTN (mbv i + x) w k) -/ exact sum_comm
  simp only [Gv, hfn, mRF, if_pos hj]
  split_ifs
  --> h✝ : j < nP (aty (mwA w)) (mwL w)
  --> ⊢ (ell (pos (mwA w)) ⟨mwL w, k⟩ (XB i) fun r => Uf (aty (mwA w)) r * gr (mwL w) (pz (Pe0 (aty (mwA w)) (mwL w) j)) r) = ∑ x ∈ range (msl (mbs i) + 1), (∑ i_1 ∈ range (nU (aty (mwA w))), Uc (aty (mwA w)) i_1 * mro (mbu i + x) w (muq (aty (mwA w)) i_1 + pz (Pe0 (aty (mwA w)) (mwL w) j))) * mTN (mbv i + x) w k
  · rw [← e2 _ _ _ fun g => add_pos (muq_pos _ g) (pz_pos _)]
    --> ⊢ … = ell (pos (mwA w)) ⟨mwL w, k⟩ (XB i) fun r => ∑ g ∈ range (nU (aty (mwA w))), Uc (aty (mwA w)) g * gr (mwL w) (muq (aty (mwA w)) g + pz (Pe0 (aty (mwA w)) (mwL w) j)) r
    congr 1; funext r; rw [Uf_sum, sum_mul]; refine sum_congr rfl fun g _ => ?_
    --> r : ℝ;  g : ℕ;  x✝ : g ∈ range (nU (aty (mwA w)))
    --> ⊢ Uc (aty (mwA w)) g * rexp (-muq (aty (mwA w)) g * r ^ 2) * … = …
    simp only [gr, neg_add, add_mul, exp_add]; /-> ⊢ … * (r ^ mwL w * rexp (-pz (Pe0 (aty (mwA w)) (mwL w) j) * r ^ 2)) = Uc (aty (mwA w)) g * (r ^ mwL w * (rexp (-muq (aty (mwA w)) g * r ^ 2) * rexp (-pz (Pe0 (aty (mwA w)) (mwL w) j) * r ^ 2))) -/ ring
  --> h✝ : ¬j < nP (aty (mwA w)) (mwL w)
  --> ⊢ ell (pos (mwA w)) ⟨mwL w, k⟩ (XB i) (gf (aty (mwA w)) (mwL w) (j - nP (aty (mwA w)) (mwL w))) = ∑ x ∈ range (msl (mbs i) + 1), (∑ i_1 ∈ range (ng (aty (mwA w)) (mwL w)), gcf (aty (mwA w)) (mwL w) (j - nP (aty (mwA w)) (mwL w)) i_1 * mRO (mbu i + x) w i_1) * mTN (mbv i + x) w k
  · refine (e2 _ _ _ fun g => pz_pos _).trans (sum_congr rfl fun n _ => ?_)
    --> n : ℕ;  x✝ : n ∈ range (msl (mbs i) + 1)
    --> ⊢ (∑ g ∈ range (ng (aty (mwA w)) (mwL w)), gcf (aty (mwA w)) (mwL w) (j - nP (aty (mwA w)) (mwL w)) g * mro (mbu i + n) w (pz (ge0 (aty (mwA w)) (mwL w) g))) * mTN (mbv i + n) w k = (∑ i_1 ∈ range (ng (aty (mwA w)) (mwL w)), … * mRO (mbu i + n) w i_1) * mTN (mbv i + n) w k
    congr 1; /-> ⊢ ∑ g ∈ range (ng (aty (mwA w)) (mwL w)), … = ∑ i_1 ∈ range (ng (aty (mwA w)) (mwL w)), … -/ exact sum_congr rfl fun g hg => by rw [mRO, if_pos (mem_range.1 hg)]

theorem fac_aux (K J N M : Finset ℕ) (F R R' T T' : ℕ → ℕ → ℝ) :
    ∑ k ∈ K, ∑ j ∈ J, ∑ j' ∈ J, (∑ n ∈ N, R n j * T n k) * F j j' * ∑ m ∈ M, R' m j' * T' m k =
    ∑ n ∈ N, ∑ m ∈ M, (∑ j' ∈ J, (∑ j ∈ J, R n j * F j j') * R' m j') * ∑ k ∈ K, T n k * T' m k := by
  simp only [sum_mul _ (fun n => R n _ * T n _), sum_mul N, mul_sum M, sum_comm (s := J) (t := N), sum_comm (s := J) (t := M),
    sum_comm (s := K) (t := N), sum_comm (s := K) (t := M), sum_comm (s := M) (t := N)]
  --> ⊢ ∑ x ∈ N, ∑ y ∈ M, ∑ x_1 ∈ K, ∑ x_2 ∈ J, ∑ x_3 ∈ J, R x x_2 * T x x_1 * F x_2 x_3 * (R' y x_3 * T' y x_1) = …
  refine sum_congr rfl fun n _ => sum_congr rfl fun m _ => ?_
  --> n : ℕ;  x✝¹ : n ∈ N;  m : ℕ;  x✝ : m ∈ M
  --> ⊢ ∑ x ∈ K, ∑ x_1 ∈ J, ∑ x_2 ∈ J, R n x_1 * T n x * F x_1 x_2 * (R' m x_2 * T' m x) = …
  rw [mul_sum]; refine sum_congr rfl fun k _ => ?_
  --> k : ℕ;  x✝ : k ∈ K
  --> ⊢ ∑ x ∈ J, ∑ x_1 ∈ J, R n x * T n k * F x x_1 * (R' m x_1 * T' m k) = … * (T n k * T' m k)
  simp only [sum_mul]; rw [sum_comm]; /-> ⊢ ∑ y ∈ J, ∑ x ∈ J, R n x * T n k * F x y * (R' m y * T' m k) = ∑ x ∈ J, ∑ i ∈ J, R n i * F i x * R' m x * (T n k * T' m k) -/ exact sum_congr rfl fun _ _ => sum_congr rfl fun _ _ => by ring

theorem Fm_eq (hF : Mol.Facts) {i j : ℕ} (hi : i < mpar 1) (hji : j ≤ i) : Fm i j = mFF i j := by
  have hj : j < mpar 1 := by omega
  have : mFF i j = ∑ A ∈ range 17, ∑ l ∈ range (mwn A), ∑ n ∈ range (msl (mbs i) + 1), ∑ m ∈ range (msl (mbs j) + 1),
      mRR (mbu i + n) (mbu j + m) (mwo A + l) * mTT (mbv i + n) (mbv j + m) (mwo A + l) := by
    simp only [mFF, mFw]
    --> ⊢ ∑ n ∈ range (msl (mbs i) + 1), ∑ m ∈ range (msl (mbs j) + 1), ∑ A ∈ range 17, ∑ l ∈ range (mwn A), … = ∑ A ∈ range 17, ∑ l ∈ range (mwn A), ∑ n ∈ range (msl (mbs i) + 1), ∑ m ∈ range (msl (mbs j) + 1), mRR (mbu i + n) (mbu j + m) (mwo A + l) * mTT (mbv i + n) (mbv j + m) (mwo A + l)
    rw [← sum_product', sum_comm]; refine sum_congr rfl fun A _ => ?_
    --> A : ℕ;  x✝ : A ∈ range 17
    --> ⊢ ∑ x ∈ range (msl (mbs i) + 1) ×ˢ range (msl (mbs j) + 1), ∑ l ∈ range (mwn A), mRR (mbu i + x.1) (mbu j + x.2) (mwo A + l) * mTT (mbv i + x.1) (mbv j + x.2) (mwo A + l) = …
    rw [sum_comm]; /-> ⊢ ∑ y ∈ range (mwn A), ∑ x ∈ …, mRR (mbu i + x.1) (mbu j + x.2) (mwo A + y) * mTT (mbv i + x.1) (mbv j + x.2) (mwo A + y) = … -/ exact sum_congr rfl fun l _ => by rw [sum_product]
  rw [this, Fm]; refine sum_congr rfl fun A hA => ?_
  --> A : ℕ;  hA : A ∈ range 17
  --> ⊢ ∑ p ∈ CH 22, ∑ j_1 ∈ range (nP (aty A) p.fst + ng (aty A) p.fst), ∑ j' ∈ range (nP (aty A) p.fst + ng (aty A) p.fst), Gv A p i j_1 * xFF (aty A) p.fst j_1 j' * Gv A p j j' = ∑ l ∈ range (mwn A), ∑ n ∈ range (msl (mbs i) + 1), ∑ m ∈ range (msl (mbs j) + 1), mRR (mbu i + n) (mbu j + m) (mwo A + l) * mTT (mbv i + n) (mbv j + m) (mwo A + l)
  obtain ⟨h1, h2, h3⟩ := hF.2.2.2.1 A (mem_range.1 hA)
  --> h1 : mwn A ≤ 22;  h2 : ∀ l < mwn A, mwA (mwo A + l) = A ∧ mwL (mwo A + l) = l
  --> h3 : ∀ l < 22, l < mwn A ∨ nP (aty A) l + ng (aty A) l = 0
  rw [sum_CH, ← sum_subset (range_subset_range.2 h1) fun l a b => by
    --> l : ℕ;  a : l ∈ range 22;  b : l ∉ range (mwn A)
    --> ⊢ ∑ k ∈ range (2 * l + 1), ∑ j_1 ∈ range (nP (aty A) ⟨l, k⟩.fst + ng (aty A) ⟨l, k⟩.fst), ∑ j' ∈ range (nP (aty A) ⟨l, k⟩.fst + ng (aty A) ⟨l, k⟩.fst), Gv A ⟨l, k⟩ i j_1 * xFF (aty A) ⟨l, k⟩.fst j_1 j' * Gv A ⟨l, k⟩ j j' = 0
    simp only [(h3 l (mem_range.1 a)).resolve_left (by simpa using b), range_zero, sum_empty, sum_const_zero]]
  --> ⊢ ∑ x ∈ range (mwn A), ∑ k ∈ range (2 * x + 1), ∑ j_1 ∈ range (nP (aty A) ⟨x, k⟩.fst + ng (aty A) ⟨x, k⟩.fst), ∑ j' ∈ range (nP (aty A) ⟨x, k⟩.fst + ng (aty A) ⟨x, k⟩.fst), Gv A ⟨x, k⟩ i j_1 * xFF (aty A) ⟨x, k⟩.fst j_1 j' * Gv A ⟨x, k⟩ j j' = …
  refine sum_congr rfl fun l hl => ?_
  --> l : ℕ;  hl : l ∈ range (mwn A)
  --> ⊢ ∑ k ∈ range (2 * l + 1), ∑ j_1 ∈ range (nP (aty A) ⟨l, k⟩.fst + ng (aty A) ⟨l, k⟩.fst), ∑ j' ∈ range (nP (aty A) ⟨l, k⟩.fst + ng (aty A) ⟨l, k⟩.fst), Gv A ⟨l, k⟩ i j_1 * xFF (aty A) ⟨l, k⟩.fst j_1 j' * Gv A ⟨l, k⟩ j j' = …
  have h := h2 l (mem_range.1 hl)
  --> h : mwA (mwo A + l) = A ∧ mwL (mwo A + l) = l
  generalize mwo A + l = w at h
  --> w : ℕ;  h : mwA w = A ∧ mwL w = l
  --> ⊢ … = ∑ n ∈ range (msl (mbs i) + 1), ∑ m ∈ range (msl (mbs j) + 1), mRR (mbu i + n) (mbu j + m) w * mTT (mbv i + n) (mbv j + m) w
  obtain ⟨rfl, rfl⟩ := h
  --> hA : mwA w ∈ range 17;  h1 : mwn (mwA w) ≤ 22
  --> h2 : ∀ l < mwn (mwA w), mwA (mwo (mwA w) + l) = mwA w ∧ mwL (mwo (mwA w) + l) = l
  --> h3 : ∀ l < 22, l < mwn (mwA w) ∨ nP (aty (mwA w)) l + ng (aty (mwA w)) l = 0
  --> hl : mwL w ∈ range (mwn (mwA w))
  --> ⊢ ∑ k ∈ range (2 * mwL w + 1), ∑ j_1 ∈ range (nP (aty (mwA w)) ⟨mwL w, k⟩.fst + ng (aty (mwA w)) ⟨mwL w, k⟩.fst), ∑ j' ∈ range (nP (aty (mwA w)) ⟨mwL w, k⟩.fst + ng (aty (mwA w)) ⟨mwL w, k⟩.fst), Gv (mwA w) ⟨mwL w, k⟩ i j_1 * xFF (aty (mwA w)) ⟨mwL w, k⟩.fst j_1 j' * Gv (mwA w) ⟨mwL w, k⟩ j j' = …
  refine Eq.trans ?_ ((fac_aux (range (2 * mwL w + 1)) (range (mnh w)) (range (msl (mbs i) + 1)) (range (msl (mbs j) + 1)) (xFF (aty (mwA w)) (mwL w))
    (fun n => mRF (mbu i + n) w) (fun n => mRF (mbu j + n) w) (fun n => mTN (mbv i + n) w) (fun n => mTN (mbv j + n) w)).trans ?_)
  --> ⊢ … = ∑ k ∈ range (2 * mwL w + 1), ∑ j_1 ∈ range (mnh w), ∑ j' ∈ range (mnh w), (∑ n ∈ range (msl (mbs i) + 1), mRF (mbu i + n) w j_1 * mTN (mbv i + n) w k) * xFF (aty (mwA w)) (mwL w) j_1 j' * ∑ m ∈ range (msl (mbs j) + 1), mRF (mbu j + m) w j' * mTN (mbv j + m) w k
  · refine sum_congr rfl fun k hk => sum_congr rfl fun a ha => sum_congr rfl fun b hb => ?_
    --> k : ℕ;  hk : k ∈ range (2 * mwL w + 1);  a : ℕ;  ha : a ∈ range (mnh w);  b : ℕ
    --> hb : b ∈ range (mnh w)
    --> ⊢ Gv (mwA w) ⟨mwL w, k⟩ i a * xFF (aty (mwA w)) ⟨mwL w, k⟩.fst a b * Gv (mwA w) ⟨mwL w, k⟩ j b = (∑ n ∈ range (msl (mbs i) + 1), mRF (mbu i + n) w a * mTN (mbv i + n) w k) * xFF (aty (mwA w)) (mwL w) a b * ∑ m ∈ range (msl (mbs j) + 1), mRF (mbu j + m) w b * mTN (mbv j + m) w k
    rw [Gv_eq hF hi (mem_range.1 hk) (mem_range.1 ha), Gv_eq hF hj (mem_range.1 hk) (mem_range.1 hb)]
  --> ⊢ ∑ n ∈ range (msl (mbs i) + 1), ∑ m ∈ range (msl (mbs j) + 1), (∑ j' ∈ range (mnh w), (∑ j ∈ range (mnh w), mRF (mbu i + n) w j * xFF (aty (mwA w)) (mwL w) j j') * mRF (mbu j + m) w j') * ∑ k ∈ range (2 * mwL w + 1), mTN (mbv i + n) w k * mTN (mbv j + m) w k = …
  · refine sum_congr rfl fun n hn => sum_congr rfl fun m hm => ?_
    --> n : ℕ;  hn : n ∈ range (msl (mbs i) + 1);  m : ℕ;  hm : m ∈ range (msl (mbs j) + 1)
    --> ⊢ (∑ j' ∈ range (mnh w), (∑ j ∈ range (mnh w), mRF (mbu i + n) w j * xFF (aty (mwA w)) (mwL w) j j') * mRF (mbu j + m) w j') * ∑ k ∈ range (2 * mwL w + 1), mTN (mbv i + n) w k * mTN (mbv j + m) w k = mRR (mbu i + n) (mbu j + m) w * mTT (mbv i + n) (mbv j + m) w
    rw [mRR, mTT, (hF.2.2.1 i hi n (mem_range.1 hn)).1, (hF.2.2.1 j hj m (mem_range.1 hm)).1, if_pos (hF.2.1 i hi j (by omega))]
    --> ⊢ … = (∑ j_1 ∈ range (mnh w), mRG (mbu i + n) w j_1 * mRF (mbu j + m) w j_1) * ∑ k ∈ range (2 * mwL w + 1), mTN (mbv i + n) w k * mTN (mbv j + m) w k
    congr 1; /-> ⊢ ∑ j' ∈ range (mnh w), … = ∑ j_1 ∈ range (mnh w), … -/ exact sum_congr rfl fun a ha => by rw [mRG, if_pos (mem_range.1 ha)]

theorem mMS_eq (hF : Mol.Facts) {i j : ℕ} (hi : i < mpar 1) (hj : j < mpar 1) :
    HI (fun x => KXB i x * XB j x) (mMS i j 0) ∧ HI (fun x => KXB i x * KXB j x) (mMS i j 1) ∧ mMS i j 2 = mUU i j + Fm i j := by
  have a : BOK i := hF.1 i hi
  have b : BOK j := hF.1 j hj
  by_cases h : j ≤ i
  --> h : j ≤ i
  · simpa [mMS, mMT, h] using And.intro (HI_K1 a b) (And.intro (HI_K2 a b) (Fm_eq hF hi h).symm)
  --> h : ¬j ≤ i
  · have h' : i ≤ j := by omega
    have k {i j} (a : BOK i) (b : BOK j) : mK1 i j = xtau * DI (XB i) (XB j) + xkap * ∫ x, XB i x * XB j x := by
      have := (WL_XB a).rapid; have := (WL_XB a).trial; have := (WL_XB b).trial
      --> this✝¹ : Rapid (LXB i);  this✝ : Trial (XB i);  this : Trial (XB j)
      rw [← (HI_K1 a b).2, (WL_XB a).eq _ (WL_XB b).trial]
      --> ⊢ ∫ (x : Space), (fun x => KXB i x * XB j x) x = (xtau * ∫ (x : Space), LXB i x * XB j x) + …
      exact ((((HI.of (f := fun x => LXB i x * XB j x) (by fun_prop)).smul _).add ((HI.of (f := fun x => XB i x * XB j x) (by fun_prop)).smul _)).congr
        fun x => by simp only [KXB]; ring).2
    have e1 : mK1 j i = mK1 i j := by rw [k a b, k b a]; /-> ⊢ xtau * DI (XB j) (XB i) + xkap * ∫ (x : Space), XB j x * XB i x = xtau * DI (XB i) (XB j) + xkap * ∫ (x : Space), XB i x * XB j x -/ simp only [DI, mul_comm]
    have e2 : mK2 j i = mK2 i j := by rw [← (HI_K2 a b).2, ← (HI_K2 b a).2]; /-> ⊢ ∫ (x : Space), (fun x => KXB j x * KXB i x) x = ∫ (x : Space), (fun x => KXB i x * KXB j x) x -/ simp only [mul_comm]
    have e3 : mUU j i = mUU i j := by rw [← (HI_UU a b).2, ← (HI_UU b a).2]; /-> ⊢ ∫ (x : Space), (fun x => Vm x * (XB j x * XB i x)) x = ∫ (x : Space), (fun x => Vm x * (XB i x * XB j x)) x -/ simp only [mul_comm]
    simpa [mMS, mMT, h, h', e1, e2, e3] using And.intro (HI_K1 a b) (And.intro (HI_K2 a b) ((Fm_comm _ _).trans (Fm_eq hF hj h')).symm)

theorem psd_sc {n : ℕ} {s : ℕ → ℝ} {M : ℕ → ℕ → ℝ} (h : psd n fun i j => pz (s i) * M i j * pz (s j)) (x : ℕ → ℝ) : 0 ≤ QF (range n) M x :=
  (psd_QF h fun i => x i / pz (s i)).trans_eq (sum_congr rfl fun i _ => sum_congr rfl fun j _ => by
    --> ⊢ (fun i => x i / pz (s i)) i * (fun i j => pz (s i) * M i j * pz (s j)) i j * (fun i => x i / pz (s i)) j = x i * M i j * x j
    have := pz_pos (s i); have := pz_pos (s j); /-> this✝ : 0 < pz (s i);  this : 0 < pz (s j) -/ field_simp)

theorem solvable {n : ℕ} {M : ℕ → ℕ → ℝ} {e : ℝ} (he : 0 < e) (h : ∀ x, 0 ≤ QF (range n) (fun i j => M i j - if i = j then e else 0) x) (b : ℕ → ℝ) :
    ∃ c : ℕ → ℝ, ∀ i < n, ∑ j ∈ range n, c j * M i j = b i := by
  let L := (Matrix.of fun i j : Fin n => M i j).mulVecLin
  let ex (v : Fin n → ℝ) (j : ℕ) : ℝ := if h : j < n then v ⟨j, h⟩ else 0
  have hL (v) (i : Fin n) : ∑ j ∈ range n, ex v j * M i j = L v i := by
    simp [L, ex, sum_range, Matrix.mulVec, dotProduct, mul_comm]
  have : Function.Injective L := (injective_iff_map_eq_zero L).2 fun v hv => by
    --> v : Fin n → ℝ;  hv : L v = 0  ⊢ v = 0
    have h1 := h (ex v)
    --> h1 : 0 ≤ QF (range n) (fun i j => M i j - if i = j then e else 0) (ex v)
    have h2 : QF (range n) M (ex v) = 0 := sum_eq_zero fun i hi => by
      --> i : ℕ;  hi : i ∈ range n  ⊢ ∑ j ∈ range n, ex v i * M i j * ex v j = 0
      have := hL v ⟨i, mem_range.1 hi⟩
      --> this : ∑ j ∈ range n, ex v j * M (↑⟨i, ⋯⟩) j = L v ⟨i, ⋯⟩
      simp only [hv, Pi.zero_apply] at this
      --> this : ∑ x ∈ range n, ex v x * M i x = 0
      simp only [mul_assoc, ← mul_sum, mul_comm (M i _), this, mul_zero]
    rw [QF_sub, QF_diag _ fun _ => e, h2] at h1
    --> h1 : 0 ≤ 0 - ∑ i ∈ range n, e * ex v i ^ 2
    funext i
    --> i : Fin n  ⊢ v i = 0 i
    have := (sum_eq_zero_iff_of_nonneg (s := range n) (f := fun i => e * ex v i ^ 2) fun _ _ => by positivity).1
      (le_antisymm (by linarith) (by positivity)) i (mem_range.2 i.2)
    --> this : e * ex v ↑i ^ 2 = 0
    simpa [ex, he.ne'] using this
  obtain ⟨v, hv⟩ := LinearMap.injective_iff_surjective.1 this fun i => b i
  --> v : Fin n → ℝ;  hv : L v = fun i => b ↑i
  exact ⟨ex v, fun i hi => by rw [hL v ⟨i, hi⟩, hv]⟩

def uo (o : ℕ) (x : Space) : ℝ := ∑ i ∈ range (mpar 1), mdd o i * KXB i x
theorem rapid_uo (hF : Mol.Facts) (o : ℕ) : Rapid (uo o) := by
  have h := WL.lin (s := range (mpar 1)) (fun i hi => WL_XB (hF.1 i (mem_range.1 hi))) (mdd o)
  --> h : WL (fun x => ∑ i ∈ range (mpar 1), mdd o i * XB i x) fun x => ∑ i ∈ range (mpar 1), mdd o i * LXB i x
  have : ∀ f g : Space → ℝ, Rapid f → Rapid g → Rapid fun x => xtau * f x + xkap * g x := fun f g _ _ => by fun_prop
  convert this _ _ h.rapid h.trial.rapid using 2
  --> x✝ : Space
  --> ⊢ uo o x✝ = xtau * ∑ i ∈ range (mpar 1), mdd o i * LXB i x✝ + xkap * ∑ i ∈ range (mpar 1), mdd o i * XB i x✝
  simp only [uo, KXB, mul_sum, ← sum_add_distrib]; /-> ⊢ ∑ i ∈ range (mpar 1), mdd o i * (xtau * LXB i x✝ + xkap * XB i x✝) = ∑ x ∈ range (mpar 1), (xtau * (mdd o x * LXB x x✝) + xkap * (mdd o x * XB x x✝)) -/ exact sum_congr rfl fun _ _ => by ring
theorem uo_sq (hF : Mol.Facts) (o : ℕ) : ∫ x, uo o x ^ 2 = mocc o := by
  simp only [sq]
  --> ⊢ ∫ (x : Space), uo o x * uo o x = mocc o
  exact (HI.linl (mdd o) fun i hi => HI.linr (mdd o) fun j hj => (mMS_eq hF (mem_range.1 hi) (mem_range.1 hj)).2.1).2

theorem rapid_hfn' (y l j : ℕ) : Rapid (hfn y l j) := by
  unfold hfn; split_ifs
  --> h✝ : j < nP y l  ⊢ Rapid fun r => Uf y r * gr l (pz (Pe0 y l j)) r
  · have := rapid_gr (zb_pos y) 0; have := rapid_gr (pz_pos (Pe0 y l j)) l
    --> this✝ : Rapid (gr 0 (zb y));  this : Rapid (gr l (pz (Pe0 y l j)))
    have : Rapid (Upf y) := rapid_lin _ (fun i => rapid_gr (pz_pos _) 0) _
    unfold Uf; /-> ⊢ Rapid fun r => gr 0 (zb y) r * gr 0 (zb y) r * Upf y r * gr l (pz (Pe0 y l j)) r -/ fun_prop
  --> h✝ : ¬j < nP y l  ⊢ Rapid (gf y l (j - nP y l))
  · exact rapid_gf ..

theorem one_body (hF : Mol.Facts) (hX : XiN.Facts) (hB : Box.Facts) (hpw : ∀ y < 3, PWX y) {f : Space → ℝ} (hf : Trial f) (df : Differentiable ℝ f) :
    ∑ A ∈ range 17, (∑ p ∈ CH 22, QF (range (ng (aty A) p.1)) (NN (aty A) p.1) (fun j => ell (pos A) p f (gf (aty A) p.1 j)) +
      ∫ x, Uf (aty A) ‖x - pos A‖ * f x ^ 2) ≤
    xtau * (∫ x, gradSq f x) + xkap * (∫ x, f x ^ 2) + ∑ o ∈ range (mpar 5), (∫ x, uo o x * f x) ^ 2 := by
  obtain ⟨c, hc⟩ := solvable (M := fun i j => mMS i j 0) (e := 1e-30) (n := mpar 1) (by norm_num)
    (by simpa using psd_sc hF.2.2.2.2.2.1) fun i => ∫ x, KXB i x * f x
  --> c : ℕ → ℝ;  hc : ∀ i < mpar 1, ∑ j ∈ range (mpar 1), c j * mMS i j 0 = ∫ (x : Space), KXB i x * f x
  have ok (i) (hi : i ∈ range (mpar 1)) : BOK i := hF.1 i (mem_range.1 hi)
  have W := WL.lin (s := range (mpar 1)) (fun i hi => WL_XB (ok i hi)) c
  --> W : WL (fun x => ∑ i ∈ range (mpar 1), c i * XB i x) fun x => ∑ i ∈ range (mpar 1), c i * LXB i x
  obtain ⟨χ, hχ⟩ : ∃ χ : Space → ℝ, χ = fun x => ∑ i ∈ range (mpar 1), c i * XB i x := ⟨_, rfl⟩
  obtain ⟨L, hL⟩ : ∃ χ : Space → ℝ, χ = fun x => ∑ i ∈ range (mpar 1), c i * LXB i x := ⟨_, rfl⟩
  rw [← hχ, ← hL] at W
  --> W : WL χ L
  have tχ := W.trial; have rL := W.rapid
  --> tχ : Trial χ;  rL : Rapid L
  obtain ⟨ξ, hξ⟩ : ∃ ξ : Space → ℝ, ξ = fun x => f x - χ x := ⟨_, rfl⟩
  have tξ : Trial ξ := by rw [hξ]; /-> ⊢ Trial fun x => f x - χ x -/ fun_prop
  have dξ : Differentiable ℝ ξ := by rw [hξ]; /-> ⊢ Differentiable ℝ fun x => f x - χ x -/ exact df.sub W.diff
  have kf (i) (hi : i ∈ range (mpar 1)) : HI (fun x => KXB i x * f x) (∑ j ∈ range (mpar 1), c j * mMS i j 0) := by
    have := (WL_XB (ok i hi)).rapid; have := (WL_XB (ok i hi)).trial
    --> this✝ : Rapid (LXB i);  this : Trial (XB i)
    exact ⟨by unfold KXB; fun_prop, (hc i (mem_range.1 hi)).symm⟩
  have kχ (i) (hi : i ∈ range (mpar 1)) : HI (fun x => KXB i x * χ x) (∑ j ∈ range (mpar 1), c j * mMS i j 0) := by
    rw [hχ]; /-> ⊢ HI (fun x => KXB i x * (fun x => ∑ i ∈ range (mpar 1), c i * XB i x) x) … -/ exact HI.linr c fun j hj => (mMS_eq hF (mem_range.1 hi) (mem_range.1 hj)).1
  have h1 := sum_le_sum fun A (hA : A ∈ range 17) => xi_atom hX (aty_lt A) (hpw _ (aty_lt A)) (pos A) tχ.rapid tξ dξ (by
    --> A : ℕ;  hA : A ∈ range 17
    --> ⊢ ∀ p ∈ CH 22, ∀ j < nX (aty A) p.fst, ell (pos A) p ξ (Kf (aty A) p.fst j) = 0
    rintro ⟨l, k⟩ hp j hj
    --> l k : ℕ;  hp : ⟨l, k⟩ ∈ CH 22;  j : ℕ;  hj : j < nX (aty A) ⟨l, k⟩.fst
    --> ⊢ ell (pos A) ⟨l, k⟩ ξ (Kf (aty A) ⟨l, k⟩.fst j) = 0
    have h := hF.2.2.2.2.1 A (mem_range.1 hA) l (mem_CH.1 hp).1 j hj k (mem_CH.1 hp).2
    --> h : mix A l j k < mpar 1 ∧ msA (mbs (mix A l j k)) = A ∧ msl (mbs (mix A l j k)) = l ∧ msj (mbs (mix A l j k)) = j ∧ mbk (mix A l j k) = k
    generalize mix A l j k = i at h
    --> i : ℕ;  h : i < mpar 1 ∧ msA (mbs i) = A ∧ msl (mbs i) = l ∧ msj (mbs i) = j ∧ mbk i = k
    obtain ⟨hi, rfl, rfl, rfl, rfl⟩ := h
    --> hi : i < mpar 1;  hA : msA (mbs i) ∈ range 17;  hp : ⟨msl (mbs i), mbk i⟩ ∈ CH 22
    --> hj : msj (mbs i) < nX (aty (msA (mbs i))) ⟨msl (mbs i), mbk i⟩.fst
    --> ⊢ ell (pos (msA (mbs i))) ⟨msl (mbs i), mbk i⟩ ξ (Kf (aty (msA (mbs i))) ⟨msl (mbs i), mbk i⟩.fst (msj (mbs i))) = 0
    refine (((kf i (mem_range.2 hi)).add ((kχ i (mem_range.2 hi)).smul (-1))).congr fun x => ?_).2.trans (by ring)
    --> x : Space
    --> ⊢ KXB i x * f x + -1 * (KXB i x * χ x) = TH (pos (msA (mbs i))) … ⟨msl (mbs i), mbk i⟩ x * ξ x
    simp only [hξ, KXB, LXB, XB, TH, Kf, msa]; ring)
  have e0 (x) : χ x + ξ x = f x := by rw [hξ]; /-> ⊢ χ x + (fun x => f x - χ x) x = f x -/ ring
  simp only [e0] at h1
  refine h1.trans ?_; clear h1
  --> ⊢ ∑ i ∈ range 17, ((((xa2 (aty i) / 2 * ∫ (x : Space), gr 0 (zb (aty i)) ‖x - pos i‖ ^ 2 * gradSq ξ x) + kapA (aty i) * ∫ (x : Space), ξ x ^ 2) + (1 + pz (xs0 (aty i))) * ∫ (x : Space), Uf (aty i) ‖x - pos i‖ * χ x ^ 2) + ∑ p ∈ CH 22, QF (range (nP (aty i) p.fst + ng (aty i) p.fst)) (xFF (aty i) p.fst) fun j => ell (pos i) p χ (hfn (aty i) p.fst j)) ≤ …
  simp only [sum_add_distrib]
  --> ⊢ ((((∑ x ∈ range 17, xa2 (aty x) / 2 * ∫ (x_1 : Space), gr 0 (zb (aty x)) ‖x_1 - pos x‖ ^ 2 * gradSq ξ x_1) + ∑ x ∈ range 17, kapA (aty x) * ∫ (x : Space), ξ x ^ 2) + ∑ x ∈ range 17, (1 + pz (xs0 (aty x))) * ∫ (x_1 : Space), Uf (aty x) ‖x_1 - pos x‖ * χ x_1 ^ 2) + ∑ x ∈ range 17, ∑ p ∈ CH 22, QF (range (nP (aty x) p.fst + ng (aty x) p.fst)) (xFF (aty x) p.fst) fun j => ell (pos x) p χ (hfn (aty x) p.fst j)) ≤ …
  have t1 : ∑ A ∈ range 17, xa2 (aty A) / 2 * ∫ x, gr 0 (zb (aty A)) ‖x - pos A‖ ^ 2 * gradSq ξ x ≤ xtau * ∫ x, gradSq ξ x := by
    have ig : Integrable fun x => gradSq ξ x := by unfold gradSq; /-> ⊢ Integrable (fun x => ∑ k, pd (unit k) ξ x ^ 2) volume -/ fun_prop
    have h := HI.sum fun A (_ : A ∈ range 17) => (HI.of (f := fun x => gr 0 (zb (aty A)) ‖x - pos A‖ ^ 2 * gradSq ξ x) (by
      --> A : ℕ;  x✝ : A ∈ range 17
      --> ⊢ Integrable (fun x => gr 0 (zb (aty A)) ‖x - pos A‖ ^ 2 * gradSq ξ x) volume
      have := zb_pos (aty A); simp only [gr, pow_zero, one_mul]; unfold gradSq; fun_prop (disch := positivity))).smul (xa2 (aty A) / 2)
    --> h : HI (fun x => ∑ i ∈ range 17, xa2 (aty i) / 2 * (gr 0 (zb (aty i)) ‖x - pos i‖ ^ 2 * gradSq ξ x)) (∑ i ∈ range 17, xa2 (aty i) / 2 * ∫ (x : Space), gr 0 (zb (aty i)) ‖x - pos i‖ ^ 2 * gradSq ξ x)
    rw [← h.2, ← integral_const_mul]
    --> ⊢ ∫ (x : Space), (fun x => ∑ i ∈ range 17, xa2 (aty i) / 2 * (gr 0 (zb (aty i)) ‖x - pos i‖ ^ 2 * gradSq ξ x)) x ≤ ∫ (a : Space), xtau * gradSq ξ a
    refine integral_mono h.1 (ig.const_mul _) fun x => ?_
    --> x : Space
    --> ⊢ ∑ i ∈ range 17, xa2 (aty i) / 2 * (gr 0 (zb (aty i)) ‖x - pos i‖ ^ 2 * gradSq ξ x) ≤ xtau * gradSq ξ x
    have : 0 ≤ xtau * gradSq ξ x := mul_nonneg (pz_pos _).le (by unfold gradSq; /-> ⊢ 0 ≤ ∑ k, pd (unit k) ξ x ^ 2 -/ positivity)
    refine le_trans (le_of_eq ?_) (mul_le_of_le_one_right this (box_eta hB x))
    --> ⊢ … = xtau * gradSq ξ x * ∑ A ∈ range 17, zam (aty A) * rexp (-zb (aty A) * ‖x - pos A‖ ^ 2) ^ 2
    rw [mul_sum]; /-> ⊢ … = ∑ i ∈ range 17, xtau * gradSq ξ x * (zam (aty i) * rexp (-zb (aty i) * ‖x - pos i‖ ^ 2) ^ 2) -/ exact sum_congr rfl fun A _ => by simp only [xa2, gr]; /-> A : ℕ;  x✝ : A ∈ range 17  ⊢ 2 * xtau * zam (aty A) / 2 * ((‖x - pos A‖ ^ 0 * rexp (-zb (aty A) * ‖x - pos A‖ ^ 2)) ^ 2 * gradSq ξ x) = xtau * gradSq ξ x * (zam (aty A) * rexp (-zb (aty A) * ‖x - pos A‖ ^ 2) ^ 2) -/ ring
  have t2 : ∑ A ∈ range 17, kapA (aty A) * ∫ x, ξ x ^ 2 = xkap * ∫ x, ξ x ^ 2 := by
    rw [← sum_mul]; congr 1; norm_num [sum_range_succ, kapA, aty]; /-> ⊢ xkap * (2 / 5) + xkap * (1 / 10) + xkap * (1 / 10) + xkap * (1 / 10) + xkap * (1 / 10) + xkap * (1 / 60) + xkap * (1 / 60) + xkap * (1 / 60) + xkap * (1 / 60) + xkap * (1 / 60) + xkap * (1 / 60) + xkap * (1 / 60) + xkap * (1 / 60) + xkap * (1 / 60) + xkap * (1 / 60) + xkap * (1 / 60) + xkap * (1 / 60) = xkap -/ ring
  have t3 : ∑ A ∈ range 17, (1 + pz (xs0 (aty A))) * ∫ x, Uf (aty A) ‖x - pos A‖ * χ x ^ 2 = QF (range (mpar 1)) mUU c := by
    have h := HI.linl (s := range 17) (fun A => 1 + pz (xs0 (aty A))) fun A _ => HI.of (f := fun x => Uf (aty A) ‖x - pos A‖ * χ x ^ 2) (by
      --> A : ℕ;  x✝ : A ∈ range 17  ⊢ Integrable (fun x => Uf (aty A) ‖x - pos A‖ * χ x ^ 2) volume
      have : ∀ V : Space → ℝ, Rapid V → Integrable fun x => V x * χ x ^ 2 := fun V _ => by fun_prop
      exact this _ (rapid_Ufc _ _))
    --> h : HI (fun x => (∑ i ∈ range 17, (1 + pz (xs0 (aty i))) * Uf (aty i) ‖x - pos i‖) * χ x ^ 2) (∑ i ∈ range 17, (1 + pz (xs0 (aty i))) * ∫ (x : Space), Uf (aty i) ‖x - pos i‖ * χ x ^ 2)
    have k := HI.linV c c fun i hi j hj => HI_UU (ok i hi) (ok j hj)
    --> k : HI (fun x => Vm x * ((∑ i ∈ range (mpar 1), c i * XB i x) * ∑ j ∈ range (mpar 1), c j * XB j x)) (∑ i ∈ range (mpar 1), c i * ∑ j ∈ range (mpar 1), c j * mUU i j)
    refine h.2.symm.trans (((k.congr fun x => by rw [hχ, sq]; rfl).2).trans ?_)
    --> ⊢ ∑ i ∈ range (mpar 1), c i * ∑ j ∈ range (mpar 1), c j * mUU i j = QF (range (mpar 1)) mUU c
    simp only [mul_sum]; /-> ⊢ ∑ x ∈ range (mpar 1), ∑ i ∈ range (mpar 1), c x * (c i * mUU x i) = QF (range (mpar 1)) mUU c -/ exact sum_congr rfl fun _ _ => sum_congr rfl fun _ _ => by ring
  have t4 : ∑ A ∈ range 17, ∑ p ∈ CH 22, QF (range (nP (aty A) p.1 + ng (aty A) p.1)) (xFF (aty A) p.1) (fun j => ell (pos A) p χ (hfn (aty A) p.1 j)) =
      QF (range (mpar 1)) Fm c := by
    unfold Fm; rw [QF_sum]; refine sum_congr rfl fun A _ => ?_
    --> A : ℕ;  x✝ : A ∈ range 17
    --> ⊢ (∑ p ∈ CH 22, …) = QF (range (mpar 1)) (fun i i' => ∑ p ∈ CH 22, ∑ j ∈ range (nP (aty A) p.fst + ng (aty A) p.fst), ∑ j' ∈ range (nP (aty A) p.fst + ng (aty A) p.fst), Gv A p i j * xFF (aty A) p.fst j j' * Gv A p i' j') c
    rw [QF_sum]; refine sum_congr rfl fun p _ => ?_
    --> p : Ch;  x✝ : p ∈ CH 22  ⊢ (QF … (xFF (aty A) p.fst) …) = QF (range (mpar 1)) (fun i i' => …) c
    rw [QF_comp]; congr 1; funext j; rw [hχ]
    --> j : ℕ
    --> ⊢ ell (pos A) p (fun x => ∑ i ∈ range (mpar 1), c i * XB i x) (hfn (aty A) p.fst j) = ∑ s ∈ range (mpar 1), c s * Gv A p s j
    refine (HI.linr c fun i hi => HI.of ?_).2
    --> i : ℕ;  hi : i ∈ range (mpar 1)
    --> ⊢ Integrable (fun x => TH (pos A) (hfn (aty A) p.fst j) p x * XB i x) volume
    have := (WL_XB (ok i hi)).trial
    --> this : Trial (XB i)
    have : Rapid (TH (pos A) (hfn (aty A) p.1 j) p) := by apply rapid_TH; /-> ⊢ Rapid (hfn (aty A) p.fst j) -/ exact rapid_hfn' ..
    fun_prop
  have t5 : xtau * (∫ x, gradSq ξ x) + xkap * (∫ x, ξ x ^ 2) + QF (range (mpar 1)) (fun i j => mMS i j 0) c =
      xtau * (∫ x, gradSq f x) + xkap * ∫ x, f x ^ 2 := by
    have q : ∑ i ∈ range (mpar 1), c i * ∑ j ∈ range (mpar 1), c j * mMS i j 0 = QF (range (mpar 1)) (fun i j => mMS i j 0) c := by
      simp only [mul_sum]; /-> ⊢ ∑ x ∈ range (mpar 1), ∑ i ∈ range (mpar 1), c x * (c i * mMS x i 0) = … -/ exact sum_congr rfl fun _ _ => sum_congr rfl fun _ _ => by ring
    have u (x) : ∑ i ∈ range (mpar 1), c i * KXB i x = xtau * L x + xkap * χ x := by
      simp only [hL, hχ, KXB, mul_sum, ← sum_add_distrib]; /-> ⊢ ∑ i ∈ range (mpar 1), c i * (xtau * LXB i x + xkap * XB i x) = ∑ x_1 ∈ range (mpar 1), (xtau * (c x_1 * LXB x_1 x) + xkap * (c x_1 * XB x_1 x)) -/ exact sum_congr rfl fun _ _ => by ring
    have a := ((HI.linl c kf).smul (-2)).add (HI.linl c kχ)
    --> a : HI (fun x => -2 * ((∑ i ∈ range (mpar 1), c i * KXB i x) * f x) + (∑ i ∈ range (mpar 1), c i * KXB i x) * χ x) (-2 * ∑ i ∈ range (mpar 1), c i * ∑ j ∈ range (mpar 1), c j * mMS i j 0 + ∑ i ∈ range (mpar 1), c i * ∑ j ∈ range (mpar 1), c j * mMS i j 0)
    simp only [q, u] at a
    --> a : HI (fun x => -2 * ((xtau * L x + xkap * χ x) * f x) + (xtau * L x + xkap * χ x) * χ x) (-2 * QF (range (mpar 1)) (fun i j => mMS i j 0) c + QF (range (mpar 1)) (fun i j => mMS i j 0) c)
    have b := ((((HI.of (f := fun x => L x * f x) (by fun_prop)).smul (-2 * xtau)).add ((HI.of (f := fun x => L x * χ x) (by fun_prop)).smul xtau)).add
      ((HI.of (f := fun x => ξ x ^ 2) (by fun_prop)).smul xkap)).add ((HI.of (f := fun x => f x ^ 2) (by fun_prop)).smul (-xkap))
    --> b : HI (fun x => -2 * xtau * (L x * f x) + xtau * (L x * χ x) + xkap * ξ x ^ 2 + -xkap * f x ^ 2) ((((-2 * xtau * ∫ (x : Space), L x * f x) + xtau * ∫ (x : Space), L x * χ x) + xkap * ∫ (x : Space), ξ x ^ 2) + -xkap * ∫ (x : Space), f x ^ 2)
    have := (a.congr fun x => by simp only [hξ]; ring).2.symm.trans b.2
    --> this : -2 * QF (range (mpar 1)) (fun i j => mMS i j 0) c + QF (range (mpar 1)) (fun i j => mMS i j 0) c = (((-2 * xtau * ∫ (x : Space), L x * f x) + xtau * ∫ (x : Space), L x * χ x) + xkap * ∫ (x : Space), ξ x ^ 2) + -xkap * ∫ (x : Space), f x ^ 2
    have g := W.grad_sub hf df
    --> g : ∫ (x : Space), gradSq (fun x => f x - χ x) x = ((∫ (x : Space), gradSq f x) + -2 * ∫ (x : Space), L x * f x) + ∫ (x : Space), L x * χ x
    rw [← hξ] at g; rw [g]; /-> g : ∫ (x : Space), gradSq ξ x = …  ⊢ (xtau * (((∫ (x : Space), gradSq f x) + -2 * ∫ (x : Space), L x * f x) + ∫ (x : Space), L x * χ x) + xkap * ∫ (x : Space), ξ x ^ 2) + … = … -/ linarith
  have t6 (o) : ∫ x, uo o x * f x = ∑ i ∈ range (mpar 1), c i * mKd i o := by
    refine (HI.linl (mdd o) kf).2.trans ?_
    --> ⊢ ∑ i ∈ range (mpar 1), mdd o i * ∑ j ∈ range (mpar 1), c j * mMS i j 0 = ∑ i ∈ range (mpar 1), c i * mKd i o
    simp only [mKd, mul_sum]; rw [sum_comm]; /-> ⊢ ∑ y ∈ range (mpar 1), ∑ x ∈ range (mpar 1), mdd o x * (c y * mMS x y 0) = ∑ i ∈ range (mpar 1), ∑ i_1 ∈ range (mpar 1), c i * (mdd o i_1 * mMS i_1 i 0) -/ exact sum_congr rfl fun _ _ => sum_congr rfl fun _ _ => by ring
  have t7 := psd_sc hF.2.2.2.2.2.2.1 c
  --> t7 : 0 ≤ QF (range (mpar 1)) (fun i j => mMS i j 0 - mMS i j 2 + ∑ o ∈ range (mpar 5), mKd i o * mKd j o) c
  have t8 (o) : QF (range (mpar 1)) (fun i j => mKd i o * mKd j o) c = (∫ x, uo o x * f x) ^ 2 := by
    simpa only [t6, mul_one, sq] using QF_rank (range (mpar 1)) (mKd · o) (mKd · o) c 1
  rw [QF_add, QF_sub, QF_sum, QF_congr (M := fun i j => mMS i j 2) c fun i hi j hj => (mMS_eq hF (mem_range.1 hi) (mem_range.1 hj)).2.2, QF_add] at t7
  --> t7 : 0 ≤ QF (range (mpar 1)) (fun i j => mMS i j 0) c - (QF (range (mpar 1)) mUU c + QF (range (mpar 1)) Fm c) + ∑ k ∈ range (mpar 5), QF (range (mpar 1)) (fun i j => mKd i k * mKd j k) c
  simp only [t8] at t7
  --> t7 : 0 ≤ … + ∑ x ∈ range (mpar 5), (∫ (x_1 : Space), uo x x_1 * f x_1) ^ 2
  rw [t2, t3, t4]; /-> ⊢ (… + xkap * ∫ (x : Space), ξ x ^ 2) + QF (range (mpar 1)) mUU c + QF (range (mpar 1)) Fm c ≤ … -/ linarith
end Cu
end
end

-- Module PW
def PW.Facts : Prop :=
  (∀ «y» : ℕ, «y» < (3 : ℕ) → (((0 : ℕ) < (Numerics.«nU» «y»)) ∧ (∀ «i» : ℕ, «i» < ((Numerics.«nU» «y») - (1 : ℕ)) → ((Numerics.«pz» (Numerics.«Ue0» «y» (0 : ℕ))) < (Numerics.«pz» (Numerics.«Ue0» «y» («i» + (1 : ℕ)))))))) ∧
  (∀ «i» : ℕ, «i» < (4 : ℕ) → (∀ «y» : ℕ, «y» < (3 : … (the rest restates the numerics in Lean)
section
noncomputable section
namespace Cu
open QM Finset Real Numerics MeasureTheory

theorem pw_gen (hF : PW.Facts) {i y : ℕ} (hi : i < 4) (hy : y < 3) {G : ℝ → ℝ} (h : Tab px 0 G (pwG i y)) {r : ℝ} (hr : 0 ≤ r) :
    0 ≤ G r + pwa i y * r + pwb i y * r ^ 2 := by
  obtain ⟨h1, h2, h3⟩ := hF.2.1 i hi y hy
  --> h1 : 0 < pwb i y;  h2 : pwM i y < pwpoly (pwa i y) (pwb i y) 0 (px (pwn i y + 1))
  --> h3 : ∀ j < pwn i y, 0 < pwv i y j - ∑ k ∈ range 39, |∑ m ∈ range (k + 2), sbin (k + 1) m * pwv i y (j + m)| - 1e-43 * (pwM i y + pwpoly |pwa i y| |pwb i y| |0| (3 * px (j + 1) + 1))
  have := h.pointwise (pwa i y) (pwb i y) 0 (pwn i y) _ (fun _ => rfl) (fun j hj => by
    --> j : ℕ;  hj : j < pwn i y
    --> ⊢ 0 < pwG i y (j + 1) + pwpoly (pwa i y) (pwb i y) 0 (px (j + 1)) - ∑ k ∈ range 39, |∑ i_1 ∈ range (k + 2), sbin (k + 1) i_1 * (pwG i y (j + i_1 + 1) + pwpoly (pwa i y) (pwb i y) 0 (px (j + i_1 + 1)))| - 1e-43 * (pwG i y 0 + pwpoly |pwa i y| |pwb i y| |0| (3 * px (j + 1) + 1))
    have h := h3 j hj
    --> h : 0 < pwv i y j - ∑ k ∈ range 39, |∑ m ∈ range (k + 2), sbin (k + 1) m * pwv i y (j + m)| - 1e-43 * (pwM i y + pwpoly |pwa i y| |pwb i y| |0| (3 * px (j + 1) + 1))
    have e : ∀ m < 40, pwv i y (j + m) = pwG i y (j + m + 1) + pwpoly (pwa i y) (pwb i y) 0 (px (j + m + 1)) := fun m hm => if_pos (by omega)
    rw [show pwv i y j = _ from e 0 (by omega), sum_congr rfl fun k hk => congrArg abs (sum_congr rfl fun m hm => by
      --> h : 0 < pwG i y (j + 0 + 1) + pwpoly (pwa i y) (pwb i y) 0 (px (j + 0 + 1)) - … - …;  k : ℕ
      --> hk : k ∈ range 39;  m : ℕ;  hm : m ∈ range (k + 2)  ⊢ sbin (k + 1) m * pwv i y (j + m) = ?m.213 k m
      rw [e m (by have := mem_range.1 hk; have := mem_range.1 hm; omega)])] at h
    --> h : 0 < pwG i y (j + 0 + 1) + pwpoly (pwa i y) (pwb i y) 0 (px (j + 0 + 1)) - ∑ k ∈ range 39, |∑ m ∈ range (k + 2), sbin (k + 1) m * (pwG i y (j + m + 1) + pwpoly (pwa i y) (pwb i y) 0 (px (j + m + 1)))| - …
    exact h) le_rfl (by simpa using h1) h2 hr
  --> this : 0 ≤ G r + pwpoly (pwa i y) (pwb i y) 0 r
  unfold pwpoly at this; /-> this : 0 ≤ G r + r * (pwa i y + r * (pwb i y + 0 * r ^ 2)) -/ linarith

theorem gr_split (l : ℕ) (a r : ℝ) : gr (l + 1) a r = r ^ (l + 1) * gr 0 a r := by simp [gr]

theorem pw_kernel (hF : PW.Facts) : ∀ r > 0, ∑ k ∈ range 16, kc (al k) * gr 0 (al k) r + ∑ k ∈ range 36, kc (ag k) * gr 0 (ag k) r ≤ 1 / r := by
  intro r hr
  --> r : ℝ;  hr : r > 0
  have k {a : ℝ} (ha : 0 < a) : Tab px 0 (fun r => gr 0 a r * (r * (1 + r ^ 2))) (fun q => pwk q (px q) a) :=
    ((Tab.gtb 0 1 ha).add (Tab.gtb 0 3 ha)).congr fun r => by simp only [gr]; /-> hr : r✝ > 0;  a : ℝ;  ha : 0 < a  ⊢ r ^ 0 * rexp (-a * r ^ 2) * (r * (1 + r ^ 2)) = r ^ 1 * rexp (-a * r ^ 2) + r ^ 3 * rexp (-a * r ^ 2) -/ ring
  have := pw_gen hF (i := 0) (y := 0) (by omega) (by omega) (Tab.one.add (((Tab.lin (n := 16) (fun i _ => k (a := al i) (by unfold al; positivity)) fun k => kc (al k)).add
    (Tab.lin (n := 36) (fun i _ => k (a := ag i) (by unfold ag; positivity)) fun k => kc (ag k))).smul (-1))) hr.le
  --> this : 0 ≤ 1 + -1 * (∑ i ∈ range 16, kc (al i) * (gr 0 (al i) r * (r * (1 + r ^ 2))) + ∑ i ∈ range 36, kc (ag i) * (gr 0 (ag i) r * (r * (1 + r ^ 2)))) + pwa 0 0 * r + pwb 0 0 * r ^ 2
  simp only [← mul_assoc (kc _), ← sum_mul, show pwa 0 0 = 0 from rfl, show pwb 0 0 = 1 from rfl] at this
  --> this : 0 ≤ 1 + -1 * ((∑ i ∈ range 16, kc (al i) * gr 0 (al i) r) * (r * (1 + r ^ 2)) + (∑ i ∈ range 36, kc (ag i) * gr 0 (ag i) r) * (r * (1 + r ^ 2))) + 0 * r + 1 * r ^ 2
  rw [le_div_iff₀ hr]
  --> ⊢ (∑ k ∈ range 16, kc (al k) * gr 0 (al k) r + ∑ k ∈ range 36, kc (ag k) * gr 0 (ag k) r) * r ≤ 1
  exact le_of_mul_le_mul_right (a := 1 + r ^ 2) (by linarith) (by positivity)

theorem pw_U (hF : PW.Facts) {y : ℕ} (hy : y < 3) {r : ℝ} (hr : 0 < r) : -(Uf y r + pweps y + pz (pweta y) * (1 / r ^ 2)) ≤ Wr y r := by
  have g {a : ℝ} (ha : 0 < a) : Tab px 0 (fun r => gr 0 a r * r ^ 2) (fun q => gtb q (px q) 0 2 a) :=
    (Tab.gtb 0 2 ha).congr fun r => by simp only [gr]; /-> hr : 0 < r✝;  a : ℝ;  ha : 0 < a  ⊢ r ^ 0 * rexp (-a * r ^ 2) * r ^ 2 = r ^ 2 * rexp (-a * r ^ 2) -/ ring
  have f (k) : Tab px 0 (fun r => ff y k r * r ^ 2) (fun q => pwf q (px q) y k) := by
    refine ⟨((((g (pz_pos (fb0 y k))).mul (Tab.sum (d := 0) (n := fm y k) fun j _ => (Tab.one.add ((Tab.g0 (pz_pos (fb0 y k))).smul (-1))).pow j)).smul (fa y k)).congr
      fun r => by simp only [ff]; ring).1, fun q => ?_⟩
    --> q : ℕ  ⊢ (fun q => pwf q (px q) y k) (q + 1) = (fun r => ff y k r * r ^ 2) (px (q + 1))
    have := (Tab.ff (x := px) y k).2 q
    --> this : (fun q => ffv q (px q) y k) (q + 1) = ff y k (px (q + 1))
    simp only [pwf, Nat.succ_ne_zero, if_false] at this ⊢
    --> this : ffv (q + 1) (px (q + 1)) y k = ff y k (px (q + 1))
    --> ⊢ px (q + 1) ^ 2 * ffv (q + 1) (px (q + 1)) y k = ff y k (px (q + 1)) * px (q + 1) ^ 2
    rw [this]; /-> ⊢ px (q + 1) ^ 2 * ff y k (px (q + 1)) = ff y k (px (q + 1)) * px (q + 1) ^ 2 -/ ring
  have t1 := ((Tab.g0 (zb_pos y)).mul (g (zb_pos y))).mul (tab_Up y)
  --> t1 : Tab px (0 + 0 + 0) (fun r => gr 0 (zb y) r * (gr 0 (zb y) r * r ^ 2) * Upf y r) fun q => g0 q (px q) (zb y) * gtb q (px q) 0 2 (zb y) * Upv q (px q) y
  have t2 := Tab.sum (d := 0) (n := 16) fun k _ => (Tab.ff y k).mul (Tab.lin (n := 17) (fun j _ => g (a := pwel y k j) (by
    --> k : ℕ;  x✝¹ : k < 16;  j : ℕ;  x✝ : j < 17  ⊢ 0 < pwel y k j
    have := pz_pos (bl0 y k j); unfold pwel kg al; positivity)) (pwcl y k))
  --> t2 : Tab px 0 (fun r => ∑ i ∈ range 16, ff y i r * ∑ i_1 ∈ range 17, pwcl y i i_1 * (gr 0 (pwel y i i_1) r * r ^ 2)) fun q => ∑ i ∈ range 16, ffv q (px q) y i * ∑ i_1 ∈ range 17, ab q (pwcl y i i_1) * gtb q (px q) 0 2 (pwel y i i_1)
  have t3 := Tab.sum (n := 36) fun k _ => Tab.lin (n := 10) (fun j _ => g (a := pweg k j) (by
    --> k : ℕ;  x✝¹ : k < 36;  j : ℕ;  x✝ : j < 10  ⊢ 0 < pweg k j
    have := pz_pos (bh0 k j); unfold pweg kg ag; positivity)) (pwcg y k)
  --> t3 : Tab px 0 (fun r => ∑ i ∈ range 36, ∑ i_1 ∈ range 10, pwcg y i i_1 * (gr 0 (pweg i i_1) r * r ^ 2)) fun q => ∑ i ∈ range 36, ∑ i_1 ∈ range 10, ab q (pwcg y i i_1) * gtb q (px q) 0 2 (pweg i i_1)
  have t4 := (Tab.lin (d := 0) (n := 16) (fun k _ => (Tab.ff y k).mul (f k)) fun k => kc (al k)).smul (-0.5)
  --> t4 : Tab px 0 (fun r => -0.5 * ∑ i ∈ range 16, kc (al i) * (ff y i r * (ff y i r * r ^ 2))) fun q => ab q (-0.5) * ∑ i ∈ range 16, ab q (kc (al i)) * (ffv q (px q) y i * pwf q (px q) y i)
  have := pw_gen hF (i := 1) (by omega) hy (((((Tab.const (pz (pweta y))).add t1).add t2).add t3).add t4) hr.le
  --> this : 0 ≤ pz (pweta y) + gr 0 (zb y) r * (gr 0 (zb y) r * r ^ 2) * Upf y r + ∑ i ∈ range 16, ff y i r * ∑ i_1 ∈ range 17, pwcl y i i_1 * (gr 0 (pwel y i i_1) r * r ^ 2) + ∑ i ∈ range 36, ∑ i_1 ∈ range 10, pwcg y i i_1 * (gr 0 (pweg i i_1) r * r ^ 2) + -0.5 * ∑ i ∈ range 16, kc (al i) * (ff y i r * (ff y i r * r ^ 2)) + pwa 1 y * r + pwb 1 y * r ^ 2
  simp only [← mul_assoc _ _ (r ^ 2), ← sum_mul, show pwa 1 y = -az y from rfl, show pwb 1 y = pweps y from rfl, pwcl, pwel, pwcg, pweg] at this
  refine le_of_mul_le_mul_right (a := r ^ 2) ?_ (by positivity)
  --> ⊢ -(Uf y r + pweps y + pz (pweta y) * (1 / r ^ 2)) * r ^ 2 ≤ Wr y r * r ^ 2
  have e1 : az y / r * r ^ 2 = az y * r := by field_simp
  have e2 : pz (pweta y) * (1 / r ^ 2) * r ^ 2 = pz (pweta y) := by field_simp
  unfold Wr VH Uf
  --> ⊢ -(gr 0 (zb y) r * gr 0 (zb y) r * Upf y r + pweps y + pz (pweta y) * (1 / r ^ 2)) * r ^ 2 ≤ (∑ k ∈ range 16, ff y k r * ∑ j ∈ range 17, hloc y k j * kp (al k) (pz (bl0 y k j)) 0 * gr 0 (kg (al k) (pz (bl0 y k j))) r + ∑ k ∈ range 36, ∑ j ∈ range 10, hglo y k j * kp (ag k) (pz (bh0 k j)) 0 * gr 0 (kg (ag k) (pz (bh0 k j))) r - az y / r - (∑ k ∈ range 16, kc (al k) * (ff y k r * ff y k r)) / 2) * r ^ 2
  linarith

theorem pw_X (hF : PW.Facts) {y : ℕ} (hy : y < 3) : PWX y := by
  intro r hr
  --> r : ℝ;  hr : r > 0
  --> ⊢ 0 ≤ Upf y r ∧ pz (xdl0 y) + (1 + 1 / pz (xs0 y)) * r * Upf y r ≤ xa2 y * (2 * zb y ^ 2 * r ^ 3 - (3 * zb y + pz (xk0 y) ^ 2 / 2) * r + pz (xk0 y) * (↑(xn y) + 1))
  constructor
  --> ⊢ 0 ≤ Upf y r
  · obtain ⟨h0, h1⟩ := hF.1 y hy
    --> h0 : 0 < nU y;  h1 : ∀ i < nU y - 1, pz (Ue0 y 0) < pz (Ue0 y (i + 1))
    have k {a : ℝ} (ha : 0 < a) : Tab px 0 (fun r => gr 0 a r * (1 + r ^ 2)) (fun q => g0 q (px q) a + gtb q (px q) 0 2 a) :=
      ((Tab.g0 ha).add (Tab.gtb 0 2 ha)).congr fun r => by simp only [gr]; /-> hr : r✝ > 0;  a : ℝ;  ha : 0 < a  ⊢ r ^ 0 * rexp (-a * r ^ 2) * (1 + r ^ 2) = r ^ 0 * rexp (-a * r ^ 2) + r ^ 2 * rexp (-a * r ^ 2) -/ ring
    have := pw_gen hF (i := 2) (by omega) hy ((Tab.const (Uc y 0)).add (Tab.lin (fun i hi => k (sub_pos.2 (h1 i hi))) fun i => Uc y (i + 1))) hr.le
    --> this : 0 ≤ Uc y 0 + ∑ i ∈ range (nU y - 1), Uc y (i + 1) * (gr 0 (pz (Ue0 y (i + 1)) - pz (Ue0 y 0)) r * (1 + r ^ 2)) + pwa 2 y * r + pwb 2 y * r ^ 2
    simp only [← mul_assoc, ← sum_mul, show pwa 2 y = 0 from rfl, show pwb 2 y = Uc y 0 from rfl] at this
    --> this : 0 ≤ Uc y 0 + (∑ i ∈ range (nU y - 1), Uc y (i + 1) * …) * (1 + r ^ 2) + 0 * r + Uc y 0 * r ^ 2
    have e : Upf y r = (∑ i ∈ range (nU y - 1), Uc y (i + 1) * gr 0 (pz (Ue0 y (i + 1)) - pz (Ue0 y 0)) r + Uc y 0) * gr 0 (pz (Ue0 y 0)) r := by
      rw [Upf]; conv_lhs => rw [show nU y = nU y - 1 + 1 by omega, sum_range_succ']
      --> ⊢ ∑ k ∈ range (nU y - 1), Uc y (k + 1) * gr 0 (pz (Ue0 y (k + 1))) r + Uc y 0 * gr 0 (pz (Ue0 y 0)) r = …
      rw [add_mul, sum_mul]; congr 1; refine sum_congr rfl fun i _ => ?_
      --> i : ℕ;  x✝ : i ∈ range (nU y - 1)
      --> ⊢ Uc y (i + 1) * gr 0 (pz (Ue0 y (i + 1))) r = … * gr 0 (pz (Ue0 y 0)) r
      simp only [gr, pow_zero, one_mul, mul_assoc, ← exp_add]; congr 2; /-> ⊢ -pz (Ue0 y (i + 1)) * r ^ 2 = -(pz (Ue0 y (i + 1)) - pz (Ue0 y 0)) * r ^ 2 + -pz (Ue0 y 0) * r ^ 2 -/ ring
    rw [e]
    --> ⊢ 0 ≤ (∑ i ∈ range (nU y - 1), Uc y (i + 1) * gr 0 (pz (Ue0 y (i + 1)) - pz (Ue0 y 0)) r + Uc y 0) * gr 0 (pz (Ue0 y 0)) r
    exact mul_nonneg (le_of_mul_le_mul_right (a := 1 + r ^ 2) (by linarith) (by positivity)) (by unfold gr; /-> ⊢ 0 ≤ r ^ 0 * rexp (-pz (Ue0 y 0) * r ^ 2) -/ positivity)
  --> ⊢ pz (xdl0 y) + (1 + 1 / pz (xs0 y)) * r * Upf y r ≤ xa2 y * (2 * zb y ^ 2 * r ^ 3 - (3 * zb y + pz (xk0 y) ^ 2 / 2) * r + pz (xk0 y) * (↑(xn y) + 1))
  · have g {a : ℝ} (ha : 0 < a) : Tab px 0 (fun r => gr 0 a r * r) (fun q => gtb q (px q) 0 1 a) :=
      (Tab.gtb 0 1 ha).congr fun r => by simp only [gr]; /-> hr : r✝ > 0;  a : ℝ;  ha : 0 < a  ⊢ r ^ 0 * rexp (-a * r ^ 2) * r = r ^ 1 * rexp (-a * r ^ 2) -/ ring
    have := pw_gen hF (i := 3) (by omega) hy ((Tab.const (xa2 y * (pz (xk0 y) * (xn y + 1)) - pz (xdl0 y))).add
      ((Tab.lin (n := nU y) (fun i _ => g (pz_pos (Ue0 y i))) (Uc y)).smul (-(1 + 1 / pz (xs0 y))))) hr.le
    --> this : 0 ≤ xa2 y * (pz (xk0 y) * (↑(xn y) + 1)) - pz (xdl0 y) + -(1 + 1 / pz (xs0 y)) * ∑ i ∈ range (nU y), Uc y i * (gr 0 (pz (Ue0 y i)) r * r) + pwa 3 y * r + pwb 3 y * r ^ 2
    simp only [← mul_assoc (Uc _ _), ← sum_mul, pwa, pwb, Nat.reduceEqDiff, ↓reduceIte] at this
    --> this : 0 ≤ … + -(1 + 1 / pz (xs0 y)) * ((∑ i ∈ range (nU y), Uc y i * gr 0 (pz (Ue0 y i)) r) * r) + -(xa2 y * (2 * zb y ^ 2 * pwr0 y ^ 2 + 3 * zb y + pz (xk0 y) ^ 2 / 2)) * r + xa2 y * (4 * zb y ^ 2 * pwr0 y) * r ^ 2
    have h : 0 ≤ xa2 y * zb y ^ 2 * (r * (r - pwr0 y) ^ 2) := by have := xa2_pos y; /-> this : 0 < xa2 y -/ positivity
    unfold Upf; /-> ⊢ pz (xdl0 y) + (1 + 1 / pz (xs0 y)) * r * ∑ i ∈ range (nU y), Uc y i * gr 0 (pz (Ue0 y i)) r ≤ … -/ linarith

end Cu
end
end

-- Module Lower
def Lower.Facts : Prop :=
  (((Numerics.«xtau») + ((4 : ℝ) * (∑ «A» ∈ Finset.range (17 : ℕ), (Numerics.«pz» (Numerics.«pweta» (Numerics.«aty» «A»)))))) < (0.5 : ℝ)) ∧
  True
section
noncomputable section
namespace Cu
open QM Finset Real Numerics MeasureTheory

theorem lower (hF : Lower.Facts) (hK : Kern.Facts) (hN : FluctN.Facts) (hM : Mol.Facts) (hX : XiN.Facts) (hB : Box.Facts)
    (hP : PW.Facts) {E : ℝ} (hE : E < lbtot) : E ≤ (molecule 68 34 nuclei).groundEnergy := by
  refine hE.le.trans ((regular_molecule 68 34 nuclei).le_groundEnergy_iff.2 fun ψ hψ hA => ?_)
  --> ψ : (Fin 68 → Space) → ℝ;  hψ : Test ψ;  hA : (molecule 68 34 nuclei).Allowed ψ
  --> ⊢ lbtot * ∫ (x : Fin 68 → Space), ψ x ^ 2 ≤ (molecule 68 34 nuclei).energy ψ
  have hA : Pauli 34 ψ := hA
  have w1 (A : ℕ) : Weight fun x : Space => -(Uf (aty A) ‖x - pos A‖ + pweps (aty A) + pz (pweta (aty A)) * (1 / ‖x - pos A‖ ^ 2)) := by
    have a := rapid_Ufc (aty A) (pos A)
    --> a : Rapid fun x => Uf (aty A) ‖x - pos A‖
    have b := (Hardy.weight (pos A)).2
    --> b : Weight fun x => 1 / ‖x - pos A‖ ^ 2
    have key (f g : Space → ℝ) (a : Rapid f) (b : Weight g) (c d : ℝ) : Weight fun x => -(f x + c + d * g x) := by fun_prop
    exact key _ _ a b _ _
  have w2 : Weight fun x : Space => ∑ A ∈ range 17, -(Uf (aty A) ‖x - pos A‖ + pweps (aty A) + pz (pweta (aty A)) * (1 / ‖x - pos A‖ ^ 2)) := by
    have key (f : ℕ → Space → ℝ) (a : ∀ A, Weight (f A)) : Weight fun x => ∑ A ∈ range 17, f A x := by fun_prop
    exact key _ w1
  obtain ⟨sh, h1⟩ := stage1 hK (pw_kernel hP) (box_ff hB) w2 (by
    --> ⊢ ∀ᵐ (y : Space), ∑ A ∈ range 17, -(Uf (aty A) ‖y - pos A‖ + pweps (aty A) + pz (pweta (aty A)) * (1 / ‖y - pos A‖ ^ 2)) ≤ ∑ A ∈ range 17, Wr (aty A) ‖y - pos A‖
    filter_upwards [ae_all_iff.2 fun A : ℕ => volume.ae_ne (pos A)] with x hx
    --> x : Space;  hx : ∀ (i : ℕ), x ≠ pos i
    --> ⊢ ∑ A ∈ range 17, -(Uf (aty A) ‖x - pos A‖ + pweps (aty A) + pz (pweta (aty A)) * (1 / ‖x - pos A‖ ^ 2)) ≤ ∑ A ∈ range 17, Wr (aty A) ‖x - pos A‖
    exact sum_le_sum fun A _ => pw_U hP (aty_lt A) (norm_pos_iff.2 (sub_ne_zero.2 (hx A)))) hψ
  --> sh : ℕ → Ch → ℕ → ℝ
  have h2 := LB.sum (range 17) fun A _ => fluct_atom hN (aty_lt A) (pos A) hψ hA (sh A)
  --> h2 : LB ψ (fun u => ∑ i ∈ range 17, ((-∑ p ∈ CH 22, QF (range (ng (aty i) p.fst)) (NN (aty i) p.fst) fun j => ell (pos i) p u (gf (aty i) p.fst j)) - pz (ep0 (aty i)) * ∫ (x : Space), u x ^ 2)) (∑ i ∈ range 17, 1 / 2 * ∑ L ∈ CH (nLL (aty i)), ∑ s ∈ range (nT (aty i)), ∫ (x : Config 68), ((∑ i_1, TH (pos i) (phi (aty i) L.fst s) L (x i_1) - sh i L s) * ψ x) ^ 2)
  have h3 := LB.sum (range (mpar 5)) fun o _ => LB_fill hA hψ.trial.rapid (rapid_uo hM o)
  --> h3 : LB ψ (fun u => ∑ i ∈ range (mpar 5), (∫ (y : Space), uo i y * u y) ^ 2) (∑ i ∈ range (mpar 5), (2 * ∫ (y : Space), uo i y ^ 2) * ∫ (x : Config 68), ψ x ^ 2)
  obtain ⟨c, hc⟩ : ∃ c, c = xkap + ∑ A ∈ range 17, pweps (aty A) + ∑ A ∈ range 17, pz (ep0 (aty A)) := ⟨_, rfl⟩
  have h4 := LB_pot (v := fun _ => c) hψ.trial.rapid (by fun_prop)
  --> h4 : LB ψ (fun u => ∫ (y : Space), c * u y ^ 2) (∑ i, ∫ (x : Config 68), c * ψ x ^ 2)
  have h := (((h1.add h2).add h3).add h4).nonneg hψ fun u hu => by
    --> u : Space → ℝ;  hu : Test u  ⊢ (long)
    have o := one_body hM hX hB (fun y hy => pw_X hP hy) hu.trial (by fun_prop)
    --> o : ∑ A ∈ range 17, ((∑ p ∈ CH 22, QF (range (ng (aty A) p.fst)) (NN (aty A) p.fst) fun j => ell (pos A) p u (gf (aty A) p.fst j)) + ∫ (x : Space), Uf (aty A) ‖x - pos A‖ * u x ^ 2) ≤ ((xtau * ∫ (x : Space), gradSq u x) + xkap * ∫ (x : Space), u x ^ 2) + ∑ o ∈ range (mpar 5), (∫ (x : Space), uo o x * u x) ^ 2
    --> ⊢ (long)
    have e (A : ℕ) : HI (fun x => -(Uf (aty A) ‖x - pos A‖ + pweps (aty A) + pz (pweta (aty A)) * (1 / ‖x - pos A‖ ^ 2)) * u x ^ 2)
        (-((∫ x, Uf (aty A) ‖x - pos A‖ * u x ^ 2) + pweps (aty A) * (∫ x, u x ^ 2) + pz (pweta (aty A)) * ∫ x, 1 / ‖x - pos A‖ ^ 2 * u x ^ 2)) := by
      have key (f g : Space → ℝ) (a : Rapid f) (b : Weight g) (c d : ℝ) : HI (fun x => -(f x + c + d * g x) * u x ^ 2)
          (-((∫ x, f x * u x ^ 2) + c * (∫ x, u x ^ 2) + d * ∫ x, g x * u x ^ 2)) := by
        have i1 : Integrable fun x => f x * u x ^ 2 := by fun_prop
        have i2 : Integrable fun x => c * u x ^ 2 := by fun_prop
        have i3 : Integrable fun x => d * (g x * u x ^ 2) := by fun_prop
        have i4 : Integrable fun x => f x * u x ^ 2 + c * u x ^ 2 := i1.add i2
        have e : (fun x => -(f x + c + d * g x) * u x ^ 2) = fun x => -(f x * u x ^ 2 + c * u x ^ 2 + d * (g x * u x ^ 2)) := by
          ext x; /-> x : Space  ⊢ -(f x + c + d * g x) * u x ^ 2 = -(f x * u x ^ 2 + c * u x ^ 2 + d * (g x * u x ^ 2)) -/ ring
        rw [e]
        --> ⊢ HI (fun x => -(f x * u x ^ 2 + c * u x ^ 2 + d * (g x * u x ^ 2))) …
        refine ⟨(i4.add i3).neg, ?_⟩
        --> ⊢ ∫ (x : Space), … x = -…
        rw [integral_neg, integral_add i4 i3, integral_add i1 i2, integral_const_mul, integral_const_mul]
      exact key _ _ (rapid_Ufc (aty A) (pos A)) (Hardy.weight (pos A)).2 _ _
    have g0 : 0 ≤ ∫ x, gradSq u x := integral_nonneg fun x => by unfold gradSq; /-> x : Space  ⊢ 0 x ≤ ∑ k, pd (unit k) u x ^ 2 -/ positivity
    have hh : ∑ A ∈ range 17, pz (pweta (aty A)) * ∫ x, 1 / ‖x - pos A‖ ^ 2 * u x ^ 2 ≤
        (∑ A ∈ range 17, pz (pweta (aty A))) * (4 * ∫ x, gradSq u x) := by
      rw [sum_mul]; /-> ⊢ … ≤ ∑ i ∈ range 17, pz (pweta (aty i)) * (4 * ∫ (x : Space), gradSq u x) -/ exact sum_le_sum fun A _ => mul_le_mul_of_nonneg_left (hardy hu _) (pz_pos _).le
    have t := mul_le_mul_of_nonneg_right hF.1.le g0
    --> t : (xtau + 4 * ∑ A ∈ range 17, pz (pweta (aty A))) * ∫ (x : Space), gradSq u x ≤ 0.5 * ∫ (x : Space), gradSq u x
    --> ⊢ (long)
    have e2 : ∫ x, (∑ A ∈ range 17, -(Uf (aty A) ‖x - pos A‖ + pweps (aty A) + pz (pweta (aty A)) * (1 / ‖x - pos A‖ ^ 2))) * u x ^ 2 = _ :=
      Eq.trans (by simp only [sum_mul]) ((integral_finsetSum (range 17) fun A _ => (e A).1).trans (sum_congr rfl fun A _ => (e A).2))
    --> e2 : ∫ (x : Space), (∑ A ∈ range 17, -(Uf (aty A) ‖x - pos A‖ + pweps (aty A) + pz (pweta (aty A)) * (1 / ‖x - pos A‖ ^ 2))) * u x ^ 2 = ∑ A ∈ range 17, -(((∫ (x : Space), Uf (aty A) ‖x - pos A‖ * u x ^ 2) + pweps (aty A) * ∫ (x : Space), u x ^ 2) + pz (pweta (aty A)) * ∫ (x : Space), 1 / ‖x - pos A‖ ^ 2 * u x ^ 2)
    --> ⊢ (long)
    beta_reduce
    rw [e2, integral_const_mul, hc]
    rw [sum_add_distrib] at o
    --> o : (∑ x ∈ range 17, ∑ p ∈ CH 22, QF (range (ng (aty x) p.fst)) (NN (aty x) p.fst) fun j => ell (pos x) p u (gf (aty x) p.fst j)) + ∑ x ∈ range 17, ∫ (x_1 : Space), Uf (aty x) ‖x_1 - pos x‖ * u x_1 ^ 2 ≤ …
    --> ⊢ (long)
    rw [sum_neg_distrib, sum_add_distrib, sum_add_distrib, sum_sub_distrib, sum_neg_distrib, ← sum_mul, ← sum_mul]
    linarith
  simp only [uo_sq hM, integral_const_mul, sum_const, card_univ, Fintype.card_fin, nsmul_eq_mul, ← sum_mul, ← mul_sum] at h
  rw [lbtot, const2]
  --> ⊢ (const1 - 68 * ∑ A ∈ range 17, pz (ep0 (aty A)) - 68 * (xkap + ∑ A ∈ range 17, pweps (aty A)) - 2 * ∑ o ∈ range (mpar 5), mocc o) * ∫ (x : Fin 68 → Space), ψ x ^ 2 ≤ (molecule 68 34 nuclei).energy ψ
  rw [hc] at h
  push_cast at h
  linarith

end Cu
end
end

-- Module Upper
def Upper.Facts : Prop :=
  (∀ «i» : ℕ, «i» < (34 : ℕ) → ((0 : ℝ) < (Numerics.«ubW» «i» «i»))) ∧
  True
section
noncomputable section
namespace Cu
open QM Finset Real Numerics MeasureTheory

def ubf (p : ℕ) : Space → ℝ := gto (ube p) (pos (ubA p)) (fun k => ubl p k)

theorem ube_pos (p : ℕ) : 0 < ube p := by unfold ube; /-> ⊢ 0 < pz (ube0 p) -/ exact pz_pos _
theorem ube_pos2 (p q : ℕ) : 0 < ube p + ube q := add_pos (ube_pos p) (ube_pos q)
@[fun_prop] theorem trial_ubf (p : ℕ) : Trial (ubf p) := trial_gto (ube_pos p)
theorem rapid_ubff (p q : ℕ) : Rapid (ubf p * ubf q) := by
  have := trial_ubf p; have := trial_ubf q
  --> this✝ : Trial (ubf p);  this : Trial (ubf q)
  show Rapid fun x => ubf p x * ubf q x
  fun_prop

theorem ub_pos_apply (A : ℕ) (k : Fin 3) : pos A k = ax A k := rfl

theorem ubS_eq (p q : ℕ) : ∫ y, ubf p y * ubf q y = ubS p q := by
  unfold ubf ubS
  --> ⊢ ∫ (y : Space), gto (ube p) (pos (ubA p)) (fun k => ubl p ↑k) y * gto (ube q) (pos (ubA q)) (fun k => ubl q ↑k) y = ∏ k ∈ range 3, qm_overlap (ube p) (ubx p k) (ubl p k) (ube q) (ubx q k) (ubl q k)
  rw [gto_overlap (ube_pos2 p q), Finset.prod_range]
  --> ⊢ ∏ k, qm_overlap (ube p) ((pos (ubA p)).ofLp k) (ubl p ↑k) (ube q) ((pos (ubA q)).ofLp k) (ubl q ↑k) = ∏ i, qm_overlap (ube p) (ubx p ↑i) (ubl p ↑i) (ube q) (ubx q ↑i) (ubl q ↑i)
  simp only [ub_pos_apply, ubx]

theorem ub_hs (p q : ℕ) (F : (Fin 3 → ℕ) → ℝ) :
    hermiteSum (ube p) (pos (ubA p)) (fun k => ubl p k) (ube q) (pos (ubA q)) (fun k => ubl q k) F =
    ∑ t ∈ range (ubL p q 0 + 1), ubE p q 0 t * ∑ u ∈ range (ubL p q 1 + 1), ubE p q 1 u *
      ∑ v ∈ range (ubL p q 2 + 1), ubE p q 2 v * F ![t, u, v] := by
  simp only [hermiteSum, ubL, ubE, ubx, ub_pos_apply, Fin.val_zero, Fin.val_one, Fin.val_two]

theorem ub_pc (p q : ℕ) (k : Fin 3) : productCentre (ube p) (pos (ubA p)) (ube q) (pos (ubA q)) k = ubX p q k := by
  simp only [productCentre, ubX, ubx, ub_pos_apply]

theorem ubV_eq (p q A : ℕ) : ∫ x, 1 / ‖x - pos A‖ * (ubf p x * ubf q x) = ubV p q A := by
  unfold ubf ubV
  --> ⊢ ∫ (x : Space), 1 / ‖x - pos A‖ * (gto (ube p) (pos (ubA p)) (fun k => ubl p ↑k) x * gto (ube q) (pos (ubA q)) (fun k => ubl q ↑k) x) = 2 * π / (ube p + ube q) * ∑ t ∈ range (ubL p q 0 + 1), ubE p q 0 t * ∑ u ∈ range (ubL p q 1 + 1), ubE p q 1 u * ∑ v ∈ range (ubL p q 2 + 1), ubE p q 2 v * qm_hermite_coulomb (ube p + ube q) t u v (ubX p q 0 - ax A 0) (ubX p q 1 - ax A 1) (ubX p q 2 - ax A 2)
  rw [gto_coulomb (ube_pos2 p q), ub_hs]
  --> ⊢ 2 * π / (ube p + ube q) * ∑ t ∈ range (ubL p q 0 + 1), ubE p q 0 t * ∑ u ∈ range (ubL p q 1 + 1), ubE p q 1 u * ∑ v ∈ range (ubL p q 2 + 1), ubE p q 2 v * hermiteCoulomb 0 (ube p + ube q) ![t, u, v] (productCentre (ube p) (pos (ubA p)) (ube q) (pos (ubA q)) - pos A) = …
  simp only [hermiteCoulomb_eq, PiLp.sub_apply, ub_pc, ub_pos_apply, Fin.val_zero, Fin.val_one, Fin.val_two,
    Matrix.cons_val_zero, Matrix.cons_val_one, Matrix.cons_val]

theorem ubT_eq (p q : ℕ) (k : Fin 3) : ∫ x, pd (unit k) (ubf p) x * pd (unit k) (ubf q) x = ubT p q k := by
  unfold ubf ubT
  --> ⊢ ∫ (x : Space), pd (unit k) (gto (ube p) (pos (ubA p)) fun k => ubl p ↑k) x * pd (unit k) (gto (ube q) (pos (ubA q)) fun k => ubl q ↑k) x = ∏ j ∈ range 3, if j = ↑k then qm_slopes (ube p) (ubx p j) (ubl p j) (ube q) (ubx q j) (ubl q j) else qm_overlap (ube p) (ubx p j) (ubl p j) (ube q) (ubx q j) (ubl q j)
  rw [gto_slopes (ube_pos2 p q), Finset.prod_range]
  --> ⊢ (∏ j, if j = k then qm_slopes (ube p) ((pos (ubA p)).ofLp j) (ubl p ↑j) (ube q) ((pos (ubA q)).ofLp j) (ubl q ↑j) else qm_overlap (ube p) ((pos (ubA p)).ofLp j) (ubl p ↑j) (ube q) ((pos (ubA q)).ofLp j) (ubl q ↑j)) = ∏ i, if ↑i = ↑k then qm_slopes (ube p) (ubx p ↑i) (ubl p ↑i) (ube q) (ubx q ↑i) (ubl q ↑i) else qm_overlap (ube p) (ubx p ↑i) (ubl p ↑i) (ube q) (ubx q ↑i) (ubl q ↑i)
  simp only [ub_pos_apply, ubx, Fin.val_inj]

theorem ubh_eq (p q : ℕ) :
    form₁ (fun y => -(nuclei.map fun n => n.1 / ‖y - n.2‖).sum) (ubf p) (ubf q) = ubh p q := by
  have hp := trial_ubf p; have hq := trial_ubf q
  --> hp : Trial (ubf p);  hq : Trial (ubf q)
  have i1 (k : Fin 3) : Integrable fun x => pd (unit k) (ubf p) x * pd (unit k) (ubf q) x := by fun_prop
  have i2 (A : ℕ) : Integrable fun x => 1 / ‖x - pos A‖ * (ubf p x * ubf q x) := by fun_prop
  unfold form₁ ubh
  --> ⊢ ∫ (x : Space), ∑ k, pd (unit k) (ubf p) x * pd (unit k) (ubf q) x / 2 + … x * (ubf p x * ubf q x) = (∑ k ∈ range 3, ubT p q k) / 2 - ∑ A ∈ range 17, az (aty A) * ubV p q A
  rw [Finset.sum_range (n := 3)]
  --> ⊢ … = (∑ i, ubT p q ↑i) / 2 - …
  simp only [← ubT_eq, ← ubV_eq, ← integral_const_mul]
  --> ⊢ ∫ (x : Space), … + -(List.map (fun n => n.1 / ‖x - n.2‖) nuclei).sum * (ubf p x * ubf q x) = (∑ x, ∫ (x_1 : Space), pd (unit x) (ubf p) x_1 * pd (unit x) (ubf q) x_1) / 2 - ∑ x ∈ range 17, ∫ (a : Space), az (aty x) * (1 / ‖a - pos x‖ * (ubf p a * ubf q a))
  rw [← integral_finsetSum _ fun k _ => i1 k, ← integral_finsetSum _ fun A _ => (i2 A).const_mul _, ← integral_div,
    ← integral_sub ((integrable_finsetSum _ fun k _ => i1 k).div_const _) (integrable_finsetSum _ fun A _ => (i2 A).const_mul _)]
  --> ⊢ … = ∫ (a : Space), (∑ i, pd (unit i) (ubf p) a * pd (unit i) (ubf q) a) / 2 - ∑ i ∈ range 17, az (aty i) * (1 / ‖a - pos i‖ * (ubf p a * ubf q a))
  refine integral_congr_ae (.of_forall fun x => ?_)
  --> x : Space  ⊢ (fun x => …) x = (fun a => …) x
  simp only [nuclei_sum]
  --> ⊢ … + (-∑ x_1 ∈ range 17, az (aty x_1) / ‖x - pos x_1‖) * (ubf p x * ubf q x) = (∑ i, pd (unit i) (ubf p) x * pd (unit i) (ubf q) x) / 2 - ∑ i ∈ range 17, az (aty i) * (1 / ‖x - pos i‖ * (ubf p x * ubf q x))
  rw [Finset.sum_div, neg_mul, ← sub_eq_add_neg, Finset.sum_mul]
  --> ⊢ … - ∑ i ∈ range 17, az (aty i) / ‖x - pos i‖ * (ubf p x * ubf q x) = ∑ i, … / 2 - …
  congr 1
  --> ⊢ ∑ i ∈ range 17, az (aty i) / ‖x - pos i‖ * (ubf p x * ubf q x) = ∑ i ∈ range 17, az (aty i) * (1 / ‖x - pos i‖ * (ubf p x * ubf q x))
  exact sum_congr rfl fun A _ => by ring

theorem ub_gc0 {t i : ℕ} (x : ℝ) (h : t < i ∨ 2 * i < t) : qm_gauss_coefficient t i x = 0 := by
  rw [qm_gauss_coefficient]; /-> ⊢ (if t < i ∨ 2 * i < t then 0 else if i = 0 then 1 else x * qm_gauss_coefficient (t - 1) (i - 1) x + ↑(t - 1) * qm_gauss_coefficient (t - 2) (i - 1) x) = 0 -/ simp [h]

theorem ub_axis (p q r s k : ℕ) (x : ℝ) (G : ℕ → ℝ) :
    ∑ i ∈ range (ubL p q k + ubL r s k + 1), ubcf p q r s k i x * G i =
    ∑ t ∈ range (ubL p q k + 1), ubE p q k t * ∑ u ∈ range (ubL r s k + 1), (ubE r s k u * (-1) ^ u) *
      ∑ i ∈ range (t + u + 1), qm_gauss_coefficient (t + u) i x * G i := by
  have e (i : ℕ) : ubcf p q r s k i x = ∑ t ∈ range (ubL p q k + 1), ubE p q k t * ∑ u ∈ range (ubL r s k + 1),
      (ubE r s k u * (-1) ^ u) * qm_gauss_coefficient (t + u) i x := by
    unfold ubcf
    --> ⊢ (∑ t ∈ range (ubL p q k + 1), ubE p q k t * ∑ u ∈ range (ubL r s k + 1), if t + u < i ∨ 2 * i < t + u then 0 else (if u % 2 = 0 then ubE r s k u else -ubE r s k u) * qm_gauss_coefficient (t + u) i x) = …
    refine sum_congr rfl fun t _ => congrArg _ (sum_congr rfl fun u _ => ?_)
    --> t : ℕ;  x✝¹ : t ∈ range (ubL p q k + 1);  u : ℕ;  x✝ : u ∈ range (ubL r s k + 1)
    --> ⊢ (if t + u < i ∨ 2 * i < t + u then 0 else …) = …
    split_ifs with h h2
    --> h : t + u < i ∨ 2 * i < t + u  ⊢ 0 = ubE r s k u * (-1) ^ u * qm_gauss_coefficient (t + u) i x
    · rw [ub_gc0 x h]; /-> ⊢ 0 = ubE r s k u * (-1) ^ u * 0 -/ simp
    --> h : ¬(t + u < i ∨ 2 * i < t + u);  h2 : u % 2 = 0
    --> ⊢ ubE r s k u * qm_gauss_coefficient (t + u) i x = ubE r s k u * (-1) ^ u * qm_gauss_coefficient (t + u) i x
    · rw [(Nat.even_iff.2 h2).neg_one_pow]; /-> ⊢ ubE r s k u * qm_gauss_coefficient (t + u) i x = ubE r s k u * 1 * qm_gauss_coefficient (t + u) i x -/ ring
    --> h : ¬(t + u < i ∨ 2 * i < t + u);  h2 : ¬u % 2 = 0
    --> ⊢ -ubE r s k u * qm_gauss_coefficient (t + u) i x = ubE r s k u * (-1) ^ u * qm_gauss_coefficient (t + u) i x
    · rw [(Nat.odd_iff.2 (by omega : u % 2 = 1)).neg_one_pow]; /-> ⊢ -ubE r s k u * qm_gauss_coefficient (t + u) i x = ubE r s k u * -1 * qm_gauss_coefficient (t + u) i x -/ ring
  simp only [e, Finset.sum_mul]
  --> ⊢ ∑ x_1 ∈ range (ubL p q k + ubL r s k + 1), ∑ i ∈ range (ubL p q k + 1), (ubE p q k i * ∑ u ∈ range (ubL r s k + 1), ubE r s k u * (-1) ^ u * qm_gauss_coefficient (i + u) x_1 x) * G x_1 = …
  rw [sum_comm]
  --> ⊢ ∑ y ∈ range (ubL p q k + 1), ∑ x_1 ∈ range (ubL p q k + ubL r s k + 1), (ubE p q k y * ∑ u ∈ range (ubL r s k + 1), ubE r s k u * (-1) ^ u * qm_gauss_coefficient (y + u) x_1 x) * G x_1 = …
  refine sum_congr rfl fun t ht => ?_
  --> t : ℕ;  ht : t ∈ range (ubL p q k + 1)
  --> ⊢ ∑ x_1 ∈ range (ubL p q k + ubL r s k + 1), (ubE p q k t * ∑ u ∈ range (ubL r s k + 1), ubE r s k u * (-1) ^ u * qm_gauss_coefficient (t + u) x_1 x) * G x_1 = …
  simp only [mul_assoc (ubE p q k t), ← Finset.mul_sum]
  --> ⊢ ubE p q k t * ∑ i ∈ range (ubL p q k + ubL r s k + 1), (∑ u ∈ range (ubL r s k + 1), ubE r s k u * (-1) ^ u * qm_gauss_coefficient (t + u) i x) * G i = …
  congr 1
  --> ⊢ ∑ i ∈ range (ubL p q k + ubL r s k + 1), (∑ u ∈ range (ubL r s k + 1), ubE r s k u * (-1) ^ u * qm_gauss_coefficient (t + u) i x) * G i = ∑ u ∈ range (ubL r s k + 1), ubE r s k u * (-1) ^ u * ∑ i ∈ range (t + u + 1), qm_gauss_coefficient (t + u) i x * G i
  simp only [Finset.sum_mul]
  --> ⊢ ∑ x_1 ∈ range (ubL p q k + ubL r s k + 1), ∑ i ∈ range (ubL r s k + 1), ubE r s k i * (-1) ^ i * qm_gauss_coefficient (t + i) x_1 x * G x_1 = …
  rw [sum_comm]
  --> ⊢ ∑ y ∈ range (ubL r s k + 1), ∑ x_1 ∈ range (ubL p q k + ubL r s k + 1), ubE r s k y * (-1) ^ y * qm_gauss_coefficient (t + y) x_1 x * G x_1 = …
  refine sum_congr rfl fun u hu => ?_
  --> u : ℕ;  hu : u ∈ range (ubL r s k + 1)
  --> ⊢ ∑ x_1 ∈ range (ubL p q k + ubL r s k + 1), ubE r s k u * (-1) ^ u * qm_gauss_coefficient (t + u) x_1 x * G x_1 = …
  rw [mem_range] at ht hu
  --> ht : t < ubL p q k + 1;  hu : u < ubL r s k + 1
  simp only [mul_assoc (ubE r s k u * (-1) ^ u), ← Finset.mul_sum]
  --> ⊢ ubE r s k u * (-1) ^ u * ∑ i ∈ range (ubL p q k + ubL r s k + 1), … = ubE r s k u * (-1) ^ u * ∑ i ∈ range (t + u + 1), qm_gauss_coefficient (t + u) i x * G i
  congr 1
  --> ⊢ ∑ i ∈ range (ubL p q k + ubL r s k + 1), qm_gauss_coefficient (t + u) i x * G i = ∑ i ∈ range (t + u + 1), qm_gauss_coefficient (t + u) i x * G i
  refine (sum_subset (range_subset_range.2 (by omega)) fun i _ hi => ?_).symm
  --> i : ℕ;  x✝ : i ∈ range (ubL p q k + ubL r s k + 1);  hi : i ∉ range (t + u + 1)
  --> ⊢ qm_gauss_coefficient (t + u) i x * G i = 0
  rw [mem_range] at hi
  --> hi : ¬i < t + u + 1
  rw [ub_gc0 x (by omega), zero_mul]

theorem ub_sw (S T : Finset ℕ) (a b : ℕ → ℝ) (F : ℕ → ℕ → ℝ) :
    ∑ t ∈ S, a t * ∑ s ∈ T, b s * F t s = ∑ s ∈ T, b s * ∑ t ∈ S, a t * F t s := by
  simp only [Finset.mul_sum]; rw [sum_comm]
  exact sum_congr rfl fun _ _ => sum_congr rfl fun _ _ => by ring

theorem ub_cg {S : Finset ℕ} {a F G : ℕ → ℝ} (h : ∀ t ∈ S, F t = G t) : ∑ t ∈ S, a t * F t = ∑ t ∈ S, a t * G t :=
  sum_congr rfl fun t ht => by rw [h t ht]

theorem ub_sw2 (S S' T : Finset ℕ) (a a' b : ℕ → ℝ) (F : ℕ → ℕ → ℕ → ℝ) :
    ∑ t ∈ S, a t * ∑ u ∈ S', a' u * ∑ s ∈ T, b s * F t u s = ∑ s ∈ T, b s * ∑ t ∈ S, a t * ∑ u ∈ S', a' u * F t u s :=
  (ub_cg fun t _ => ub_sw S' T a' b (F t)).trans (ub_sw ..)

theorem ub_three (p q r s : ℕ) (x y z : ℝ) (F : ℕ → ℝ) :
    (∑ t ∈ range (ubL p q 0 + 1), ubE p q 0 t * ∑ u ∈ range (ubL p q 1 + 1), ubE p q 1 u *
      ∑ v ∈ range (ubL p q 2 + 1), ubE p q 2 v *
    ∑ t' ∈ range (ubL r s 0 + 1), ubE r s 0 t' * ∑ u' ∈ range (ubL r s 1 + 1), ubE r s 1 u' *
      ∑ v' ∈ range (ubL r s 2 + 1), ubE r s 2 v' * ((-1) ^ (t' + u' + v') *
    ∑ i ∈ range (t + t' + 1), qm_gauss_coefficient (t + t') i x * ∑ j ∈ range (u + u' + 1), qm_gauss_coefficient (u + u') j y *
      ∑ k ∈ range (v + v' + 1), qm_gauss_coefficient (v + v') k z * F (i + j + k))) =
    ∑ i ∈ range (ubL p q 0 + ubL r s 0 + 1), ubcf p q r s 0 i x * ∑ j ∈ range (ubL p q 1 + ubL r s 1 + 1), ubcf p q r s 1 j y *
      ∑ k ∈ range (ubL p q 2 + ubL r s 2 + 1), ubcf p q r s 2 k z * F (i + j + k) := by
  simp only [ub_axis]
  have e (H : ℕ → ℕ → ℕ → ℝ) : (∑ t' ∈ range (ubL r s 0 + 1), ubE r s 0 t' * ∑ u' ∈ range (ubL r s 1 + 1), ubE r s 1 u' *
      ∑ v' ∈ range (ubL r s 2 + 1), ubE r s 2 v' * ((-1) ^ (t' + u' + v') * H t' u' v')) =
      ∑ t' ∈ range (ubL r s 0 + 1), (ubE r s 0 t' * (-1) ^ t') * ∑ u' ∈ range (ubL r s 1 + 1), (ubE r s 1 u' * (-1) ^ u') *
      ∑ v' ∈ range (ubL r s 2 + 1), (ubE r s 2 v' * (-1) ^ v') * H t' u' v' := by
    simp only [Finset.mul_sum]
    --> ⊢ ∑ x ∈ range (ubL r s 0 + 1), ∑ x_1 ∈ range (ubL r s 1 + 1), ∑ i ∈ range (ubL r s 2 + 1), ubE r s 0 x * (ubE r s 1 x_1 * (ubE r s 2 i * ((-1) ^ (x + x_1 + i) * H x x_1 i))) = ∑ x ∈ range (ubL r s 0 + 1), ∑ x_1 ∈ range (ubL r s 1 + 1), ∑ i ∈ range (ubL r s 2 + 1), ubE r s 0 x * (-1) ^ x * (ubE r s 1 x_1 * (-1) ^ x_1 * (ubE r s 2 i * (-1) ^ i * H x x_1 i))
    exact sum_congr rfl fun _ _ => sum_congr rfl fun _ _ => sum_congr rfl fun _ _ => by ring
  simp only [e]
  refine ub_cg fun t _ => (ub_sw2 ..).trans (ub_cg fun t' _ => ?_)
  --> t : ℕ;  x✝¹ : t ∈ range (ubL p q 0 + 1);  t' : ℕ;  x✝ : t' ∈ range (ubL r s 0 + 1)  ⊢ (long)
  refine Eq.trans ?_ (ub_sw ..).symm
  refine ub_cg fun u _ => (ub_sw ..).trans (Eq.trans ?_ (ub_sw ..).symm)
  --> u : ℕ;  x✝ : u ∈ range (ubL p q 1 + 1)  ⊢ (long)
  refine ub_cg fun u' _ => Eq.trans ?_ (ub_sw2 ..).symm
  --> u' : ℕ;  x✝ : u' ∈ range (ubL r s 1 + 1)  ⊢ (long)
  exact ub_cg fun v _ => (ub_sw2 ..).symm

def ubG (ρ σ : Space → ℝ) : ℝ := ∫ y, ∫ z, ρ y * σ z / ‖y - z‖

theorem ub_boys (w : ℝ) (k n : ℕ) : qm_boys_down n k w (exp (-w)) (boys (n + k) w) = boys n w := by
  simpa using boys_down (Nat.le_add_right n k) w

theorem ubg_eq (p q r s : ℕ) : ubG (ubf p * ubf q) (ubf r * ubf s) = ubg p q r s := by
  simp only [ubG, Pi.mul_apply, ubf]
  --> ⊢ ∫ (y : Space) (z : Space), gto (ube p) (pos (ubA p)) (fun k => ubl p ↑k) y * gto (ube q) (pos (ubA q)) (fun k => ubl q ↑k) y * (gto (ube r) (pos (ubA r)) (fun k => ubl r ↑k) z * gto (ube s) (pos (ubA s)) (fun k => ubl s ↑k) z) / ‖y - z‖ = ubg p q r s
  rw [gto_repulsion (ube_pos2 p q) (ube_pos2 r s)]
  simp only [ub_hs, hermiteCoulomb_eq_sum, PiLp.sub_apply, ub_pc, Fin.val_zero, Fin.val_one, Fin.val_two, Pi.add_apply,
    Matrix.cons_val_zero, Matrix.cons_val_one, Matrix.cons_val, zero_add, ubg]
  generalize (ube p + ube q) * (ube r + ube s) / (ube p + ube q + (ube r + ube s)) = m
  --> m : ℝ  ⊢ (long)
  generalize m * ((ubX p q 0 - ubX r s 0) ^ 2 + (ubX p q 1 - ubX r s 1) ^ 2 + (ubX p q 2 - ubX r s 2) ^ 2) = w
  --> w : ℝ  ⊢ (long)
  refine congrArg _ ((ub_three p q r s _ _ _ fun n => (-2 * m) ^ n * boys n w).trans ?_)
  refine ub_cg fun i hi => ub_cg fun j hj => ub_cg fun k hk => ?_
  --> i : ℕ;  hi : i ∈ range (ubL p q 0 + ubL r s 0 + 1);  j : ℕ
  --> hj : j ∈ range (ubL p q 1 + ubL r s 1 + 1);  k : ℕ;  hk : k ∈ range (ubL p q 2 + ubL r s 2 + 1)
  --> ⊢ (-2 * m) ^ (i + j + k) * boys (i + j + k) w = (-2 * m) ^ (i + j + k) * qm_boys_down (i + j + k) (ubL p q 0 + ubL r s 0 + (ubL p q 1 + ubL r s 1) + (ubL p q 2 + ubL r s 2) - (i + j + k)) w (rexp (-w)) (boys (ubL p q 0 + ubL r s 0 + (ubL p q 1 + ubL r s 1) + (ubL p q 2 + ubL r s 2)) w)
  rw [mem_range] at hi hj hk
  --> hi : i < ubL p q 0 + ubL r s 0 + 1;  hj : j < ubL p q 1 + ubL r s 1 + 1
  --> hk : k < ubL p q 2 + ubL r s 2 + 1
  rw [← ub_boys w (ubL p q 0 + ubL r s 0 + (ubL p q 1 + ubL r s 1) + (ubL p q 2 + ubL r s 2) - (i + j + k)) (i + j + k),
    Nat.add_sub_cancel' (by omega)]

theorem ubG_comm {f g : Space → ℝ} (hf : Rapid f) (hg : Rapid g) : ubG f g = ubG g f := by
  unfold ubG
  rw [integral_integral_swap (f := fun y z => f y * g z / ‖y - z‖) (Electrostatics.integrable hf hg)]
  congr 1; ext y; congr 1; ext z
  rw [norm_sub_rev, mul_comm]

theorem ubG_cs {f g : Space → ℝ} (hf : Rapid f) (hg : Rapid g) : ubG f g ^ 2 ≤ ubG f f * ubG g g := by
  have := discrim_le_zero (a := ubG g g) (b := -2 * ubG f g) (c := ubG f f) fun t => by
    --> t : ℝ  ⊢ 0 ≤ ubG g g * (t * t) + -2 * ubG f g * t + ubG f f
    have h := coulomb_tangent_le hf (g := fun x => t * g x) (by fun_prop)
    --> h : (2 * ∫ (x : Space) (y : Space), f x * (t * g y) / ‖x - y‖) - ∫ (x : Space) (y : Space), t * g x * (t * g y) / ‖x - y‖ ≤ ∫ (x : Space) (y : Space), f x * f y / ‖x - y‖
    have e1 (x y : Space) : f x * (t * g y) / ‖x - y‖ = t * (f x * g y / ‖x - y‖) := by ring
    have e2 (x y : Space) : t * g x * (t * g y) / ‖x - y‖ = t * t * (g x * g y / ‖x - y‖) := by ring
    simp only [e1, e2, integral_const_mul] at h
    --> h : 2 * (t * ∫ (a : Space) (a_1 : Space), f a * g a_1 / ‖a - a_1‖) - t * t * ∫ (a : Space) (a_1 : Space), g a * g a_1 / ‖a - a_1‖ ≤ …
    unfold ubG; /-> ⊢ 0 ≤ (∫ (y : Space) (z : Space), g y * g z / ‖y - z‖) * (t * t) + (-2 * ∫ (y : Space) (z : Space), f y * g z / ‖y - z‖) * t + ∫ (y : Space) (z : Space), f y * f z / ‖y - z‖ -/ linarith
  --> this : discrim (ubG g g) (-2 * ubG f g) (ubG f f) ≤ 0
  unfold discrim at this; /-> this : (-2 * ubG f g) ^ 2 - 4 * ubG g g * ubG f f ≤ 0 -/ linarith

def ubc (p q r s : ℕ) : ℝ := 4 * (ubP p q * ubP r s) - ubP p s * ubP q r - ubP p r * ubP q s

theorem ubt_le (p q r s : ℕ) : ubc p q r s * ubg p q r s ≤ ubt p q r s := by
  simp only [ubt]
  --> ⊢ ubc p q r s * ubg p q r s ≤ if |4 * (ubP p q * ubP r s) - ubP p s * ubP q r - ubP p r * ubP q s| * (ubn p q * ubn r s) < ubthr 0 then |4 * (ubP p q * ubP r s) - ubP p s * ubP q r - ubP p r * ubP q s| * (ubn p q * ubn r s) else (4 * (ubP p q * ubP r s) - ubP p s * ubP q r - ubP p r * ubP q s) * ubg p q r s
  split_ifs
  --> h✝ : |4 * (ubP p q * ubP r s) - ubP p s * ubP q r - ubP p r * ubP q s| * (ubn p q * ubn r s) < ubthr 0
  --> ⊢ ubc p q r s * ubg p q r s ≤ …
  · refine (le_abs_self _).trans ?_
    --> ⊢ |ubc p q r s * ubg p q r s| ≤ …
    rw [abs_mul]
    --> ⊢ |ubc p q r s| * |ubg p q r s| ≤ …
    refine mul_le_mul_of_nonneg_left ?_ (abs_nonneg _)
    --> ⊢ |ubg p q r s| ≤ ubn p q * ubn r s
    have h := ubG_cs (rapid_ubff p q) (rapid_ubff r s)
    --> h : ubG (ubf p * ubf q) (ubf r * ubf s) ^ 2 ≤ ubG (ubf p * ubf q) (ubf p * ubf q) * ubG (ubf r * ubf s) (ubf r * ubf s)
    simp only [ubg_eq] at h
    --> h : ubg p q r s ^ 2 ≤ ubg p q p q * ubg r s r s
    have a (x : ℝ) : |x| ≤ pz x := by unfold pz; /-> ⊢ |x| ≤ |x| + 1 / 2 ^ 100 -/ exact le_add_of_nonneg_right (by positivity)
    unfold ubn
    --> ⊢ |ubg p q r s| ≤ √(pz (ubg p q p q)) * √(pz (ubg r s r s))
    rw [← Real.sqrt_mul (pz_pos _).le]
    --> ⊢ |ubg p q r s| ≤ √(pz (ubg p q p q) * pz (ubg r s r s))
    refine Real.abs_le_sqrt (h.trans ((le_abs_self _).trans ?_))
    --> ⊢ |ubg p q p q * ubg r s r s| ≤ pz (ubg p q p q) * pz (ubg r s r s)
    rw [abs_mul]
    --> ⊢ |ubg p q p q| * |ubg r s r s| ≤ pz (ubg p q p q) * pz (ubg r s r s)
    exact mul_le_mul (a _) (a _) (abs_nonneg _) (pz_pos _).le
  --> h✝ : ¬|4 * (ubP p q * ubP r s) - ubP p s * ubP q r - ubP p r * ubP q s| * (ubn p q * ubn r s) < ubthr 0
  --> ⊢ ubc p q r s * ubg p q r s ≤ (4 * (ubP p q * ubP r s) - ubP p s * ubP q r - ubP p r * ubP q s) * ubg p q r s
  · exact le_rfl

theorem ub_tri (M : ℕ) (F : ℕ → ℕ → ℝ) (h : ∀ p q, F p q = F q p) :
    ∑ p ∈ range M, ∑ q ∈ range M, F p q = ∑ p ∈ range M, ∑ q ∈ range (p + 1), (ubw p q : ℝ) * F p q := …  -- left out, as it's proved elsewhere

theorem ubP_comm (p q : ℕ) : ubP p q = ubP q p := by unfold ubP; /-> ⊢ ∑ i ∈ range 34, ubU i p * ubU i q = ∑ i ∈ range 34, ubU i q * ubU i p -/ simp only [mul_comm]
theorem ubg_s1 (p q r s : ℕ) : ubg p q r s = ubg q p r s := by rw [← ubg_eq, ← ubg_eq, mul_comm]
theorem ubg_s2 (p q r s : ℕ) : ubg p q r s = ubg p q s r := by rw [← ubg_eq, ← ubg_eq, mul_comm (ubf r)]
theorem ubg_s3 (p q r s : ℕ) : ubg p q r s = ubg r s p q := by
  rw [← ubg_eq, ← ubg_eq, ubG_comm (rapid_ubff p q) (rapid_ubff r s)]

theorem ub_two (M : ℕ) : ∑ p ∈ range M, ∑ q ∈ range M, ∑ r ∈ range M, ∑ s ∈ range M,
      ((ubP p q + ubP p q) * (ubP r s + ubP r s) - ubP p s * ubP q r - ubP p s * ubP q r) * ubg p q r s ≤
    ∑ p ∈ range M, ∑ r ∈ range (p + 1), (ubw p r : ℝ) * ubH r p := by
  let T (p q r s : ℕ) := ubc p q r s * ubg p q r s
  have t1 (p q r s) : T p q r s = T q p r s := by
    simp only [T, ubc]; rw [ubg_s1, ubP_comm p q]; /-> ⊢ (4 * (ubP q p * ubP r s) - ubP p s * ubP q r - ubP p r * ubP q s) * ubg q p r s = (4 * (ubP q p * ubP r s) - ubP q s * ubP p r - ubP q r * ubP p s) * ubg q p r s -/ ring
  have t2 (p q r s) : T p q r s = T p q s r := by
    simp only [T, ubc]; rw [ubg_s2, ubP_comm r s]; /-> ⊢ (4 * (ubP p q * ubP s r) - ubP p s * ubP q r - ubP p r * ubP q s) * ubg p q s r = (4 * (ubP p q * ubP s r) - ubP p r * ubP q s - ubP p s * ubP q r) * ubg p q s r -/ ring
  have t3 (p q r s) : T p q r s = T r s p q := by
    simp only [T, ubc]; rw [ubg_s3, ubP_comm p s, ubP_comm q r, ubP_comm p r, ubP_comm q s]; /-> ⊢ (4 * (ubP p q * ubP r s) - ubP s p * ubP r q - ubP r p * ubP s q) * ubg r s p q = (4 * (ubP r s * ubP p q) - ubP r q * ubP s p - ubP r p * ubP s q) * ubg r s p q -/ ring
  have e1 (p q : ℕ) : ∑ r ∈ range M, ∑ s ∈ range M,
      ((ubP p q + ubP p q) * (ubP r s + ubP r s) - ubP p s * ubP q r - ubP p s * ubP q r) * ubg p q r s =
      ∑ r ∈ range M, ∑ s ∈ range (r + 1), (ubw r s : ℝ) * T p q r s := by
    rw [← ub_tri M _ (t2 p q)]
    --> ⊢ … = ∑ p_1 ∈ range M, ∑ q_1 ∈ range M, T p q p_1 q_1
    have : ∑ r ∈ range M, ∑ s ∈ range M, ubP p s * ubP q r * ubg p q r s =
        ∑ r ∈ range M, ∑ s ∈ range M, ubP p r * ubP q s * ubg p q r s := by
      rw [sum_comm]; /-> ⊢ ∑ y ∈ range M, ∑ x ∈ range M, ubP p y * ubP q x * ubg p q x y = … -/ exact sum_congr rfl fun r _ => sum_congr rfl fun s _ => by rw [ubg_s2]
    refine add_right_cancel (Eq.trans ?_ (congrArg _ this.symm))
    --> ⊢ … + ∑ r ∈ range M, ∑ s ∈ range M, ubP p s * ubP q r * ubg p q r s = … + ∑ r ∈ range M, ∑ s ∈ range M, ubP p r * ubP q s * ubg p q r s
    simp only [← sum_add_distrib]
    --> ⊢ ∑ x ∈ range M, ∑ x_1 ∈ range M, (((ubP p q + ubP p q) * (ubP x x_1 + ubP x x_1) - ubP p x_1 * ubP q x - ubP p x_1 * ubP q x) * ubg p q x x_1 + ubP p x_1 * ubP q x * ubg p q x x_1) = ∑ x ∈ range M, ∑ x_1 ∈ range M, (T p q x x_1 + ubP p x * ubP q x_1 * ubg p q x x_1)
    exact sum_congr rfl fun r _ => sum_congr rfl fun s _ => by simp only [T, ubc]; /-> r : ℕ;  x✝¹ : r ∈ range M;  s : ℕ;  x✝ : s ∈ range M  ⊢ ((ubP p q + ubP p q) * (ubP r s + ubP r s) - ubP p s * ubP q r - ubP p s * ubP q r) * ubg p q r s + ubP p s * ubP q r * ubg p q r s = (4 * (ubP p q * ubP r s) - ubP p s * ubP q r - ubP p r * ubP q s) * ubg p q r s + ubP p r * ubP q s * ubg p q r s -/ ring
  simp only [e1]
  --> ⊢ ∑ x ∈ range M, ∑ x_1 ∈ range M, ∑ r ∈ range M, ∑ s ∈ range (r + 1), ↑(ubw r s) * T x x_1 r s ≤ …
  rw [ub_tri M _ fun p q => by simp only [t1 p q]]
  --> ⊢ ∑ p ∈ range M, ∑ q ∈ range (p + 1), ↑(ubw p q) * ∑ r ∈ range M, ∑ s ∈ range (r + 1), ↑(ubw r s) * T p q r s ≤ …
  have e2 (p : ℕ) : ∑ q ∈ range (p + 1), (ubw p q : ℝ) * ∑ r ∈ range M, ∑ s ∈ range (r + 1), (ubw r s : ℝ) * T p q r s =
      ∑ r ∈ range M, ∑ q ∈ range (p + 1), (ubw p q : ℝ) * ∑ s ∈ range (r + 1), (ubw r s : ℝ) * T p q r s := by
    rw [sum_comm]; /-> ⊢ … = ∑ y ∈ range (p + 1), ∑ x ∈ range M, ↑(ubw p y) * ∑ s ∈ range (x + 1), ↑(ubw x s) * T p y x s -/ exact sum_congr rfl fun q _ => Finset.mul_sum ..
  simp only [e2]
  --> ⊢ ∑ x ∈ range M, ∑ r ∈ range M, ∑ q ∈ range (x + 1), ↑(ubw x q) * ∑ s ∈ range (r + 1), ↑(ubw r s) * T x q r s ≤ …
  rw [ub_tri M _ fun p r => (ub_sw ..).trans (ub_cg fun s _ => ub_cg fun q _ => t3 ..)]
  --> ⊢ ∑ p ∈ range M, ∑ q ∈ range (p + 1), ↑(ubw p q) * ∑ t ∈ range (p + 1), ↑(ubw p t) * ∑ s ∈ range (q + 1), ↑(ubw q s) * T p t q s ≤ …
  refine sum_le_sum fun p _ => sum_le_sum fun r hr => mul_le_mul_of_nonneg_left ?_ (Nat.cast_nonneg _)
  --> p : ℕ;  x✝ : p ∈ range M;  r : ℕ;  hr : r ∈ range (p + 1)
  --> ⊢ ∑ t ∈ range (p + 1), ↑(ubw p t) * ∑ s ∈ range (r + 1), ↑(ubw r s) * T p t r s ≤ ubH r p
  rw [ubH, if_pos (Nat.lt_succ_iff.1 (mem_range.1 hr))]
  --> ⊢ … ≤ ∑ q ∈ range (p + 1), ↑(ubw p q) * ∑ s ∈ range (r + 1), ↑(ubw r s) * ubt p q r s
  exact sum_le_sum fun q _ => mul_le_mul_of_nonneg_left (sum_le_sum fun s _ =>
    mul_le_mul_of_nonneg_left (ubt_le ..) (Nat.cast_nonneg _)) (Nat.cast_nonneg _)

theorem upper (hF : Upper.Facts) {E : ℝ} (hE : ubtot < E) : (molecule 68 34 nuclei).groundEnergy < E := by
  have ho : Orbitals 34 (combine ubM ubf ubU) :=
    orbitals_of_gramSchmidt (fun p _ => trial_ubf p) ubS ubC ubW (fun p _ q _ => ubS_eq p q)
      (fun j _ i _ => by rw [ubW]; simp only [ubSC, Finset.sum_range]) (fun i p => by rw [ubU]; try simp only [Finset.sum_range]) hF.1
  obtain ⟨h1, h2, h3⟩ := occupy_spec (N := 68) ho ho rfl
  --> h1 : Trial (occupy 68 34 (combine ubM ubf ubU) (combine ubM ubf ubU))
  --> h2 : Pauli 34 (occupy 68 34 (combine ubM ubf ubU) (combine ubM ubf ubU))
  --> h3 : ∫ (x : Config 68), occupy 68 34 (combine ubM ubf ubU) (combine ubM ubf ubU) x ^ 2 = 1
  have h := (elements_molecule 68 34 nuclei).density (fun p _ => trial_ubf p) (P := ubP) (Q := ubP) ho ho rfl
    (fun p q => by rw [ubP]) (fun p q => by rw [ubP])
  have hg (p q r s : ℕ) := ubg_eq p q r s
  --> hg : ∀ (p q r s : ℕ), ubG (ubf p * ubf q) (ubf r * ubf s) = ubg p q r s
  simp only [ubG] at hg
  --> hg : ∀ (p q r s : ℕ), ∫ (y : Space) (z : Space), (ubf p * ubf q) y * (ubf r * ubf s) z / ‖y - z‖ = ubg p q r s
  simp only [hg, ubh_eq, enuc_eq] at h
  refine (regular_molecule 68 34 nuclei).groundEnergy_lt ((smoothable_pauli 34).admits h1 h2) ?_
  --> ⊢ (molecule 68 34 nuclei).energy (occupy 68 34 (combine ubM ubf ubU) (combine ubM ubf ubU)) < E * ∫ (x : Config 68), occupy 68 34 (combine ubM ubf ubU) (combine ubM ubf ubU) x ^ 2
  rw [h3, mul_one, ← form_self, h]
  --> ⊢ enuc + ∑ x ∈ range ubM, ∑ x_1 ∈ range ubM, (ubP x x_1 + ubP x x_1) * ubh x x_1 + (∑ x ∈ range ubM, ∑ x_1 ∈ range ubM, ∑ x_2 ∈ range ubM, ∑ x_3 ∈ range ubM, ((ubP x x_1 + ubP x x_1) * (ubP x_2 x_3 + ubP x_2 x_3) - ubP x x_3 * ubP x_1 x_2 - ubP x x_3 * ubP x_1 x_2) * ubg x x_1 x_2 x_3) / 2 < E
  refine lt_of_le_of_lt ?_ hE
  --> ⊢ … ≤ ubtot
  have := ub_two ubM
  --> this : ∑ p ∈ range ubM, ∑ q ∈ range ubM, ∑ r ∈ range ubM, ∑ s ∈ range ubM, ((ubP p q + ubP p q) * (ubP r s + ubP r s) - ubP p s * ubP q r - ubP p s * ubP q r) * ubg p q r s ≤ ∑ p ∈ range ubM, ∑ r ∈ range (p + 1), ↑(ubw p r) * ubH r p
  have e : ∑ p ∈ range ubM, ∑ q ∈ range ubM, (ubP p q + ubP p q) * ubh p q = 2 * ∑ p ∈ range ubM, ∑ q ∈ range ubM, ubP p q * ubh p q := by
    simp only [add_mul, sum_add_distrib, two_mul]
  rw [ubtot, e]
  --> ⊢ enuc + 2 * ∑ p ∈ range ubM, ∑ q ∈ range ubM, ubP p q * ubh p q + … ≤ enuc + 2 * ∑ p ∈ range ubM, ∑ q ∈ range ubM, ubP p q * ubh p q + (∑ p ∈ range ubM, ∑ r ∈ range (p + 1), ↑(ubw p r) * ubH r p) / 2
  linarith

end Cu
end
end

-- Module Main
def Main.Facts : Prop :=
  ((-(1890.8299 : ℝ)) < ((Numerics.«lbtot»))) ∧
  (((Numerics.«ubtot»)) < (-(1863.6041 : ℝ))) ∧
  True
theorem Facts.Kern (h : _root_.Facts) : Kern.Facts :=
  ⟨h.1, h.2.1, trivial⟩
theorem Facts.FluctN (h : _root_.Facts) : FluctN.Facts :=
  ⟨h.2.2.1, h.2.2.2.1, trivial⟩
theorem Facts.Box (h : _root_.Facts) : Box.Facts :=
  ⟨h.2.2.2.2.1, h.2.2.2.2.2.1, trivial⟩
theorem Facts.XiN (h : _root_.Facts) : XiN.Facts :=
  ⟨h.2.2.2.2.2.2.1, h.2.2.2.2.2.2.2.1, trivial⟩
theorem Facts.Mol (h : _root_.Facts) : Mol.Facts := …  -- left out, as it's much like another proof
theorem Facts.PW (h : _root_.Facts) : PW.Facts :=
  ⟨h.2.2.2.2.2.2.2.2.2.2.2.2.2.2.2.1, h.2.2.2.2.2.2.2.2.2.2.2.2.2.2.2.2.1, trivial⟩
theorem Facts.Lower (h : _root_.Facts) : Lower.Facts :=
  ⟨h.2.2.2.2.2.2.2.2.2.2.2.2.2.2.2.2.2.1, trivial⟩
theorem Facts.Upper (h : _root_.Facts) : Upper.Facts :=
  ⟨h.2.2.2.2.2.2.2.2.2.2.2.2.2.2.2.2.2.2.1, trivial⟩
theorem Facts.Main (h : _root_.Facts) : Main.Facts := …  -- left out, as it's much like another proof
section
theorem main : Facts → Claim (-1890.8299) ∧ ¬Claim (-1863.6041) :=
  fun h => ⟨Cu.lower h.Lower h.Kern h.FluctN h.Mol h.XiN h.Box h.PW (by have := h.Main.1; /-> this : -1890.8299 < Numerics.lbtot  ⊢ -1890.8299 < Numerics.lbtot -/ linarith),
    not_le.2 (Cu.upper h.Upper (by have := h.Main.2.1; /-> this : Numerics.ubtot < -1863.6041  ⊢ Numerics.ubtot < -1863.6041 -/ linarith))⟩
end
```
